# The Roper resonance lies too high in the quark model: bounds proved in Lean

## Problem

I want a rigorous lower bound on the energy of a baryon's first radial excitation less that of its first orbital excitation, in the nonrelativistic quark model. Three quarks of mass 0.33 GeV have the potential 0.085 r − 0.25/r for each pair, with energies in GeV, lengths in GeV⁻¹ and ħ = c = 1. The centre of mass is at rest. The radial excitation is the second level among states that are invariant under all rotations and reflections, and the orbital excitation is the lowest level of odd parity. No symmetry under exchange is imposed. The known value, from my own variational calculation with explicitly correlated Gaussians, is 0.26162344 GeV. In nature the order is the reverse, with the Roper resonance N(1440) below the N(1535), so a positive bound proves that this model can't explain the Roper resonance.

Please bound the radial excitation by the method of Lehmann and Maehly, or by Goerisch's extension of it. I want the tightest bound that this approach can give.

## Result

The exact value is 0.261623444762417596617590176879685205448193131384719610466599300549816237495646… The proved lower and upper bounds agree to 188 decimal places. The bounds differ by 1.3e-189 of the upper one. The known value quoted above is only approximate. The proof may go beyond the method asked for, which alone could give a much weaker bound.

## The claim in Lean 4

```lean
import Mathlib

open MeasureTheory

abbrev Space := EuclideanSpace ℝ (Fin 3)

/-- The mass of each of the first two quarks, in GeV. -/
noncomputable def pairMass : ℝ := 0.33

/-- The mass of the third quark, in GeV. -/
noncomputable def thirdMass : ℝ := 0.33

/-- The strength of each pair's Coulomb attraction. -/
noncomputable def coulomb : ℝ := 0.25

/-- The kinetic energy with the centre of mass at rest. Here `x` has the positions of `N` particles
relative to one more, whose mass is `m`. -/
noncomputable def kinetic {N : ℕ} (mass : Fin N → ℝ) (m : ℝ) (ψ : (Fin N → Space) → ℝ)
    (x : Fin N → Space) : ℝ :=
  let d (i : Fin N) (k : Fin 3) := fderiv ℝ ψ x (Pi.single i (EuclideanSpace.single k 1))
  ∑ k, ((∑ i, d i k ^ 2 / (2 * mass i)) + (∑ i, d i k) ^ 2 / (2 * m))

noncomputable def force (r : Space) : ℝ := 0.085 * ‖r‖ - coulomb / ‖r‖

/-- Here `x` has the positions of the first two quarks relative to the third. -/
noncomputable def energy (ψ : (Fin 2 → Space) → ℝ) : ℝ :=
  ∫ x, (kinetic (fun _ => pairMass) thirdMass ψ x +
    (force (x 0) + force (x 1) + force (x 0 - x 1)) * ψ x ^ 2)

/-- Any `n + 1` states of `sector` have a combination of energy at least `E`. By the min–max
principle, this says that the sector's level `n`, counted from 0, is at least `E`. If the sector has
no such bound level, its threshold for breaking up takes that place. -/
def LevelAtLeast (sector : ((Fin 2 → Space) → ℝ) → Prop) (n : ℕ) (E : ℝ) : Prop :=
  ∀ φ : Fin (n + 1) → (Fin 2 → Space) → ℝ,
    (∀ a, ContDiff ℝ (⊤ : ℕ∞) (φ a) ∧ HasCompactSupport (φ a) ∧ sector (φ a)) →
    ∃ c : Fin (n + 1) → ℝ, c ≠ 0 ∧
      E * (∫ x, (∑ a, c a * φ a x) ^ 2) ≤ energy fun x => ∑ a, c a * φ a x

def IsScalar (ψ : (Fin 2 → Space) → ℝ) : Prop := ∀ (R : Space ≃ₗᵢ[ℝ] Space) x, ψ (R ∘ x) = ψ x

def HasOddParity (ψ : (Fin 2 → Space) → ℝ) : Prop := ∀ x, ψ (-x) = -ψ x

/-- The second scalar level lies more than `bound` above the lowest level of odd parity. -/
def Claim (bound : ℝ) : Prop :=
  ∃ E, ¬LevelAtLeast HasOddParity 0 E ∧ LevelAtLeast IsScalar 1 (E + bound)
```

## Numerical facts

These assertions were checked in ball arithmetic. The proof assumes them, as the proposition `Facts` about exact real numbers, with their definitions in the namespace `Numerics`. A body of `...` stands for an array in the certificate.

```python
# Written by solver/run.sh. See solver/README.md for the argument.
bits = 1600
kA = 1 / (4 * 0.33)
kB = kA + 1 / (2 * 0.33)
kap = real(0.25)

lower = 0.261623444762417596617590176879685205448193131384719610466599300549816237495646381279825106129134238449309467416629748406935221300144358880262430744862215065852724843497869556403048485052463808669467
upper = 0.261623444762417596617590176879685205448193131384719610466599300549816237495646381279825106129134238449309467416629748406935221300144358880262430744862215065852724843497869556403048485052464145335493
oddLow = 1.915248274031581703711528…(198 characters)
oddHigh = 1.915248274031581703711528…(198 characters)

# ---------------------------------------------------------------------------------------------
# 1. The a priori count of the levels below rho(v), in the scalar (v = 0) and odd (v = 1) sectors.
# Each sector has three channels of partial waves, and each channel a finite volume bound in (|y|, |z|).
def cells() -> Nat: ...
def fine() -> Nat: ...
def ga(i: Nat) -> Real: ...
def gb(j: Nat) -> Real: ...
def hardy(j: Nat) -> Real: ...
def rho(v: Nat) -> Real: ...
def share(v: Nat, n: Nat) -> Real: ...
def mu(v: Nat, ch: Nat, i: Nat, j: Nat) -> Real: ...
def count(v: Nat, ch: Nat) -> Nat: ...
def ell(v: Nat, ch: Nat, n: Nat, p: Nat) -> Real: ...

def barrier(v: Nat, ch: Nat, a: Real, b: Real) -> Real:
    return ch * (ch + 1) * (a + b) if v == 0 else 2 * a if ch == 0 else 2 * b if ch == 1 else min(min(12 * a, 12 * b), min(2 * a + 6 * b, 6 * a + 2 * b))

def well(t: Real, k: Real, a: Real) -> Real:
    return t / (4 * a ** 2) - k / a if t < 2 * k * a else -(k ** 2 / t)

def field(sg: Real, h: Real, x: Real) -> Real:
    return kap * (1 - sqrt(1 - x ** 2)) + sg * h ** 2 * (x ** 2 * (1 - x ** 2 / 5)) / 6

def cellBound(v: Nat, ch: Nat, th: Real, a0: Real, a1: Real, b0: Real, b1: Real) -> Real:
    p = max(1, b0 / a1)
    q = max(1, a0 / b1)
    lam = kA * p ** 2 + kB * q ** 2
    h0 = max(a0, b0)
    h1 = max(a1, b1)
    sg = min(0.085, 4 * lam * (p * q) ** 2 / h1 ** 3)
    phi = field(sg, h1, 1 / (p * q))
    eps = 1 / (1 + abs(share(v, 0)) + max(0, 1 / (0.0001 + abs(share(v, 1) * phi / lam)) - 1.5))
    near = max(well(th * kA, kap / 2, a0) - 2 * kap / h0, well(th * kA, 5 * kap / 2, a0)) if 0 < h0 else well(th * kA, 5 * kap / 2, a0)
    return near + 0.17 * (a0 + h0) + 2 * sg * min(a0, b0) ** 2 / (3 * h1) - phi ** 2 / (eps * lam) + (1 - eps) * barrier(v, ch, kA / a1 ** 2, kB / b1 ** 2) - rho(v)

def harmonic(v: Nat, ch: Nat, i: Nat, j: Nat, p: Nat, q: Nat) -> Real:
    return cellBound(v, ch, hardy(j), ga(i * fine() + p), ga(i * fine() + p + 1), gb(j * fine() + q), gb(j * fine() + q + 1)) + mu(v, ch, i, j)

def ha(i: Nat) -> Real:
    return ga((i + 1) * fine()) - ga(i * fine())

def hb(j: Nat) -> Real:
    return gb((j + 1) * fine()) - gb(j * fine())

def leftA(v: Nat, ch: Nat, i: Nat, j: Nat) -> Real:
    return kA * (1 - hardy(j)) - mu(v, ch, i, j) * ha(i) ** 2 / 8

def leftB(v: Nat, ch: Nat, i: Nat, j: Nat) -> Real:
    return kB - mu(v, ch, i, j) * hb(j) ** 2 / 8

def series(i: Nat, a: Real, b: Real) -> Real:
    return a if i == 0 else a * b / (a + b)

def edgeA(v: Nat, ch: Nat, i: Nat, j: Nat) -> Real:
    return series(i, 2 * leftA(v, ch, i, j) * hb(j) / ha(i), 2 * leftA(v, ch, i - 1, j) * hb(j) / ha(i - 1))

def edgeB(v: Nat, ch: Nat, i: Nat, j: Nat) -> Real:
    return series(j, 2 * leftB(v, ch, i, j) * ha(i) / hb(j), 2 * leftB(v, ch, i, j - 1) * ha(i) / hb(j - 1))

def site(v: Nat, ch: Nat, i: Nat, j: Nat) -> Real:
    return (ha(i) * hb(j)) ** 2 / sum((ga(i * fine() + p + 1) - ga(i * fine() + p)) * (gb(j * fine() + q + 1) - gb(j * fine() + q)) / harmonic(v, ch, i, j, p, q) for p in range(fine()) for q in range(fine())) - mu(v, ch, i, j) * (ha(i) * hb(j))

def link(v: Nat, ch: Nat, p: Nat, q: Nat) -> Real:
    return (edgeA(v, ch, p // cells(), p % cells()) if p // cells() != 0 and q == p - cells() else 0) + (edgeB(v, ch, p // cells(), p % cells()) if p % cells() != 0 and q == p - 1 else 0)

def alone(v: Nat, ch: Nat, i: Nat, j: Nat) -> Real:
    return site(v, ch, i, j) + (edgeA(v, ch, i, j) if i == 0 else 0) + (edgeB(v, ch, i, j) if j == 0 else 0)

def lattice(v: Nat, ch: Nat, p: Nat, q: Nat) -> Real:
    return (alone(v, ch, p // cells(), p % cells()) + sum(link(v, ch, p, r) + link(v, ch, r, p) for r in range(cells() * cells())) if p == q else 0) - 2 * link(v, ch, p, q) + sum(ell(v, ch, n, p) * ell(v, ch, n, q) for n in range(count(v, ch)))

endA = ga(cells() * fine())
endB = gb(cells() * fine())
assert 0 < cells() and 0 < fine() and ga(0) == 0 and gb(0) == 0 and all(ga(i) < ga(i + 1) and gb(i) < gb(i + 1) for i in range(cells() * fine())) and all(0 < hardy(j) and hardy(j) < 1 for j in range(cells()))
assert all(count(v, 2) == 0 and rho(v) + kap ** 2 / (kA + kB) < min(0.34 * endA - 5 * kap / 2 / endA, 0.17 * endB - 2 * kap / endB - kap ** 2 / (4 * kA)) for v in range(2))
assert all(0 < mu(v, ch, i, j) and 0 < leftA(v, ch, i, j) and 0 < leftB(v, ch, i, j) and all(0 < harmonic(v, ch, i, j, p, q) for p in range(fine()) for q in range(fine())) for v in range(2) for ch in range(3) for i in range(cells()) for j in range(cells()))
assert all(psd(cells() * cells(), lambda p, q: lattice(v, ch, p, q)) for v in range(2) for ch in range(3))

# ---------------------------------------------------------------------------------------------
# 2. Unpacking the trial functions. The proof holds whatever `poly`, `ray` and `guess` turn out to be.
# State i is a sum of rank(i) terms, each a function of s times polynomials in the shape. Its functions of s
# are those of state source(i). They are the first of span(i) nearly orthonormal ones, which also nearly span H psi.
def states() -> Nat: ...
def kind(i: Nat) -> Nat: ...
def parity(i: Nat) -> Nat: ...
def degree(i: Nat) -> Nat: ...
def rank(i: Nat) -> Nat: ...
def span(i: Nat) -> Nat: ...
def source(i: Nat) -> Nat: ...
def proxy(i: Nat) -> Nat: ...
def radials() -> Nat: ...
def first(i: Nat) -> Nat: ...
def owner(g: Nat) -> Nat: ...
def half() -> Nat: ...
def most() -> Nat: ...
def layers() -> Nat: ...
def longest() -> Nat: ...
def alpha(l: Nat) -> Real: ...
def length(v: Nat, l: Nat) -> Nat: ...
def groups() -> Nat: ...
def width(n: Nat) -> Nat: ...
def word(n: Nat) -> Nat: ...
def bands() -> Nat: ...
def band(i: Nat, d: Nat) -> Nat: ...
def bandStart(i: Nat, b: Nat) -> Nat: ...
def bandRank(i: Nat, b: Nat) -> Nat: ...
def row(i: Nat, n: Nat) -> Nat: ...
def zones(i: Nat) -> Nat: ...
def zone(i: Nat, m: Nat) -> Nat: ...
def zoneStart(i: Nat, b: Nat) -> Nat: ...
def zoneRow(i: Nat, n: Nat) -> Nat: ...
def start(r: Nat) -> Nat: ...
def unit(r: Nat) -> Real: ...
def listed(i: Nat, n: Nat) -> Nat: ...
def label(i: Nat, n: Nat) -> Nat: ...
def mixture(i: Nat, n: Nat) -> Nat: ...
def turn(v: Nat, c: Nat, b: Nat) -> Real: ...
def before(v: Nat, l: Nat) -> Nat: ...
def layerOf(v: Nat, m: Nat) -> Nat: ...
def weight(v: Nat, m: Nat) -> Real: ...
def guessPart(i: Nat, n: Nat) -> Real: ...

terms = first(states())
rays = max(before(0, layers()), before(1, layers()))

def guess(i: Nat) -> Real:
    return sum(guessPart(i, n) for n in range(16))

big = real(2) ** 836
huge = real(2) ** 1234
modest = real(2) ** 305

# These are the identity. They only shorten the mantissa, for speed.
def trim(x: Real) -> Real:
    return x + big - big

def crop(x: Real) -> Real:
    return x + huge - huge

def clip(x: Real) -> Real:
    return x + modest - modest

# So is this. The copies use up Arb's spare blocks of memory, so that the result gets one of just the right size.
def snug(x: Real) -> Real:
    x0 = x
    x1 = x
    x2 = x
    x3 = x
    x4 = x
    x5 = x
    x6 = x
    x7 = x
    x8 = x
    x9 = x
    x10 = x
    x11 = x
    return x

# Triangular tables, with 2 a <= n < 2 half(), are folded into rectangles.
def foldRow(n: Nat) -> Nat:
    return n if n < half() else 2 * half() - 1 - n

def foldColumn(n: Nat, a: Nat) -> Nat:
    return a if n < half() else half() - a

def openRow(p: Nat, q: Nat) -> Nat:
    return p if 2 * q <= p else 2 * half() - 1 - p

def openColumn(p: Nat, q: Nat) -> Nat:
    return q if 2 * q <= p else half() - q

@table(groups())
def offset(n: Nat) -> Nat:
    return 0 if n == 0 else offset(n - 1) + 8 * width(n - 1)

def chunk(p: Nat, w: Nat) -> Nat:
    return (word(p // 32) + 4294967296 * word(p // 32 + 1)) // 2 ** (p % 32) % 2 ** min(w, 32)

@table(8 * groups())
def stream(n: Nat) -> Real:
    w = width(n // 8)
    return 0 if w == 0 else sum(chunk(offset(n // 8) + n % 8 * w + 32 * k, w - 32 * k) * real(2) ** (32 * k) for k in range((w + 31) // 32)) - real(2) ** (w - 1)

def stored(r: Nat, n: Nat) -> Real:
    return stream(start(r) + n) * unit(r)

@table(4 * half() + 2, 4 * half() + 2)
def binomial(n: Nat, k: Nat) -> Real:
    return choose(n, k)

@table(4 * half() + 4)
def root(n: Nat) -> Real:
    return sqrt(n)

def signed(n: Nat, x: Real) -> Real:
    return x if n % 2 == 0 else -x

# How an exchange of the second and third quarks acts on the orthonormal polynomials of degree d.
@table(2 * half(), 2 * half(), 2 * half())
def racah(d: Nat, j: Nat, k: Nat) -> Real:
    return 0 if d < j or j < k else signed(d + j + k, sqrt((2 * j + 1) * (2 * k + 1))) / (d + 1) * sum(signed(n, binomial(j, n) * binomial(j + n, n) * binomial(k, n) * binomial(k + n, n) / (binomial(d, n) * binomial(d + 1 + n, n))) for n in range(k + 1))

def gathered(i: Nat, r: Nat, c: Nat, d: Nat, j: Nat, turned: Nat) -> Real:
    o = listed(i, 2 * d + c)
    at = start(r) + o - listed(i, 2 * bandStart(i, band(i, d)))
    return sum(stream(at + n) * racah(d, max(j, label(i, o + n)), min(j, label(i, o + n))) if turned == 1 else stream(at + n) if label(i, o + n) == j else 0 for n in range(listed(i, 2 * d + c + 1) - o))

def order(g: Nat, c: Nat, m: Nat) -> Nat:
    return 2 * m + (parity(owner(g)) + c) % 2

def room(g: Nat, c: Nat) -> Nat:
    return degree(owner(g)) - order(g, c, 0) if c <= kind(owner(g)) and g < first(owner(g)) + rank(owner(g)) else 0

# In each band of degrees, the coefficients are a product of two thin matrices, `blend` and `pattern`.
@table(2, half(), half() + 1, terms)
def pattern(c: Nat, p: Nat, q: Nat, g: Nat) -> Real:
    i = owner(g)
    j = order(g, c, openColumn(p, q))
    d = order(g, c, 0) + openRow(p, q)
    r = row(i, 2 * band(i, d) + 3) + g - first(i)
    return snug(clip(unit(r) * (mixture(i, 0) * gathered(i, r, c, d, j, 0) + (0 if mixture(i, 1) == 0 else mixture(i, 1) * sum(turn(kind(i), c, b) * gathered(i, r, b, d, j, 1) for b in range(2)))))) if openRow(p, q) < room(g, c) and g - first(i) < bandRank(i, band(i, d)) else 0

@table(terms, bands(), most())
def blend(g: Nat, b: Nat, r: Nat) -> Real:
    i = owner(g)
    return stored(row(i, 2 * b + 4) + r, g - first(i)) if r < bandRank(i, b) and g - first(i) < rank(i) else 0

@table(terms, 2, half(), half() + 1)
def spectral(g: Nat, c: Nat, p: Nat, q: Nat) -> Real:
    b = band(owner(g), order(g, c, 0) + openRow(p, q))
    o = first(owner(g))
    return snug(clip(root(2 * (order(g, c, 0) + openRow(p, q) + 1)) * sum(blend(g, b, r) * pattern(c, p, q, o + r) for r in range(bandRank(owner(g), b))))) if openRow(p, q) < room(g, c) else 0

@table(2 * half(), 2 * half(), 2 * half())
def jacobi(j: Nat, n: Nat, b: Nat) -> Real:
    return signed(b, binomial(2 * (j + n) + b + 1, n + b) * binomial(n + b, b)) if j + n + b < 2 * half() else 0

@table(2 * half(), half())
def legendre(j: Nat, b: Nat) -> Real:
    return signed(b, binomial(j, b) * binomial(2 * j - 2 * b, j) / real(2) ** j)

@table(terms, 2, half(), half() + 1)
def halfway(g: Nat, c: Nat, p: Nat, q: Nat) -> Real:
    n = openRow(p, q)
    a = openColumn(p, q)
    j = order(g, c, a)
    return snug(clip(root(2 * j + 1) * sum(jacobi(j, n - 2 * a, b) * spectral(g, c, foldRow(n + b), foldColumn(n + b, a)) for b in range(room(g, c) - n))))

@table(terms, 2, half(), half() + 1)
def monomial(g: Nat, c: Nat, p: Nat, q: Nat) -> Real:
    n = openRow(p, q)
    a = openColumn(p, q)
    j = order(g, c, a)
    return snug(trim(sum(legendre(j + 2 * b, b) * halfway(g, c, p, foldColumn(n, a + b)) for b in range(n // 2 + 1 - a)))) if n < room(g, c) else 0

def poly(g: Nat, c: Nat, a: Nat, i: Nat) -> Real:
    return monomial(g, c, foldRow(i + 2 * a), foldColumn(i + 2 * a, a))

# Laurent series, at each of their poles, of the Laplace transforms of the third derivatives of Kautz's functions.
# An even m is an all-pass filter, and an odd m is the next function.
@table(2, 2 * rays, rays)
def kautz(v: Nat, m: Nat, r: Nat) -> Real:
    l = layerOf(v, r)
    n = r - before(v, l)
    k = layerOf(v, (m - 1) // 2)
    return 0 if before(v, layers()) <= max(r, m // 2) else signed(n + 1, choose(3, n) * alpha(l) ** (3 - n)) if m == 0 else (kautz(v, m - 1, r) if k == l else (kautz(v, m - 1, r) - (0 if r == 0 else 0 if n == 0 else kautz(v, m, r - 1))) / (alpha(k) - alpha(l))) if m % 2 == 1 else (0 if n == 0 else kautz(v, m - 1, r - 1)) - (alpha(k) + alpha(l)) * kautz(v, m - 1, r)

@table(rays, radials())
def coarse(m: Nat, g: Nat) -> Real:
    i = owner(g)
    b = zone(i, m)
    return stored(row(i, 0) + g - first(i), 0) * weight(kind(i), m) * sum(stored(zoneRow(i, 2 * b) + r, m - zoneStart(i, b)) * stored(zoneRow(i, 2 * b + 1) + r, g - first(i)) for r in range(zoneRow(i, 2 * b + 1) - zoneRow(i, 2 * b))) if b < zones(i) else 0

# A small triangular correction restores the orthonormality that rounding spoiled.
@table(radials(), most())
def repair(g: Nat, k: Nat) -> Real:
    return stored(row(owner(g), 1) + k, g - first(owner(g))) if first(owner(g)) + k <= g else 0

@table(radials(), most())
def mended(g: Nat, k: Nat) -> Real:
    o = first(owner(g))
    return (1 + repair(g, g - o)) * (1 if o + k == g else sum(repair(g, k + n) * mended(first(owner(g)) + k + n, k) for n in range(g - first(owner(g)) - k)))

# Then comes a rotation, which is made exact by Cholesky's method.
@table(radials(), most())
def rotation(g: Nat, k: Nat) -> Real:
    return stored(row(owner(g), 2) + g - first(owner(g)), k) if k < span(owner(g)) else 0

@table(radials(), most())
def cholesky(g: Nat, k: Nat) -> Real:
    h = first(owner(g)) + k
    return (sum(rotation(g, n) * rotation(h, n) for n in range(span(owner(g)))) - sum(cholesky(g, n) * cholesky(first(owner(g)) + k, n) for n in range(k))) / cholesky(first(owner(g)) + k, k) if first(owner(g)) + k < g else sqrt(sum(rotation(g, n) ** 2 for n in range(span(owner(g)))) - sum(cholesky(g, n) ** 2 for n in range(k))) if h == g else 0

@table(radials(), most())
def rotated(g: Nat, k: Nat) -> Real:
    o = first(owner(g))
    return (sum(rotation(g, n) * mended(o + n, k) for n in range(span(owner(g)))) - sum(cholesky(g, n) * rotated(first(owner(g)) + n, k) for n in range(g - first(owner(g))))) / cholesky(g, g - o)

@table(radials(), rays)
def amplitude(g: Nat, m: Nat) -> Real:
    o = first(owner(g))
    return sum(rotated(g, k) * coarse(m, o + k) for k in range(span(owner(g))))

@table(layers(), longest(), radials())
def rayT(l: Nat, n: Nat, g: Nat) -> Real:
    v = kind(owner(g))
    o = before(v, l)
    size = before(v, l + 1) - o
    return sum(amplitude(g, o + n + b) * kautz(v, 2 * (o + n + b) + 1, o + min(b, size - 1 - n)) for b in range(before(v, layers()) - o - n)) / factorial(n) if n < size else 0

@table(radials(), layers(), longest())
def ray(g: Nat, l: Nat, n: Nat) -> Real:
    return rayT(l, n, g)

# ---------------------------------------------------------------------------------------------
# 3. The Hamiltonian's action on the trial functions, and their exact integrals.
def coefA(g: Nat, c: Nat, i: Nat, j: Nat) -> Real:
    return poly(g, c, j // 2, i) if i + j < degree(owner(g)) and j % 2 == (parity(owner(g)) + c) % 2 else 0

# A coefficient of X^a Y^b (d/dX)^p (d/dY)^q applied to the polynomial.
def sten(g: Nat, c: Nat, a: Nat, b: Nat, p: Nat, q: Nat, i: Nat, j: Nat) -> Real:
    return prod(i - a + p - l for l in range(p)) * prod(j - b + q - l for l in range(q)) * coefA(g, c, i - a + p, j - b + q) if a <= i and b <= j else 0

def op0(g: Nat, c: Nat, i: Nat, j: Nat) -> Real:
    return (sten(g, c, 3, 0, 0, 0, i, j) / 4 - sten(g, c, 2, 0, 0, 0, i, j) - sten(g, c, 1, 2, 0, 0, i, j) / 4 + sten(g, c, 1, 0, 0, 0, i, j))

def op1(g: Nat, c: Nat, i: Nat, j: Nat) -> Real:
    return (3 * sten(g, c, 2, 0, 0, 0, i, j) / 4 - sten(g, c, 1, 0, 0, 0, i, j) + sten(g, c, 0, 2, 0, 0, i, j) / 4 - sten(g, c, 0, 0, 0, 0, i, j))

def op2(g: Nat, c: Nat, i: Nat, j: Nat) -> Real:
    return kA * (-sten(g, c, 1, 0, 0, 0, i, j) + sten(g, c, 0, 2, 0, 0, i, j)) + kB * (sten(g, c, 2, 0, 0, 0, i, j) - sten(g, c, 1, 0, 0, 0, i, j))

def op3(g: Nat, c: Nat, i: Nat, j: Nat) -> Real:
    return kA * (3 * sten(g, c, 1, 0, 0, 0, i, j) - 4 * sten(g, c, 0, 0, 0, 0, i, j) + 6 * sten(g, c, 1, 1, 0, 1, i, j) - 2 * sten(g, c, 0, 3, 0, 1, i, j) - 4 * sten(g, c, 0, 1, 0, 1, i, j) + 4 * sten(g, c, 2, 0, 1, 0, i, j) - 2 * sten(g, c, 1, 2, 1, 0, i, j) - 4 * sten(g, c, 1, 0, 1, 0, i, j) + 2 * sten(g, c, 0, 2, 1, 0, i, j)) + kB * (-sten(g, c, 1, 0, 0, 0, i, j) - 2 * sten(g, c, 2, 1, 0, 1, i, j) + 2 * sten(g, c, 1, 1, 0, 1, i, j) - 2 * sten(g, c, 3, 0, 1, 0, i, j) + 2 * sten(g, c, 2, 0, 1, 0, i, j))

def op4(g: Nat, c: Nat, i: Nat, j: Nat) -> Real:
    return kA * (-6 * sten(g, c, 1, 1, 0, 1, i, j) + sten(g, c, 0, 3, 0, 1, i, j) + 8 * sten(g, c, 0, 1, 0, 1, i, j) + 4 * sten(g, c, 2, 0, 0, 2, i, j) - 5 * sten(g, c, 1, 2, 0, 2, i, j) - 4 * sten(g, c, 1, 0, 0, 2, i, j) + sten(g, c, 0, 4, 0, 2, i, j) + 4 * sten(g, c, 0, 2, 0, 2, i, j) - 8 * sten(g, c, 2, 0, 1, 0, i, j) + sten(g, c, 1, 2, 1, 0, i, j) + 16 * sten(g, c, 1, 0, 1, 0, i, j) - 8 * sten(g, c, 0, 0, 1, 0, i, j) - 8 * sten(g, c, 2, 1, 1, 1, i, j) + 2 * sten(g, c, 1, 3, 1, 1, i, j) + 16 * sten(g, c, 1, 1, 1, 1, i, j) - 2 * sten(g, c, 0, 3, 1, 1, i, j) - 8 * sten(g, c, 0, 1, 1, 1, i, j) - 4 * sten(g, c, 3, 0, 2, 0, i, j) + sten(g, c, 2, 2, 2, 0, i, j) + 8 * sten(g, c, 2, 0, 2, 0, i, j) - sten(g, c, 1, 2, 2, 0, i, j) - 4 * sten(g, c, 1, 0, 2, 0, i, j)) + kB * (sten(g, c, 2, 1, 0, 1, i, j) + 2 * sten(g, c, 1, 1, 0, 1, i, j) - sten(g, c, 3, 0, 0, 2, i, j) + sten(g, c, 2, 2, 0, 2, i, j) + sten(g, c, 3, 0, 1, 0, i, j) + 2 * sten(g, c, 3, 1, 1, 1, i, j) - 2 * sten(g, c, 2, 1, 1, 1, i, j) + sten(g, c, 4, 0, 2, 0, i, j) - sten(g, c, 3, 0, 2, 0, i, j))

def vec30(g: Nat, i: Nat, j: Nat) -> Real:
    return op3(g, 0, i, j) + kA * (2 * sten(g, 0, 1, 0, 0, 0, i, j) + sten(g, 0, 0, 2, 0, 0, i, j) - 4 * sten(g, 0, 0, 0, 0, 0, i, j)) + kB * (sten(g, 1, 1, 1, 0, 0, i, j))

def vec31(g: Nat, i: Nat, j: Nat) -> Real:
    return op3(g, 1, i, j) + kA * (sten(g, 0, 1, 1, 0, 0, i, j)) + kB * (sten(g, 1, 2, 0, 0, 0, i, j) - 2 * sten(g, 1, 1, 0, 0, 0, i, j))

def vec40(g: Nat, i: Nat, j: Nat) -> Real:
    return op4(g, 0, i, j) + kA * (-sten(g, 0, 0, 3, 0, 1, i, j) + 4 * sten(g, 0, 0, 1, 0, 1, i, j) - 4 * sten(g, 0, 2, 0, 1, 0, i, j) - sten(g, 0, 1, 2, 1, 0, i, j) + 12 * sten(g, 0, 1, 0, 1, 0, i, j) + 2 * sten(g, 0, 0, 2, 1, 0, i, j) - 8 * sten(g, 0, 0, 0, 1, 0, i, j)) + kB * (2 * sten(g, 1, 2, 0, 0, 1, i, j) - sten(g, 1, 1, 2, 0, 1, i, j) - 4 * sten(g, 1, 1, 0, 0, 1, i, j) - sten(g, 1, 2, 1, 1, 0, i, j))

def vec41(g: Nat, i: Nat, j: Nat) -> Real:
    return op4(g, 1, i, j) + kA * (2 * sten(g, 0, 2, 0, 0, 1, i, j) - sten(g, 0, 1, 2, 0, 1, i, j) - 4 * sten(g, 0, 1, 0, 0, 1, i, j) - sten(g, 0, 2, 1, 1, 0, i, j)) + kB * (-sten(g, 1, 2, 1, 0, 1, i, j) + 4 * sten(g, 1, 1, 1, 0, 1, i, j) - sten(g, 1, 3, 0, 1, 0, i, j) + 2 * sten(g, 1, 2, 0, 1, 0, i, j))

def vec50(g: Nat, i: Nat, j: Nat) -> Real:
    return (sten(g, 0, 2, 0, 0, 0, i, j) / 4) + (-sten(g, 1, 1, 1, 0, 0, i, j) / 4 + sten(g, 1, 0, 1, 0, 0, i, j) / 2)

def vec51(g: Nat, i: Nat, j: Nat) -> Real:
    return (-sten(g, 0, 1, 1, 0, 0, i, j) / 4 + sten(g, 0, 0, 1, 0, 0, i, j) / 2) + (-sten(g, 1, 1, 0, 0, 0, i, j) + sten(g, 1, 0, 2, 0, 0, i, j) / 4 + sten(g, 1, 0, 0, 0, 0, i, j))

def image(g: Nat, c: Nat, t: Nat, i: Nat, j: Nat) -> Real:
    return op0(g, c, i, j) if t == 0 else op1(g, c, i, j) if t == 1 else op2(g, c, i, j) if t == 2 else (op3(g, c, i, j) if t == 3 else op4(g, c, i, j) if t == 4 else sten(g, c, 0, 0, 0, 0, i, j)) if kind(owner(g)) == 0 else (vec30(g, i, j) if t == 3 else vec40(g, i, j) if t == 4 else vec50(g, i, j)) if c == 0 else (vec31(g, i, j) if t == 3 else vec41(g, i, j) if t == 4 else vec51(g, i, j))

def imageAt(g: Nat, c: Nat, t: Nat, n: Nat, a: Nat) -> Real:
    return snug(trim(image(g, c, t, n - 2 * a, order(g, c, a)))) if c <= kind(owner(g)) and n < degree(owner(g)) + 3 else 0

@table(2, half(), half() + 1, terms, 6)
def imageT(c: Nat, p: Nat, q: Nat, g: Nat, t: Nat) -> Real:
    return imageAt(g, c, t, openRow(p, q), openColumn(p, q))

# The Cholesky factor of the Cauchy matrix 1 / (w + s (a + a')).
def cauchy(w: Nat, s: Nat, m: Nat, a: Nat) -> Real:
    return sqrt(w + 2 * s * m) / (w + s * (a + m)) * prod(s * (a - l) / (w + s * (a + l)) for l in range(m))

@table(2, half(), half())
def cauY(e: Nat, m: Nat, b: Nat) -> Real:
    return snug(trim(cauchy(2 * e + 1, 2, m, m + b)))

@table(2 * half(), 2 * half(), 2 * half())
def cauX(j: Nat, d: Nat, b: Nat) -> Real:
    return snug(trim(cauchy(2 * j + 2, 1, d, d + b))) if j + d + b < 2 * half() else 0

# Norms need fewer digits.
guard = real(2) ** 136

@table(2, half(), half())
def shortY(e: Nat, m: Nat, b: Nat) -> Real:
    return snug(crop(cauY(e, m, b) * guard) / guard)

@table(2 * half(), 2 * half(), 2 * half())
def shortX(j: Nat, d: Nat, b: Nat) -> Real:
    return snug(crop(cauX(j, d, b) * guard) / guard)

def coefR(g: Nat, s: Nat, l: Nat, n: Nat) -> Real:
    return ray(g, l, n - s) if s <= n and n - s + 3 < length(kind(owner(g)), l) else 0

def euler(g: Nat, l: Nat, n: Nat) -> Real:
    return n * coefR(g, 0, l, n) - alpha(l) * coefR(g, 1, l, n)

@table(radials(), 5, layers(), longest())
def radial(g: Nat, t: Nat, l: Nat, n: Nat) -> Real:
    return 0.17 * coefR(g, 3, l, n) - guess(owner(g)) * coefR(g, 2, l, n) if t == 0 else kap * coefR(g, 1, l, n) if t == 1 else n * euler(g, l, n) - alpha(l) * ((real(n) - 1) * coefR(g, 1, l, n) - alpha(l) * coefR(g, 2, l, n)) if t == 2 else euler(g, l, n) if t == 3 else coefR(g, 0, l, n)

@table(2, layers(), layers(), 2 * longest() + 3)
def moment(v: Nat, l: Nat, k: Nat, n: Nat) -> Real:
    return factorial(n + 2 * v + 3) / (alpha(l) + alpha(k)) ** (n + 2 * v + 4)

@table(radials(), layers(), longest() + 3)
def tested(g: Nat, l: Nat, n: Nat) -> Real:
    v = kind(owner(g))
    return sum(ray(g, k, m) * moment(v, l, k, n + m) for k in range(layers()) for m in range(length(v, k) - 3)) if n < length(v, l) + 3 else 0

def dual(g: Nat, t: Nat, l: Nat, n: Nat) -> Real:
    w = real(n + 2 * kind(owner(g)) + 4)
    return 0.17 * tested(g, l, n + 3) - guess(owner(g)) * tested(g, l, n + 2) if t == 0 else kap * tested(g, l, n + 1) if t == 1 else w ** 2 * tested(g, l, n) - (2 * w + 1) * alpha(l) * tested(g, l, n + 1) + alpha(l) ** 2 * tested(g, l, n + 2) if t == 2 else alpha(l) * tested(g, l, n + 1) - w * tested(g, l, n) if t == 3 else tested(g, l, n) if t == 4 else tested(g, l, n + 2)

def radPair(g: Nat, t: Nat, h: Nat, u: Nat) -> Real:
    return sum(radial(g, t, l, n) * dual(h, u, l, n) for l in range(layers()) for n in range(length(kind(owner(g)), l)))

# The component of H's radial factor t, applied to function k, along function h of the same state.
@table(radials(), most(), 5)
def along(h: Nat, k: Nat, t: Nat) -> Real:
    g = first(owner(h)) + k
    return snug(trim(sum(radial(g, t, l, n) * tested(h, l, n) for l in range(layers()) for n in range(length(kind(owner(g)), l))))) if k < span(owner(h)) else 0

# The squared norm of what those components leave out.
@table(radials(), 5)
def leftOver(g: Nat, t: Nat) -> Real:
    o = first(owner(g))
    return radPair(g, t, g, t) - sum(along(o + l, g - o, t) * (2 * along(o + l, g - o, t) - sum(along(o + k, g - o, t) * along(o + k, l, 4) for k in range(span(owner(g))))) for l in range(span(owner(g))))

# The component of the residual along one radial function. It is a polynomial in the shape.
@table(2, half(), half() // 5 + 1, terms, 5)
def residualBlock(c: Nat, p: Nat, a: Nat, g: Nat, b: Nat) -> Real:
    q = min(5 * a + b, half())
    o = first(owner(g))
    h = first(source(owner(g))) + (g - o)
    return snug(trim(sum(along(h, k, t) * imageT(c, p, q, o + k, t) for k in range(rank(owner(g))) for t in range(5)))) if c <= kind(owner(g)) else 0

def residualT(c: Nat, p: Nat, q: Nat, g: Nat) -> Real:
    return residualBlock(c, p, q // 5, g, q % 5)

def shape(g: Nat, c: Nat, t: Nat, p: Nat, q: Nat) -> Real:
    return residualT(c, p, q, g) if t == 6 else imageT(c, p, q, g, t)

def across(g: Nat, c: Nat, t: Nat, e: Nat, m: Nat, n: Nat) -> Real:
    return sum(cauY(e, m, b) * shape(g, c, t, foldRow(n + 2 * m), foldColumn(n + 2 * m, m + b)) for b in range(n // 2 + 1))

def needed(mode: Nat, i: Nat, j: Nat) -> Nat: ...

@table(radials(), radials(), 6)
def radCross(g: Nat, h: Nat, u: Nat) -> Real:
    return radPair(g, 4, h, u) if kind(owner(g)) == kind(owner(h)) and needed(u // 5, owner(g), owner(h)) == 1 else 0

# One Legendre order's part of <psi_i, (H - guess_j) psi_j> (mode 0), or of <psi_i, psi_j> (mode 1).
def crossPart(m: Nat, c: Nat, mode: Nat, i: Nat, j: Nat) -> Real:
    e = (parity(i) + c) % 2
    o = 2 * m + e
    size = min(degree(i) + 3, degree(j) + 3) - o
    @table(rank(i), degree(i) + 3 - o)
    def left1(k: Nat, n: Nat) -> Real:
        return trim(across(first(i) + k, c, 5, e, m, n))
    @table(rank(i), size)
    def left2(k: Nat, d: Nat) -> Real:
        return trim(sum(cauX(o, d, b) * left1(k, d + b) for b in range(degree(i) + 3 - o - d)))
    @table(rank(j), 5 - 4 * mode, degree(j) + 3 - o)
    def right1(k: Nat, u: Nat, n: Nat) -> Real:
        return trim(across(first(j) + k, c, u, e, m, n))
    @table(rank(j), 5 - 4 * mode, size)
    def right2(k: Nat, u: Nat, d: Nat) -> Real:
        return trim(sum(cauX(o, d, b) * right1(k, u, d + b) for b in range(degree(j) + 3 - o - d)))
    return sum(radCross(first(source(i)) + k, first(source(j)) + l, u + 5 * mode) * sum(left2(k, d) * right2(l, u, d) for d in range(size)) for l in range(rank(j)) for k in range(rank(i)) for u in range(5 - 4 * mode))

def known(mode: Nat, i: Nat, j: Nat) -> Nat:
    return needed(mode, source(i), source(j)) if parity(i) % 2 == parity(j) % 2 else 1

@table(half(), 2, 2, states(), states())
def crossT(m: Nat, c: Nat, mode: Nat, i: Nat, j: Nat) -> Real:
    return crossPart(m, c, mode, i, j) if c <= kind(i) and kind(i) == kind(j) and parity(i) % 2 == parity(j) % 2 and known(mode, i, j) == 1 and 2 * m < min(degree(i) + 3, degree(j) + 3) else 0

def cross(mode: Nat, i: Nat, j: Nat) -> Real:
    return sum(crossT(m, c, mode, i, j) for c in range(kind(i) + 1) for m in range(half()))

# Integrals over the shape of products of one term's polynomials.
def shapeNorm(g: Nat, c: Nat, t: Nat) -> Real:
    e = (parity(owner(g)) + c) % 2
    size = degree(owner(g)) + 3
    @table(half(), half() + 1)
    def right0(p: Nat, q: Nat) -> Real:
        return crop(shape(g, c, t, p, q))
    def part(m: Nat) -> Real:
        o = 2 * m + e
        @table(size - o)
        def right1(n: Nat) -> Real:
            return crop(sum(shortY(e, m, b) * right0(foldRow(n + 2 * m), foldColumn(n + 2 * m, m + b)) for b in range(n // 2 + 1)))
        return sum(sum(shortX(o, d, b) * right1(d + b) for b in range(size - o - d)) ** 2 for d in range(size - o))
    return sum(part(m) for m in range(half()))

def shapeDot(g: Nat, c: Nat) -> Real:
    e = (parity(owner(g)) + c) % 2
    size = degree(owner(g)) + 3
    @table(2, half(), half() + 1)
    def right0(t: Nat, p: Nat, q: Nat) -> Real:
        return shape(g, c, t + 5, p, q)
    def part(m: Nat) -> Real:
        o = 2 * m + e
        @table(2, size - o)
        def right1(t: Nat, n: Nat) -> Real:
            return trim(sum(cauY(e, m, b) * right0(t, foldRow(n + 2 * m), foldColumn(n + 2 * m, m + b)) for b in range(n // 2 + 1)))
        return sum(sum(cauX(o, d, b) * right1(0, d + b) for b in range(size - o - d)) * sum(cauX(o, d, b) * right1(1, d + b) for b in range(size - o - d)) for d in range(size - o))
    return sum(part(m) for m in range(half()))

@table(terms, 2, 7)
def shapeT(g: Nat, c: Nat, t: Nat) -> Real:
    return (shapeDot(g, c) if t == 5 else shapeNorm(g, c, t)) if c <= kind(owner(g)) else 0

# <psi, (H - guess) psi>
def own(i: Nat) -> Real:
    return sum(shapeT(first(i) + k, c, 5) for c in range(kind(i) + 1) for k in range(rank(i)))

# Goerisch's bound on the residual's dual norm, from its parts inside and outside the radial span.
@table(states(), 2)
def inSpan(i: Nat, c: Nat) -> Real:
    return sum(shapeT(first(i) + l, c, 6) for l in range(span(i)))

def stray(i: Nat, c: Nat, k: Nat, t: Nat) -> Real:
    return leftOver(first(source(i)) + k, t) * shapeT(first(i) + k, c, t)

def strayWeight(i: Nat, c: Nat, k: Nat, t: Nat) -> Real:
    return sqrt(abs(stray(i, c, k, t)) + abs(inSpan(i, c)) / 100000000 + 0.1 ** 300)

def offSpan(i: Nat, c: Nat) -> Real:
    return sum(strayWeight(i, c, k, t) for k in range(rank(i)) for t in range(5)) * sum(stray(i, c, k, t) / strayWeight(i, c, k, t) for k in range(rank(i)) for t in range(5))

def square(i: Nat) -> Real:
    return sum(2.016 * inSpan(i, c) + 2 * offSpan(i, c) for c in range(kind(i) + 1))

# A lower bound on <psi, psi>, from the overlap with a cheap copy of psi.
def least(i: Nat) -> Real:
    return cross(1, i, proxy(i)) ** 2 / cross(1, proxy(i), proxy(i))

assert all(0 < alpha(l) for l in range(layers())) and all(degree(i) + 3 <= 2 * half() and all(owner(first(i) + k) == i for k in range(span(i))) and rank(i) <= span(i) and source(i) < states() and kind(source(i)) == kind(i) and span(source(i)) == span(i) and psd(span(i), lambda k, l: (1.008 if k == l else 0) - along(first(source(i)) + l, k, 4)) for i in range(states()))

# ---------------------------------------------------------------------------------------------
# 4. Rayleigh and Ritz from above (side 0), and Lehmann, Maehly and Goerisch from below (side 1).
def chosen(v: Nat, side: Nat) -> Nat: ...
def choice(v: Nat, side: Nat, n: Nat) -> Nat: ...
def coercive(n: Nat) -> Real: ...
def delta(v: Nat) -> Real: ...
def tau(v: Nat, n: Nat) -> Real: ...

tiny = 0.1 ** 196

def high(v: Nat) -> Real:
    return oddLow + upper if v == 0 else oddHigh

def low(v: Nat) -> Real:
    return oddHigh + lower if v == 0 else oddLow

def energyOf(v: Nat, side: Nat, p: Nat) -> Real:
    return guess(source(choice(v, side, p)))

def entry(mode: Nat, v: Nat, side: Nat, p: Nat, q: Nat) -> Real:
    return (own(choice(v, side, p)) if mode == 0 else least(choice(v, side, p))) if p == q else cross(mode, choice(v, side, p), choice(v, side, q))

def lift(v: Nat, side: Nat, p: Nat, q: Nat) -> Real:
    return high(v) - energyOf(v, side, q) if side == 0 else (energyOf(v, side, q) - low(v)) * (1 - (energyOf(v, side, p) - low(v)) / delta(v))

def ritz(v: Nat, p: Nat, q: Nat) -> Real:
    return lift(v, 0, p, q) * entry(1, v, 0, p, q) - entry(0, v, 0, p, q)

def goerisch(v: Nat, p: Nat, q: Nat) -> Real:
    return entry(0, v, 1, p, q) + lift(v, 1, p, q) * entry(1, v, 1, p, q) - (square(choice(v, 1, p)) / tau(v, p) if p == q else 0)

def spent(v: Nat) -> Real:
    return sum(tau(v, n) for n in range(chosen(v, 1))) / coercive(2)

assert all(choice(v, side, n) < states() and kind(choice(v, side, n)) == v and 0 < lift(v, side, n, n) and all(n == q or known(mode, choice(v, side, n), choice(v, side, q)) == 1 for mode in range(2) for q in range(chosen(v, side))) for v in range(2) for side in range(2) for n in range(chosen(v, side)))
assert all(chosen(v, 0) == 2 - v and psd(chosen(v, 0), lambda p, q: ritz(v, p, q) - (tiny if p == q else 0)) for v in range(2))
assert all(0 < delta(v) and all(0 < tau(v, n) for n in range(chosen(v, 1))) and spent(v) < 1 and delta(v) + spent(v) * (low(v) + coercive(1) ** 2 * (4 * kA + kB)) < (rho(v) - low(v)) * (1 - spent(v)) for v in range(2))
assert all(psd(chosen(v, 1), lambda p, q: goerisch(v, p, q) - (tiny if p == q else 0)) for v in range(2))
assert all(count(v, 0) + count(v, 1) + v <= chosen(v, 1) + 1 for v in range(2))
assert all(proxy(i) < states() and kind(proxy(i)) == kind(i) and known(1, i, proxy(i)) == 1 and known(1, proxy(i), proxy(i)) == 1 for i in range(states()))

# The constants of the Hardy inequality that makes the weighted norm of a residual bound its dual norm.
def slack(a: Real, b: Real, c: Real) -> Real:
    return min(a, 4 * a * c - b ** 2)

assert 0 < 2 * coercive(0) - 1 and 0 < coercive(1) and 0 < coercive(2) and 0 < slack(coercive(0) ** 2 * kB, coercive(0) * (kB - 3 * kA) - coercive(0) ** 2 * (kA + kB), 4 * kA * coercive(0) - coercive(2)) and 0 < slack(coercive(1) * (2 * coercive(0) - 1) * kB + 0.75 * kap, coercive(1) * (kB - 3 * kA - (2 * coercive(0) - 1) * (kA + kB)) - kap, 4 * kA * coercive(1) - kap)
```

The certificate's arrays, by value or by size: cells = 20; fine = 8; ga: 161; gb: 161; hardy: 20; rho = [2.5919643764307425, 2.2292567369374594]; share = [[0.014936120510359183, 4.1884115489542095], [0.024625499587169638, 2.5404000199352095]]; mu: 2 × 3 × 20 × 20; count = [[3, 1, 0], [1, 1, 0]]; ell: 2 × 3 × 6 × 400; chosen = [[2, 3], [1, 2]]; choice = [[[3, 0, 0, 0, 0, 0], [0, 4, 5, 0, 0, 0]], [[1, 0, 0, 0, 0, 0], [1, 8, 0, 0, 0, 0]]]; coercive = [1.23, 0.21445311609839035, 2.1968918181818187]; delta = [0.07462234207196015, 3.140084629058777e-05]; tau: 2 × 6; needed: 2 × 9 × 9; states = 9; kind = [0, 1, 0, 0, 0, 0, 1, 1, 1]; parity = [0, 0, 0, 0, 0, 1, 0, 1, 1]; degree = [160, 158, 7, 11, 11, 11, 7, 7, 158]; rank = [153, 168, 4, 6, 6, 6, 4, 4, 168]; span = [187, 182, 10, 12, 11, 11, 9, 9, 182]; source = [0, 1, 2, 3, 4, 5, 6, 7, 1]; proxy = [2, 6, 2, 3, 4, 5, 6, 7, 7]; radials = 431; first = [0, 187, 369, 379, 391, 402, 413, 422, 431, 613]; owner: 613; half = 82; most = 187; layers = 46; longest = 192; alpha: 46; length: 2 × 46; groups = 163853; width: 163853; word: 3362612; start: 5221; unit: 5221; row: 9 × 22; zoneRow: 9 × 11; zoneStart: 9 × 6; zones = [5, 5, 5, 5, 5, 5, 5, 5, 5]; zone: 9 × 1600; bands = 9; bandStart: 9 × 9; band: 9 × 300; bandRank: 9 × 9; listed: 9 × 359; label: 9 × 10502; mixture = [[1, 2], [1, 1], [1, 0], [1, 0], [1, 0], [1, 0], [1, 0], [1, 0], [0, 1]]; turn = [[[1.0, 0.0], [0.0, 0.0]], [[0.5, 1.5], [0.5, -0.5]]]; before: 2 × 47; layerOf: 2 × 1600; weight: 2 × 1600; guessPart: 9 × 16.

## Proof

Comments that start with `-->` or `/->` are Lean's own output: what is new in the first goal and its hypotheses before the next tactic, apart from very long entries. In them, … is a subterm that hasn't changed since that goal or hypothesis was last shown.

```lean
/-! A two-sided bound on the gap between the radial and orbital excitations. See solver/README.md. -/

set_option maxHeartbeats 1000000
open MeasureTheory Filter Topology
open scoped RealInnerProductSpace ContDiff
noncomputable section
namespace Bar

/-! ## Jacobi coordinates, and a class of functions that is closed under differentiation -/

/-- `f` is integrable, with integral `I`. -/
def HI {α : Type*} [MeasurableSpace α] (μ : Measure α) (f : α → ℝ) (I : ℝ) : Prop :=
  Integrable f μ ∧ ∫ x, f x ∂μ = I

section
variable {α : Type*} [MeasurableSpace α] {μ : Measure α} {f g : α → ℝ} {I J : ℝ}
lemma HI.zero : HI μ (fun _ => 0) 0 := ⟨integrable_zero _ _ _, by simp⟩
lemma HI.add (h : HI μ f I) (k : HI μ g J) : HI μ (fun x => f x + g x) (I + J) :=
  ⟨h.1.add k.1, by rw [integral_add h.1 k.1, h.2, k.2]⟩
lemma HI.sub (h : HI μ f I) (k : HI μ g J) : HI μ (fun x => f x - g x) (I - J) :=
  ⟨h.1.sub k.1, by rw [integral_sub h.1 k.1, h.2, k.2]⟩
lemma HI.smul (h : HI μ f I) (c : ℝ) : HI μ (fun x => c * f x) (c * I) :=
  ⟨h.1.const_mul c, by rw [integral_const_mul, h.2]⟩
lemma HI.sum {ι : Type*} (t : Finset ι) {f : ι → α → ℝ} {I : ι → ℝ} (h : ∀ i ∈ t, HI μ (f i) (I i)) :
    HI μ (fun x => ∑ i ∈ t, f i x) (∑ i ∈ t, I i) := by
  classical
  induction t using Finset.induction with
  | empty => simpa using HI.zero
  | insert a t ha ih =>
    simpa only [Finset.sum_insert ha] using (h a (by simp)).add (ih fun i hi => h i (by simp [hi]))
lemma HI.ae_le (h : HI μ f I) (k : HI μ g J) (l : ∀ᵐ x ∂μ, f x ≤ g x) : I ≤ J :=
  h.2 ▸ k.2 ▸ integral_mono_ae h.1 k.1 l
lemma HI.le (h : HI μ f I) (k : HI μ g J) (l : ∀ x, f x ≤ g x) : I ≤ J := h.ae_le k (.of_forall l)
lemma HI.eq (h : HI μ f I) (k : HI μ g J) (l : ∀ x, f x = g x) : I = J :=
  (h.le k fun x => (l x).le).antisymm (k.le h fun x => (l x).ge)
lemma HI.cast (h : HI μ f I) (l : ∀ x, f x = g x) (e : I = J) : HI μ g J := by
  rwa [← e, ← funext l]
end

abbrev E := Space × Space

instance haarE : (volume : Measure E).IsAddHaarMeasure := Measure.prod.instIsAddHaarMeasure _ _

def A : ℝ := 1 / (4 * pairMass)
def B : ℝ := A + 1 / (2 * thirdMass)
lemma A_pos : 0 < A := by norm_num [A, pairMass]
lemma B_pos : 0 < B := by norm_num [B, A, pairMass, thirdMass]
lemma k_nonneg : 0 ≤ coulomb := by norm_num [coulomb]

def cy : Fin 3 → ℝ := ![1, 1, 2]
def cz : Fin 3 → ℝ := ![1, -1, 0]
def L (k : Fin 3) : E →L[ℝ] Space := cy k • .fst ℝ _ _ + cz k • .snd ℝ _ _
lemma L_apply (k x) : L k x = cy k • x.1 + cz k • x.2 := rfl
lemma one_le_cy (k) : 1 ≤ cy k := by fin_cases k <;> simp [cy]
/-- The three distances, and half their sum. -/
def r (k : Fin 3) (x : E) : ℝ := ‖L k x‖
def s (x : E) : ℝ := (r 0 x + r 1 x + r 2 x) / 2
def U : Set E := {x | ∀ k, 0 < r k x}
def wt (x : E) : ℝ := 1 + ∑ k, (r k x)⁻¹

@[fun_prop] lemma cont_r (k) : Continuous (r k) := (L k).continuous.norm
@[fun_prop] lemma cont_s : Continuous s := by unfold s; /-> ⊢ Continuous fun x => (r 0 x + r 1 x + r 2 x) / 2 -/ fun_prop
lemma r_nonneg (k x) : 0 ≤ r k x := norm_nonneg _
lemma s_pos {x} (h : x ∈ U) : 0 < s x := by unfold s; /-> ⊢ 0 < (r 0 x + r 1 x + r 2 x) / 2 -/ linarith [h 0, h 1, h 2]
lemma nhdsU {x} (h : x ∈ U) : ∀ᶠ y in 𝓝 x, y ∈ U :=
  eventually_all.2 fun k => (cont_r k).continuousAt.eventually (lt_mem_nhds (h k))
lemma aeU : ∀ᵐ x : E, x ∈ U := by
  refine eventually_all.2 fun k => ?_
  --> k : Fin 3  ⊢ ∀ᵐ (x : E), 0 < r k x
  have := Measure.addHaar_submodule (volume : Measure E) (LinearMap.ker (L k).toLinearMap) (by
    --> ⊢ (↑(L k)).ker ≠ ⊤
    intro h
    --> h : (↑(L k)).ker = ⊤  ⊢ False
    have : L k (EuclideanSpace.single 0 1, 0) = 0 := Submodule.eq_top_iff'.1 h _
    simp [L_apply] at this
    --> this : cy k = 0
    linarith [one_le_cy k])
  --> this : volume ↑(↑(L k)).ker = 0
  filter_upwards [compl_mem_ae_iff.2 this] with x hx using norm_pos_iff.2 hx
lemma r_sq (k x) : r k x ^ 2 = cy k ^ 2 * ‖x.1‖ ^ 2 + 2 * cy k * cz k * ⟪x.1, x.2⟫ + cz k ^ 2 * ‖x.2‖ ^ 2 := by
  simp only [r, L_apply, norm_add_sq_real, norm_smul, mul_pow, Real.norm_eq_abs, sq_abs, real_inner_smul_left, real_inner_smul_right]; /-> ⊢ cy k ^ 2 * ‖x.1‖ ^ 2 + 2 * (cz k * (cy k * ⟪x.1, x.2⟫)) + cz k ^ 2 * ‖x.2‖ ^ 2 = … -/ ring
lemma L_two (x) : L 2 x = L 0 x + L 1 x := by simp [L_apply, cy, cz]; /-> ⊢ 2 • x.1 = x.1 + x.2 + (x.1 + -x.2) -/ module
lemma r_two (x) : r 2 x = 2 * ‖x.1‖ := by simp [r, L_apply, cy, cz, norm_smul]
lemma r_le (k x) : r k x ≤ s x := by
  have a := norm_add_le (L 0 x) (L 1 x)
  --> a : ‖(L 0) x + (L 1) x‖ ≤ ‖(L 0) x‖ + ‖(L 1) x‖
  have b := norm_le_add_norm_add (L 0 x) (L 1 x)
  --> b : ‖(L 0) x‖ ≤ ‖(L 0) x + (L 1) x‖ + ‖(L 1) x‖
  have c := norm_le_add_norm_add' (L 0 x) (L 1 x)
  --> c : ‖(L 1) x‖ ≤ ‖(L 0) x + (L 1) x‖ + ‖(L 0) x‖
  fin_cases k <;> simp [s, r, L_two] <;> linarith
lemma s_nonneg (x) : 0 ≤ s x := (r_nonneg 0 x).trans (r_le 0 x)
lemma norm_le_r (x : E) : ‖x‖ ≤ (r 0 x + r 1 x) / 2 := by
  have a : r 2 x ≤ r 0 x + r 1 x := by simpa only [r, L_two] using norm_add_le _ _
  have b : _ ≤ r 0 x + r 1 x := norm_sub_le (L 0 x) (L 1 x)
  --> b : ‖(L 0) x - (L 1) x‖ ≤ r 0 x + r 1 x
  rw [show L 0 x - L 1 x = (2 : ℝ) • x.2 by simp [L_apply, cy, cz]; module, norm_smul] at b
  --> b : ‖2‖ * ‖x.2‖ ≤ r 0 x + r 1 x
  norm_num [r_two] at a b
  --> a : 2 * ‖x.1‖ ≤ r 0 x + r 1 x;  b : 2 * ‖x.2‖ ≤ r 0 x + r 1 x
  exact max_le (by linarith) (by linarith)
lemma norm_le_s (x : E) : ‖x‖ ≤ s x := by linarith [norm_le_r x, r_le 0 x, r_le 1 x]
lemma inv_le_wt (k x) : 1 + (r k x)⁻¹ ≤ wt x := by
  have := Finset.single_le_sum (f := fun k => (r k x)⁻¹) (fun k _ => inv_nonneg.2 (r_nonneg k x)) (Finset.mem_univ k)
  --> this : (r k x)⁻¹ ≤ ∑ x_1, (r x_1 x)⁻¹
  unfold wt; /-> ⊢ 1 + (r k x)⁻¹ ≤ 1 + ∑ k, (r k x)⁻¹ -/ linarith
lemma one_le_wt (x) : 1 ≤ wt x := by linarith [inv_le_wt 0 x, inv_nonneg.2 (r_nonneg 0 x)]

def D (v : E) (f : E → ℝ) (x : E) : ℝ := fderiv ℝ f x v
/-- `f` has the derivative `d` at `x`, in the direction `v`. -/
def HD (x v : E) (f : E → ℝ) (d : ℝ) : Prop := DifferentiableAt ℝ f x ∧ D v f x = d

section
variable {x v : E} {f g : E → ℝ} {a b : ℝ}
lemma HD.of {f' : E →L[ℝ] ℝ} (h : HasFDerivAt f f' x) (e : f' v = a) : HD x v f a :=
  ⟨h.differentiableAt, by rw [D, h.fderiv, e]⟩
lemma HD.to (h : HD x v f a) (e : a = b) : HD x v f b := e ▸ h
lemma HD.const (c : ℝ) : HD x v (fun _ => c) 0 := .of (hasFDerivAt_const c x) rfl
lemma HD.lin (l : E →L[ℝ] ℝ) : HD x v (fun x => l x) (l v) := .of l.hasFDerivAt rfl
lemma HD.add (h : HD x v f a) (k : HD x v g b) : HD x v (fun x => f x + g x) (a + b) :=
  .of (h.1.hasFDerivAt.add k.1.hasFDerivAt) (by rw [← h.2, ← k.2]; /-> ⊢ (fderiv ℝ f x + fderiv ℝ g x) v = D v f x + D v g x -/ rfl)
lemma HD.sub (h : HD x v f a) (k : HD x v g b) : HD x v (fun x => f x - g x) (a - b) :=
  .of (h.1.hasFDerivAt.sub k.1.hasFDerivAt) (by rw [← h.2, ← k.2]; rfl)
lemma HD.mul (h : HD x v f a) (k : HD x v g b) : HD x v (fun x => f x * g x) (a * g x + f x * b) :=
  .of (h.1.hasFDerivAt.mul k.1.hasFDerivAt) (by rw [← h.2, ← k.2]; simp [D]; ring)
lemma HD.smul (h : HD x v f a) (c : ℝ) : HD x v (fun x => c * f x) (c * a) :=
  ((HD.const c).mul h).to (by ring)
lemma HD.comp {F : ℝ → ℝ} (h : HD x v f a) (k : HasDerivAt F b (f x)) : HD x v (fun x => F (f x)) (b * a) :=
  .of (k.comp_hasFDerivAt x h.1.hasFDerivAt) (by rw [← h.2]; /-> ⊢ (b • fderiv ℝ f x) v = b * D v f x -/ rfl)
lemma HD.div (h : HD x v f a) (k : HD x v g b) (n : g x ≠ 0) :
    HD x v (fun x => f x / g x) ((a - f x / g x * b) * (g x)⁻¹) :=
  (h.mul (k.comp (hasDerivAt_inv n))).to (by ring)
lemma HD.congr (h : HD x v f a) (hx : x ∈ U) (e : ∀ x ∈ U, f x = g x) : HD x v g a :=
  .of (h.1.hasFDerivAt.congr_of_eventuallyEq ((nhdsU hx).mono fun y hy => (e y hy).symm)) h.2
lemma HD.sum {ι : Type*} (t : Finset ι) {f : ι → E → ℝ} {a : ι → ℝ} (h : ∀ i ∈ t, HD x v (f i) (a i)) :
    HD x v (fun x => ∑ i ∈ t, f i x) (∑ i ∈ t, a i) :=
  .of (HasFDerivAt.fun_sum fun i hi => (h i hi).1.hasFDerivAt) (by simp; /-> ⊢ ∑ i ∈ t, (fderiv ℝ (f i) x) v = ∑ i ∈ t, a i -/ exact Finset.sum_congr rfl fun i hi => (h i hi).2)
def dr (k : Fin 3) (v x : E) : ℝ := ⟪L k v, L k x⟫ / r k x
def ds (v x : E) : ℝ := 2⁻¹ * (dr 0 v x + dr 1 v x + dr 2 v x)
lemma hd_inner (k) (u : Space) : HD x v (fun x => ⟪u, L k x⟫) ⟪u, L k v⟫ := .lin ((innerSL ℝ u).comp (L k))
lemma hd_r (hx : x ∈ U) (k) : HD x v (r k) (dr k v x) := by
  have h : HD x v (fun x => r k x ^ 2) (2 * ⟪L k v, L k x⟫) :=
    .of (L k).hasFDerivAt.norm_sq (by simp [real_inner_comm])
  have := h.comp (Real.hasDerivAt_sqrt (pow_pos (hx k) 2).ne')
  --> this : HD x v (fun x => √(r k x ^ 2)) (1 / (2 * √(r k x ^ 2)) * (2 * ⟪(L k) v, (L k) x⟫))
  simp only [Real.sqrt_sq (r_nonneg _ _)] at this
  --> this : HD x v (fun x => r k x) (1 / (2 * r k x) * (2 * ⟪(L k) v, (L k) x⟫))
  exact this.to (by unfold dr; /-> ⊢ 1 / (2 * r k x) * (2 * ⟪(L k) v, (L k) x⟫) = ⟪(L k) v, (L k) x⟫ / r k x -/ ring)
lemma hd_s (hx : x ∈ U) : HD x v s (ds v x) :=
  ((((hd_r hx 0).add (hd_r hx 1)).add (hd_r hx 2)).smul 2⁻¹).congr hx fun x _ => by unfold s; /-> ⊢ 2⁻¹ * (r 0 x + r 1 x + r 2 x) = (r 0 x + r 1 x + r 2 x) / 2 -/ ring
lemma smooth_r (hx : x ∈ U) (k) : ContDiffAt ℝ ∞ (r k) x :=
  (L k).contDiff.contDiffAt.norm ℝ (norm_pos_iff.1 (hx k))
lemma smooth_s (hx : x ∈ U) : ContDiffAt ℝ ∞ s x :=
  (((smooth_r hx 0).add (smooth_r hx 1)).add (smooth_r hx 2)).div_const 2
end

def Test (f : E → ℝ) : Prop := ContDiff ℝ ∞ f ∧ HasCompactSupport f
lemma Test.diff {f} (h : Test f) (v) : Test (D v f) :=
  ⟨(h.1.fderiv_right (m := ∞) (by simp)).clm_apply contDiff_const, h.2.fderiv_apply ℝ v⟩

/-- `Cl b j f`: `f` has singularities of order `j` at the collisions, and decays exponentially if `b`. -/
inductive Cl : Bool → ℕ → (E → ℝ) → Prop
  | const (c : ℝ) : Cl false 0 fun _ => c
  | size : Cl false 0 s
  | unit (k v) : Cl false 0 (dr k v)
  | rat (k) : Cl false 0 fun x => r k x / s x
  | lins (l : E →L[ℝ] ℝ) : Cl false 0 fun x => l x / s x
  | invr (k) : Cl false 1 fun x => (r k x)⁻¹
  | exp {a : ℝ} : 0 < a → Cl true 0 fun x => Real.exp (-a * s x)
  | test {f} : Test f → Cl true 0 f
  | add {b j f g} : Cl b j f → Cl b j g → Cl b j fun x => f x + g x
  | mul {a b i j f g} : Cl a i f → Cl b j g → Cl (a || b) (i + j) fun x => f x * g x
  | up {b j f} : Cl b j f → Cl b (j + 1) f
  | congr {b j f g} : Cl b j f → (∀ x ∈ U, f x = g x) → Cl b j g

section
variable {b : Bool} {j : ℕ} {f g : E → ℝ}
lemma Cl.lmul (h : Cl false 0 f) (k : Cl b j g) : Cl b j fun x => f x * g x := by simpa using h.mul k
lemma Cl.smul (h : Cl b j f) (c : ℝ) : Cl b j fun x => c * f x := (Cl.const c).lmul h
lemma Cl.sub (h : Cl b j f) (k : Cl b j g) : Cl b j fun x => f x - g x :=
  (h.add (k.smul (-1))).congr fun _ _ => by ring
lemma Cl.zero : Cl b j fun _ => 0 := by
  induction j with
  --> ⊢ Cl b 0 fun x => 0
  | zero => cases b; /-> ⊢ Cl false 0 fun x => 0 -/ exacts [.const 0, by simpa using (Cl.exp one_pos).smul 0]
  --> n : ℕ;  ih : Cl b n fun x => 0  ⊢ Cl b (n + 1) fun x => 0
  | succ n ih => exact ih.up
lemma Cl.sum {ι : Type*} (t : Finset ι) {f : ι → E → ℝ} (h : ∀ i ∈ t, Cl b j (f i)) :
    Cl b j fun x => ∑ i ∈ t, f i x := by
  rw [← Finset.sum_fn]; /-> ⊢ Cl b j (∑ c ∈ t, f c) -/ exact Finset.sum_induction _ _ (fun _ _ => Cl.add) Cl.zero h
lemma Cl.pow (h : Cl false 0 f) (n : ℕ) : Cl false 0 fun x => f x ^ n := by
  induction n with
  --> ⊢ Cl false 0 fun x => f x ^ 0
  | zero => exact .const 1
  --> ih : Cl false 0 fun x => f x ^ n  ⊢ Cl false 0 fun x => f x ^ (n + 1)
  | succ n ih => exact ih.lmul h
lemma Cl.invs : Cl false 1 fun x => (s x)⁻¹ :=
  ((Cl.rat 0).lmul (.invr 0)).congr fun x hx => by have := hx 0; /-> this : 0 < r 0 x  ⊢ r 0 x / s x * (r 0 x)⁻¹ = (s x)⁻¹ -/ field_simp
lemma Cl.lin (l : E →L[ℝ] ℝ) : Cl false 0 fun x => l x :=
  ((Cl.lins l).lmul .size).congr fun x hx => by have := s_pos hx; /-> this : 0 < s x  ⊢ l x / s x * s x = l x -/ field_simp
lemma Cl.dsize (v) : Cl false 0 (ds v) := (((Cl.unit 0 v).add (.unit 1 v)).add (.unit 2 v)).smul _

lemma Cl.smooth (h : Cl b j f) {x} (hx : x ∈ U) : ContDiffAt ℝ ∞ f x := by
  induction h with
  --> c : ℝ  ⊢ ContDiffAt ℝ ∞ (fun x => c) x
  | const c => exact contDiffAt_const
  --> ⊢ ContDiffAt ℝ ∞ s x
  | size => exact smooth_s hx
  --> k : Fin 3;  v : E  ⊢ ContDiffAt ℝ ∞ (dr k v) x
  | unit k v => exact (contDiffAt_const.inner ℝ (L k).contDiff.contDiffAt).div (smooth_r hx k) (hx k).ne'
  --> k : Fin 3  ⊢ ContDiffAt ℝ ∞ (fun x => r k x / s x) x
  | rat k => exact (smooth_r hx k).div (smooth_s hx) (s_pos hx).ne'
  --> l : E →L[ℝ] ℝ  ⊢ ContDiffAt ℝ ∞ (fun x => l x / s x) x
  | lins l => exact l.contDiff.contDiffAt.div (smooth_s hx) (s_pos hx).ne'
  --> k : Fin 3  ⊢ ContDiffAt ℝ ∞ (fun x => (r k x)⁻¹) x
  | invr k => exact (smooth_r hx k).inv (hx k).ne'
  --> a✝¹ : ℝ;  a✝ : 0 < a✝¹  ⊢ ContDiffAt ℝ ∞ (fun x => Real.exp (-a✝¹ * s x)) x
  | exp _ => exact (contDiffAt_const.mul (smooth_s hx)).exp
  --> h : Test f✝  ⊢ ContDiffAt ℝ ∞ f✝ x
  | test h => exact h.1.contDiffAt
  --> a✝¹ : Cl b✝ j✝ f✝;  a✝ : Cl b✝ j✝ g✝;  a : ContDiffAt ℝ ∞ f✝ x;  b : ContDiffAt ℝ ∞ g✝ x
  --> ⊢ ContDiffAt ℝ ∞ (fun x => f✝ x + g✝ x) x
  | add _ _ a b => exact a.add b
  --> a✝¹ : Cl a✝² i✝ f✝;  a✝ : Cl b✝ j✝ g✝;  a : ContDiffAt ℝ ∞ f✝ x;  b : ContDiffAt ℝ ∞ g✝ x
  --> ⊢ ContDiffAt ℝ ∞ (fun x => f✝ x * g✝ x) x
  | mul _ _ a b => exact a.mul b
  --> a✝ : Cl b✝ j✝ f✝;  a : ContDiffAt ℝ ∞ f✝ x  ⊢ ContDiffAt ℝ ∞ f✝ x
  | up _ a => exact a
  --> a✝ : Cl b✝ j✝ f✝;  e : ∀ x ∈ U, f✝ x = g✝ x;  a : ContDiffAt ℝ ∞ f✝ x  ⊢ ContDiffAt ℝ ∞ g✝ x
  | congr _ e a => exact a.congr_of_eventuallyEq ((nhdsU hx).mono fun y hy => (e y hy).symm)

lemma Cl.hd (h : Cl b j f) {x} (hx : x ∈ U) (v) : HD x v f (D v f x) :=
  ⟨(h.smooth hx).differentiableAt (by simp), rfl⟩

lemma Cl.diff (h : Cl b j f) (v) : Cl b (j + 1) (D v f) := by
  have key {b j f g} (h : ∀ x ∈ U, HD x v f (g x)) (k : Cl b j g) : Cl b j (D v f) :=
    k.congr fun x hx => (h x hx).2.symm
  induction h with
  --> c : ℝ  ⊢ Cl false (0 + 1) (D v fun x => c)
  | const c => exact key (fun x _ => .const c) .zero
  --> ⊢ Cl false (0 + 1) (D v s)
  | size => exact key (fun x hx => hd_s hx) (Cl.dsize v).up
  | unit k u =>
    --> k : Fin 3;  u : E  ⊢ Cl false (0 + 1) (D v (dr k u))
    exact key (fun x hx => (hd_inner k _).div (hd_r hx k) (hx k).ne')
      (((Cl.const _).sub ((Cl.unit k u).lmul (.unit k v))).lmul (.invr k))
  | rat k =>
    --> k : Fin 3  ⊢ Cl false (0 + 1) (D v fun x => r k x / s x)
    exact key (fun x hx => (hd_r hx k).div (hd_s hx) (s_pos hx).ne')
      (((Cl.unit k v).sub ((Cl.rat k).lmul (.dsize v))).lmul .invs)
  | lins l =>
    --> l : E →L[ℝ] ℝ  ⊢ Cl false (0 + 1) (D v fun x => l x / s x)
    exact key (fun x hx => (HD.lin l).div (hd_s hx) (s_pos hx).ne')
      (((Cl.const _).sub ((Cl.lins l).lmul (.dsize v))).lmul .invs)
  | invr k =>
    --> k : Fin 3  ⊢ Cl false (1 + 1) (D v fun x => (r k x)⁻¹)
    exact key (fun x hx => ((hd_r hx k).comp (hasDerivAt_inv (hx k).ne')).to (by ring))
      (((Cl.unit k v).smul (-1)).lmul ((Cl.invr k).mul (.invr k)))
  | @exp a h =>
    --> a : ℝ;  h : 0 < a  ⊢ Cl true (0 + 1) (D v fun x => Real.exp (-a * s x))
    exact key (fun x hx => ((hd_s hx).smul (-a)).comp (Real.hasDerivAt_exp _)) ((Cl.exp h).mul ((Cl.dsize v).smul _)).up
  --> h : Test f✝  ⊢ Cl true (0 + 1) (D v f✝)
  | test h => exact (Cl.test (h.diff v)).up
  --> h : Cl b✝ j✝ f✝;  k : Cl b✝ j✝ g✝;  a : Cl b✝ (j✝ + 1) (D v f✝);  b : Cl b✝ (j✝ + 1) (D v g✝)
  --> ⊢ Cl b✝ (j✝ + 1) (D v fun x => f✝ x + g✝ x)
  | add h k a b => exact key (fun x hx => (h.hd hx v).add (k.hd hx v)) (a.add b)
  | mul h k a b =>
    --> h : Cl a✝ i✝ f✝;  k : Cl b✝ j✝ g✝;  a : Cl a✝ (i✝ + 1) (D v f✝);  b : Cl b✝ (j✝ + 1) (D v g✝)
    --> ⊢ Cl (a✝ || b✝) (i✝ + j✝ + 1) (D v fun x => f✝ x * g✝ x)
    exact key (fun x hx => (h.hd hx v).mul (k.hd hx v)) (.add (by rw [add_right_comm]; exact a.mul k) (h.mul b))
  --> a✝ : Cl b✝ j✝ f✝;  a : Cl b✝ (j✝ + 1) (D v f✝)  ⊢ Cl b✝ (j✝ + 1 + 1) (D v f✝)
  | up _ a => exact a.up
  --> h : Cl b✝ j✝ f✝;  e : ∀ x ∈ U, f✝ x = g✝ x;  a : Cl b✝ (j✝ + 1) (D v f✝)  ⊢ Cl b✝ (j✝ + 1) (D v g✝)
  | congr h e a => exact key (fun x hx => (h.hd hx v).congr hx e) a

lemma Cl.bound (h : Cl b j f) : ∃ c ≤ (0 : ℝ), (b → c < 0) ∧
    ∀ a, c < a → f =O[𝓟 U] fun x => wt x ^ j * Real.exp (a * s x) := by
  have w0 x : 0 ≤ wt x := zero_le_one.trans (one_le_wt x)
  have big {f : E → ℝ} {j : ℕ} {a} (C) (h : ∀ x ∈ U, |f x| ≤ C * (wt x ^ j * Real.exp (a * s x))) :
      f =O[𝓟 U] fun x => wt x ^ j * Real.exp (a * s x) :=
    Asymptotics.isBigO_principal.2 ⟨C, fun x hx => by simpa [abs_of_nonneg (w0 x)] using h x hx⟩
  have bdd {f : E → ℝ} {j : ℕ} (C) (h : ∀ x ∈ U, |f x| ≤ C * wt x ^ j) : ∃ c ≤ (0 : ℝ), (false → c < 0) ∧
      ∀ a, c < a → f =O[𝓟 U] fun x => wt x ^ j * Real.exp (a * s x) :=
    ⟨0, le_rfl, by simp, fun a ha => big C fun x hx => by
      --> h✝ : Cl b j✝ f✝;  C : ℝ;  h : ∀ x ∈ U, |f x| ≤ C * wt x ^ j;  a : ℝ;  ha : 0 < a;  x : E;  hx : x ∈ U
      --> ⊢ |f x| ≤ C * (wt x ^ j * Real.exp (a * s x))
      nlinarith [h x hx, abs_nonneg (f x), Real.one_le_exp (mul_nonneg ha.le (s_nonneg x))]⟩
  have quo {p q C : ℝ} {x} (hq : 0 < q) (h : |p| ≤ C * q) : |p / q| ≤ C * wt x ^ 0 := by
    rwa [pow_zero, mul_one, abs_div, abs_of_pos hq, div_le_iff₀ hq]
  induction h with
  --> c : ℝ
  --> ⊢ ∃ c_1 ≤ 0, (false = true → c_1 < 0) ∧ ∀ (a : ℝ), c_1 < a → (fun x => c) =O[𝓟 U] fun x => wt x ^ 0 * Real.exp (a * s x)
  | const c => exact bdd |c| (by simp)
  | size =>
    --> ⊢ ∃ c ≤ 0, (false = true → c < 0) ∧ ∀ (a : ℝ), c < a → s =O[𝓟 U] fun x => wt x ^ 0 * Real.exp (a * s x)
    refine ⟨0, le_rfl, by simp, fun a ha => big a⁻¹ fun x hx => ?_⟩
    --> a : ℝ;  ha : 0 < a;  x : E;  hx : x ∈ U  ⊢ |s x| ≤ a⁻¹ * (wt x ^ 0 * Real.exp (a * s x))
    rw [abs_of_pos (s_pos hx), le_inv_mul_iff₀ ha]; /-> ⊢ a * s x ≤ wt x ^ 0 * Real.exp (a * s x) -/ linarith [Real.add_one_le_exp (a * s x)]
  --> k : Fin 3;  v : E
  --> ⊢ ∃ c ≤ 0, (false = true → c < 0) ∧ ∀ (a : ℝ), c < a → dr k v =O[𝓟 U] fun x => wt x ^ 0 * Real.exp (a * s x)
  | unit k v => exact bdd _ fun x hx => quo (hx k) (abs_real_inner_le_norm _ _)
  --> k : Fin 3
  --> ⊢ ∃ c ≤ 0, (false = true → c < 0) ∧ ∀ (a : ℝ), c < a → (fun x => r k x / s x) =O[𝓟 U] fun x => wt x ^ 0 * Real.exp (a * s x)
  | rat k => exact bdd 1 fun x hx => quo (s_pos hx) (by simpa [abs_of_pos (hx k)] using r_le k x)
  --> l : E →L[ℝ] ℝ
  --> ⊢ ∃ c ≤ 0, (false = true → c < 0) ∧ ∀ (a : ℝ), c < a → (fun x => l x / s x) =O[𝓟 U] fun x => wt x ^ 0 * Real.exp (a * s x)
  | lins l => exact bdd _ fun x hx => quo (s_pos hx) (l.le_opNorm_of_le (norm_le_s x))
  --> k : Fin 3
  --> ⊢ ∃ c ≤ 0, (false = true → c < 0) ∧ ∀ (a : ℝ), c < a → (fun x => (r k x)⁻¹) =O[𝓟 U] fun x => wt x ^ 1 * Real.exp (a * s x)
  | invr k => exact bdd 1 fun x hx => by rw [abs_of_pos (inv_pos.2 (hx k))]; /-> x : E;  hx : x ∈ U  ⊢ (r k x)⁻¹ ≤ 1 * wt x ^ 1 -/ linarith [inv_le_wt k x]
  | @exp c h =>
    --> c : ℝ;  h : 0 < c
    --> ⊢ ∃ c_1 ≤ 0, (true = true → c_1 < 0) ∧ ∀ (a : ℝ), c_1 < a → (fun x => Real.exp (-c * s x)) =O[𝓟 U] fun x => wt x ^ 0 * Real.exp (a * s x)
    exact ⟨-c, by linarith, fun _ => by linarith, fun a ha => big 1 fun x hx => by simp; /-> a : ℝ;  ha : -c < a;  x : E;  hx : x ∈ U  ⊢ -(c * s x) ≤ a * s x -/ nlinarith [s_pos hx]⟩
  | @test f h =>
    --> h : Test f
    --> ⊢ ∃ c ≤ 0, (true = true → c < 0) ∧ ∀ (a : ℝ), c < a → f =O[𝓟 U] fun x => wt x ^ 0 * Real.exp (a * s x)
    refine ⟨-1, by simp, by simp, fun a _ => ?_⟩
    --> a : ℝ;  x✝ : -1 < a
    obtain ⟨C, hC⟩ := (h.2.mul_right (f' := fun x => Real.exp (-(a * s x)))).exists_bound_of_continuous
      (h.1.continuous.mul (by fun_prop))
    --> C : ℝ;  hC : ∀ (x : E), ‖(f * fun x => Real.exp (-(a * s x))) x‖ ≤ C
    exact big C fun x _ => by simpa [Real.exp_neg, mul_inv_le_iff₀ (Real.exp_pos _)] using hC x
  | add _ _ p q =>
    --> a✝¹ : Cl b✝ j✝ f✝;  a✝ : Cl b✝ j✝ g✝
    --> p : ∃ c ≤ 0, (b✝ = true → c < 0) ∧ ∀ (a : ℝ), c < a → f✝ =O[𝓟 U] fun x => wt x ^ j✝ * Real.exp (a * s x)
    --> q : ∃ c ≤ 0, (b✝ = true → c < 0) ∧ ∀ (a : ℝ), c < a → g✝ =O[𝓟 U] fun x => wt x ^ j✝ * Real.exp (a * s x)
    --> ⊢ ∃ c ≤ 0, (b✝ = true → c < 0) ∧ ∀ (a : ℝ), c < a → (fun x => f✝ x + g✝ x) =O[𝓟 U] fun x => wt x ^ j✝ * Real.exp (a * s x)
    obtain ⟨c, c0, c1, p⟩ := p; obtain ⟨d, d0, d1, q⟩ := q
    --> c : ℝ;  c0 : c ≤ 0;  c1 : b✝ = true → c < 0
    --> p : ∀ (a : ℝ), c < a → f✝ =O[𝓟 U] fun x => wt x ^ j✝ * Real.exp (a * s x);  d : ℝ;  d0 : d ≤ 0
    --> d1 : b✝ = true → d < 0;  q : ∀ (a : ℝ), d < a → g✝ =O[𝓟 U] fun x => wt x ^ j✝ * Real.exp (a * s x)
    exact ⟨max c d, max_le c0 d0, fun h => max_lt (c1 h) (d1 h), fun a ha => (p a (max_lt_iff.1 ha).1).add (q a (max_lt_iff.1 ha).2)⟩
  | mul _ _ p q =>
    --> a✝¹ : Cl a✝² i✝ f✝;  a✝ : Cl b✝ j✝ g✝
    --> p : ∃ c ≤ 0, (a✝² = true → c < 0) ∧ ∀ (a : ℝ), c < a → f✝ =O[𝓟 U] fun x => wt x ^ i✝ * Real.exp (a * s x)
    --> q : ∃ c ≤ 0, (b✝ = true → c < 0) ∧ ∀ (a : ℝ), c < a → g✝ =O[𝓟 U] fun x => wt x ^ j✝ * Real.exp (a * s x)
    --> ⊢ ∃ c ≤ 0, ((a✝² || b✝) = true → c < 0) ∧ ∀ (a : ℝ), c < a → (fun x => f✝ x * g✝ x) =O[𝓟 U] fun x => wt x ^ (i✝ + j✝) * Real.exp (a * s x)
    obtain ⟨c, c0, c1, p⟩ := p; obtain ⟨d, d0, d1, q⟩ := q
    --> c : ℝ;  c0 : c ≤ 0;  c1 : a✝² = true → c < 0
    --> p : ∀ (a : ℝ), c < a → f✝ =O[𝓟 U] fun x => wt x ^ i✝ * Real.exp (a * s x);  d : ℝ;  d0 : d ≤ 0
    --> d1 : b✝ = true → d < 0;  q : ∀ (a : ℝ), d < a → g✝ =O[𝓟 U] fun x => wt x ^ j✝ * Real.exp (a * s x)
    refine ⟨c + d, by linarith, fun h => ?_, fun a ha => ?_⟩
    --> h : (a✝² || b✝) = true  ⊢ c + d < 0
    · rcases Bool.or_eq_true_iff.1 h with h | h; linarith [c1 h]; /-> h : b✝ = true -/ linarith [d1 h]
    --> a : ℝ;  ha : c + d < a
    refine ((p ((a + c - d) / 2) (by linarith)).mul (q ((a - c + d) / 2) (by linarith))).congr_right fun x => ?_
    --> x : E
    --> ⊢ wt x ^ i✝ * Real.exp ((a + c - d) / 2 * s x) * (wt x ^ j✝ * Real.exp ((a - c + d) / 2 * s x)) = …
    rw [mul_mul_mul_comm, ← Real.exp_add]; /-> ⊢ wt x ^ i✝ * wt x ^ j✝ * Real.exp ((a + c - d) / 2 * s x + (a - c + d) / 2 * s x) = … -/ ring_nf
  | up _ p =>
    --> a✝ : Cl b✝ j✝ f✝
    --> p : ∃ c ≤ 0, (b✝ = true → c < 0) ∧ ∀ (a : ℝ), c < a → f✝ =O[𝓟 U] fun x => wt x ^ j✝ * Real.exp (a * s x)
    --> ⊢ ∃ c ≤ 0, (b✝ = true → c < 0) ∧ ∀ (a : ℝ), c < a → f✝ =O[𝓟 U] fun x => wt x ^ (j✝ + 1) * Real.exp (a * s x)
    obtain ⟨c, c0, c1, p⟩ := p
    --> c : ℝ;  c0 : c ≤ 0;  c1 : b✝ = true → c < 0
    --> p : ∀ (a : ℝ), c < a → f✝ =O[𝓟 U] fun x => wt x ^ j✝ * Real.exp (a * s x)
    refine ⟨c, c0, c1, fun a ha => (p a ha).trans (big 1 fun x _ => ?_)⟩
    --> a : ℝ;  ha : c < a;  x : E;  x✝ : x ∈ U
    --> ⊢ |wt x ^ j✝ * Real.exp (a * s x)| ≤ 1 * (wt x ^ (j✝ + 1) * Real.exp (a * s x))
    have := w0 x
    --> this : 0 ≤ wt x
    rw [abs_of_nonneg (by positivity), one_mul]; gcongr; /-> ⊢ 1 ≤ wt x -/ exacts [one_le_wt x, by omega]
  | congr _ e p =>
    --> a✝ : Cl b✝ j✝ f✝;  e : ∀ x ∈ U, f✝ x = g✝ x
    --> p : ∃ c ≤ 0, (b✝ = true → c < 0) ∧ ∀ (a : ℝ), c < a → f✝ =O[𝓟 U] fun x => wt x ^ j✝ * Real.exp (a * s x)
    --> ⊢ ∃ c ≤ 0, (b✝ = true → c < 0) ∧ ∀ (a : ℝ), c < a → g✝ =O[𝓟 U] fun x => wt x ^ j✝ * Real.exp (a * s x)
    obtain ⟨c, c0, c1, p⟩ := p
    --> c : ℝ;  c0 : c ≤ 0;  c1 : b✝ = true → c < 0
    --> p : ∀ (a : ℝ), c < a → f✝ =O[𝓟 U] fun x => wt x ^ j✝ * Real.exp (a * s x)
    exact ⟨c, c0, c1, fun a ha => (p a ha).congr' (eventually_principal.2 e) .rfl⟩
end

lemma haar_map {X : Type*} [NormedAddCommGroup X] [NormedSpace ℝ X] [FiniteDimensional ℝ X] [MeasurableSpace X]
    [BorelSpace X] (μ : Measure X) [μ.IsAddHaarMeasure] (e : E ≃L[ℝ] X) : ∃ c : ℝ, 0 < c ∧ ∀ f : X → ℝ,
      ∫ x, f (e x) = c * ∫ x, f x ∂μ ∧ (Integrable f μ → Integrable fun x => f (e x)) := by
  have h := Measure.isAddLeftInvariant_eq_smul (volume.map e) μ
  --> h : Measure.map (⇑e) volume = (Measure.map (⇑e) volume).addHaarScalarFactor μ • μ
  have p := Measure.addHaarScalarFactor_pos_of_isAddHaarMeasure (volume.map e) μ
  --> p : 0 < (Measure.map (⇑e) volume).addHaarScalarFactor μ
  generalize Measure.addHaarScalarFactor (volume.map e) μ = c at h p
  --> c : NNReal;  h : Measure.map (⇑e) volume = c • μ;  p : 0 < c
  have m : MeasurableEmbedding e := e.toHomeomorph.measurableEmbedding
  refine ⟨c, p, fun f => ⟨?_, fun i => m.integrable_map_iff.1 ?_⟩⟩
  --> f : X → ℝ  ⊢ ∫ (x : E), f (e x) = ↑c * ∫ (x : X), f x ∂μ
  · rw [← m.integral_map, h, integral_smul_nnreal_measure]; /-> ⊢ c • ∫ (x : X), f x ∂μ = ↑c * ∫ (x : X), f x ∂μ -/ rfl
  --> f : X → ℝ;  i : Integrable f μ  ⊢ Integrable f (Measure.map (⇑e) volume)
  · rw [h]; /-> ⊢ Integrable f (c • μ) -/ exact i.smul_measure_nnreal

lemma int_exp {c : ℝ} (hc : 0 < c) (k) : Integrable fun x => (1 + (r k x)⁻¹ ^ 2) * Real.exp (-(2 * c) * s x) := by
  have i0 : Integrable fun y : Space => Real.exp (-c * ‖y‖) := by
    rw [integrable_fun_norm_addHaar volume (f := fun t => Real.exp (-c * t))]
    --> ⊢ IntegrableOn (fun y => y ^ (Module.finrank ℝ Space - 1) • Real.exp (-c * y)) (Set.Ioi 0) volume
    simpa using integrableOn_rpow_mul_exp_neg_mul_rpow (s := 2) (p := 1) (by norm_num) (by norm_num) hc
  have i2 : Integrable fun y : Space => ‖y‖⁻¹ ^ 2 * Real.exp (-c * ‖y‖) := by
    rw [integrable_fun_norm_addHaar volume (f := fun t => t⁻¹ ^ 2 * Real.exp (-c * t))]
    --> ⊢ IntegrableOn (fun y => y ^ (Module.finrank ℝ Space - 1) • (y⁻¹ ^ 2 * Real.exp (-c * y))) (Set.Ioi 0) volume
    exact (exp_neg_integrableOn_Ioi 0 hc).congr_fun (fun t (ht : 0 < t) => by simp; field_simp) measurableSet_Ioi
  have inj : Function.Injective ((L k).prod (.snd ℝ _ _)).toLinearMap := by
    rintro ⟨a, b⟩ ⟨a', b'⟩ h
    --> a b a' b' : Space
    --> h : ↑((L k).prod (ContinuousLinearMap.snd ℝ Space Space)) (a, b) = ↑((L k).prod (ContinuousLinearMap.snd ℝ Space Space)) (a', b')
    --> ⊢ (a, b) = (a', b')
    obtain ⟨h, rfl⟩ : L k (a, b) = L k (a', b') ∧ b = b' := Prod.mk.inj h
    --> ⊢ (a, b) = (a', b)
    simpa [L_apply, (zero_lt_one.trans_le (one_le_cy k)).ne'] using h
  --> inj : Function.Injective ⇑↑((L k).prod (ContinuousLinearMap.snd ℝ Space Space))
  obtain ⟨_, _, h⟩ := haar_map volume (LinearEquiv.ofInjectiveEndo _ inj).toContinuousLinearEquiv
  --> left✝ : 0 < w✝
  --> h : ∀ (f : E → ℝ), ∫ (x : E), f ((LinearEquiv.ofInjectiveEndo (↑((L k).prod (ContinuousLinearMap.snd ℝ Space Space))) inj).toContinuousLinearEquiv x) = w✝ * ∫ (x : E), f x ∧ (Integrable f volume → Integrable (fun x => f ((LinearEquiv.ofInjectiveEndo (↑((L k).prod (ContinuousLinearMap.snd ℝ Space Space))) inj).toContinuousLinearEquiv x)) volume)
  refine ((h _).2 ((i0.add i2).mul_prod i0)).mono' (Measurable.aestronglyMeasurable (by fun_prop)) (.of_forall fun x => ?_)
  --> x : E
  --> ⊢ ‖…‖ ≤ ((fun y => Real.exp (-c * ‖y‖)) + fun y => ‖y‖⁻¹ ^ 2 * Real.exp (-c * ‖y‖)) ((LinearEquiv.ofInjectiveEndo (↑((L k).prod (ContinuousLinearMap.snd ℝ Space Space))) inj).toContinuousLinearEquiv x).1 * Real.exp (-c * ‖((LinearEquiv.ofInjectiveEndo (↑((L k).prod (ContinuousLinearMap.snd ℝ Space Space))) inj).toContinuousLinearEquiv x).2‖)
  show _ ≤ (Real.exp (-c * r k x) + (r k x)⁻¹ ^ 2 * Real.exp (-c * r k x)) * Real.exp (-c * ‖x.2‖)
  --> ⊢ … ≤ (Real.exp (-c * r k x) + (r k x)⁻¹ ^ 2 * Real.exp (-c * r k x)) * Real.exp (-c * ‖x.2‖)
  rw [Real.norm_of_nonneg (by positivity), ← one_add_mul, mul_assoc, ← Real.exp_add]
  --> ⊢ (1 + (r k x)⁻¹ ^ 2) * Real.exp (-(2 * c) * s x) ≤ (1 + (r k x)⁻¹ ^ 2) * Real.exp (-c * r k x + -c * ‖x.2‖)
  gcongr
  --> ⊢ -(2 * c) * s x ≤ -c * r k x + -c * ‖x.2‖
  nlinarith [r_le k x, norm_le_s x, norm_snd_le x]

lemma Cl.int {f} (h : Cl true 2 f) : HI volume f (∫ x, f x) := by
  obtain ⟨c, -, c1, p⟩ := h.bound
  --> c : ℝ;  c1 : true = true → c < 0
  --> p : ∀ (a : ℝ), c < a → f =O[𝓟 U] fun x => wt x ^ 2 * Real.exp (a * s x)
  have c1 := c1 rfl
  --> c1 : c < 0
  obtain ⟨C, C0, hC⟩ := (p (-(2 * (-c / 4))) (by linarith)).exists_pos
  --> C : ℝ;  C0 : C > 0
  --> hC : Asymptotics.IsBigOWith C (𝓟 U) f fun x => wt x ^ 2 * Real.exp (-(2 * (-c / 4)) * s x)
  have m : AEStronglyMeasurable f volume := by
    rw [← Measure.restrict_eq_self_of_ae_mem aeU]
    --> ⊢ AEStronglyMeasurable f (volume.restrict U)
    exact ContinuousOn.aestronglyMeasurable (fun x hx => (h.smooth hx).continuousAt.continuousWithinAt)
      (isOpen_iff_mem_nhds.2 fun _ => nhdsU).measurableSet
  have i := int_exp (c := -c / 4) (by linarith)
  --> i : ∀ (k : Fin 3), Integrable (fun x => (1 + (r k x)⁻¹ ^ 2) * Real.exp (-(2 * (-c / 4)) * s x)) volume
  refine ⟨((((i 0).add (i 1)).add (i 2)).const_mul (C * 4)).mono' m (aeU.mono fun x hx => ?_), rfl⟩
  --> x : E;  hx : x ∈ U
  --> ⊢ ‖f x‖ ≤ C * 4 * (((fun x => (1 + (r 0 x)⁻¹ ^ 2) * Real.exp (-(2 * (-c / 4)) * s x)) + fun x => (1 + (r 1 x)⁻¹ ^ 2) * Real.exp (-(2 * (-c / 4)) * s x)) + fun x => (1 + (r 2 x)⁻¹ ^ 2) * Real.exp (-(2 * (-c / 4)) * s x)) x
  refine (Asymptotics.isBigOWith_principal.1 hC x hx).trans ?_
  --> ⊢ C * ‖wt x ^ 2 * Real.exp (-(2 * (-c / 4)) * s x)‖ ≤ …
  rw [Real.norm_of_nonneg (by positivity)]
  --> ⊢ C * (wt x ^ 2 * Real.exp (-(2 * (-c / 4)) * s x)) ≤ …
  simp only [Pi.add_apply, ← add_mul]
  --> ⊢ … ≤ C * 4 * ((1 + (r 0 x)⁻¹ ^ 2 + (1 + (r 1 x)⁻¹ ^ 2) + (1 + (r 2 x)⁻¹ ^ 2)) * Real.exp (-(2 * (-c / 4)) * s x))
  rw [mul_assoc C, ← mul_assoc 4]; gcongr
  --> ⊢ wt x ^ 2 ≤ 4 * (1 + (r 0 x)⁻¹ ^ 2 + (1 + (r 1 x)⁻¹ ^ 2) + (1 + (r 2 x)⁻¹ ^ 2))
  simp only [wt, Fin.sum_univ_three]
  --> ⊢ (1 + ((r 0 x)⁻¹ + (r 1 x)⁻¹ + (r 2 x)⁻¹)) ^ 2 ≤ …
  generalize (r 0 x)⁻¹ = p, (r 1 x)⁻¹ = q, (r 2 x)⁻¹ = t
  --> p q t : ℝ  ⊢ (1 + (p + q + t)) ^ 2 ≤ 4 * (1 + p ^ 2 + (1 + q ^ 2) + (1 + t ^ 2))
  nlinarith [sq_nonneg (p - q), sq_nonneg (p - t), sq_nonneg (q - t), sq_nonneg (p - 1), sq_nonneg (q - 1), sq_nonneg (t - 1)]

section
variable {f g : E → ℝ} {I J : ℝ}
lemma HI.leU (h : HI volume f I) (k : HI volume g J) (l : ∀ x ∈ U, f x ≤ g x) : I ≤ J := h.ae_le k (aeU.mono l)
lemma HI.castU (h : HI volume f I) (l : ∀ x ∈ U, f x = g x) (e : I = J) : HI volume g J :=
  ⟨h.1.congr (aeU.mono l), by rw [← integral_congr_ae (aeU.mono l), h.2, e]⟩
lemma HI.eqU (h : HI volume f I) (k : HI volume g J) (l : ∀ x ∈ U, f x = g x) : I = J :=
  (h.castU l rfl).2.symm.trans k.2
end

/-! ## Cutoffs, and integration by parts -/

def tau0 (x : E) : ℝ := r 0 x * r 1 x * r 2 x * Real.exp (-1 * s x)
def step (t : ℝ) : ℝ := Real.smoothTransition (t - 1)
def cut (n : ℕ) (x : E) : ℝ := step (n * tau0 x)
lemma step_smooth : ContDiff ℝ ∞ step := Real.smoothTransition.contDiff.comp (by fun_prop)
lemma step_zero {t} (h : t ≤ 1) : step t = 0 := Real.smoothTransition.zero_of_nonpos (by linarith)
lemma step_one {t} (h : 2 ≤ t) : step t = 1 := Real.smoothTransition.one_of_one_le (by linarith)
lemma abs_cut (n x) : |cut n x| ≤ 1 := by
  rw [cut, step, abs_of_nonneg (Real.smoothTransition.nonneg _)]; /-> ⊢ (↑n * tau0 x - 1).smoothTransition ≤ 1 -/ exact Real.smoothTransition.le_one _
lemma cont_tau (n : ℝ) : Continuous fun x => n * tau0 x := by unfold tau0; /-> ⊢ Continuous fun x => n * (r 0 x * r 1 x * r 2 x * Real.exp (-1 * s x)) -/ fun_prop

lemma Cl.cut_test {b j f} (h : Cl b j f) (n) : Test fun x => cut n x * f x := by
  constructor
  --> ⊢ ContDiff ℝ ∞ fun x => cut n x * f x
  · refine contDiff_iff_contDiffAt.2 fun x => ?_
    --> x : E  ⊢ ContDiffAt ℝ ∞ (fun x => cut n x * f x) x
    by_cases hx : x ∈ U
    --> hx : x ∈ U
    · exact (step_smooth.contDiffAt.comp x (contDiffAt_const.mul ((((smooth_r hx 0).mul (smooth_r hx 1)).mul
        (smooth_r hx 2)).mul ((Cl.exp one_pos).smooth hx)))).mul (h.smooth hx)
    --> hx : x ∉ U
    · obtain ⟨k, hk⟩ := not_forall.1 hx
      --> k : Fin 3;  hk : ¬0 < r k x
      have z := (not_lt.1 hk).antisymm (r_nonneg k x)
      --> z : r k x = 0
      have : n * tau0 x < 1 := by fin_cases k <;> simp at z <;> simp [tau0, z]
      exact (contDiffAt_const (c := (0 : ℝ))).congr_of_eventuallyEq
        (((cont_tau n).continuousAt.eventually (ge_mem_nhds this)).mono fun y hy => by simp [cut, step_zero hy])
  --> ⊢ HasCompactSupport fun x => cut n x * f x
  · obtain ⟨R, hR⟩ := eventually_atTop.1 (((Real.tendsto_pow_mul_exp_neg_atTop_nhds_zero 3).const_mul (n : ℝ)).eventually
      (ge_mem_nhds (show (n : ℝ) * 0 < 1 by simp)))
    --> R : ℝ;  hR : ∀ (b : ℝ), R ≤ b → ↑n * (b ^ 3 * Real.exp (-b)) ≤ 1
    refine HasCompactSupport.intro (isCompact_closedBall 0 R) fun x hx => ?_
    --> x : E;  hx : x ∉ Metric.closedBall 0 R  ⊢ cut n x * f x = 0
    rw [mem_closedBall_zero_iff] at hx
    --> hx : ¬‖x‖ ≤ R
    rw [cut, step_zero, zero_mul]
    --> ⊢ ↑n * tau0 x ≤ 1
    refine le_trans ?_ (hR (s x) (by linarith [norm_le_s x]))
    --> ⊢ ↑n * tau0 x ≤ ↑n * (s x ^ 3 * Real.exp (-s x))
    rw [tau0, pow_three', neg_one_mul]
    --> ⊢ ↑n * (r 0 x * r 1 x * r 2 x * Real.exp (-s x)) ≤ ↑n * (s x * s x * s x * Real.exp (-s x))
    have := s_nonneg x
    --> this : 0 ≤ s x
    gcongr <;> first | apply r_le | apply r_nonneg

lemma cut_ev {x} (hx : x ∈ U) (f : E → ℝ) :
    ∀ᶠ n in atTop, cut n x * f x = f x ∧ ∀ v, D v (fun x => cut n x * f x) x = D v f x := by
  have : 0 < tau0 x := by have := hx 0; have := hx 1; have := hx 2; unfold tau0; /-> this✝¹ : 0 < r 0 x;  this✝ : 0 < r 1 x;  this : 0 < r 2 x  ⊢ 0 < r 0 x * r 1 x * r 2 x * Real.exp (-1 * s x) -/ positivity
  filter_upwards [(tendsto_natCast_atTop_atTop.atTop_mul_const this).eventually_gt_atTop 2] with n hn
  --> n : ℕ;  hn : 2 < ↑n * tau0 x
  have e : (fun x => cut n x * f x) =ᶠ[𝓝 x] f :=
    ((cont_tau n).continuousAt.eventually (le_mem_nhds hn)).mono fun y hy => by simp [cut, step_one hy]
  exact ⟨e.eq_of_nhds, fun v => by rw [D, e.fderiv_eq, D]⟩

/-- `F n` is eventually `f`, and is dominated within the class. -/
def Approx (b : Bool) (j : ℕ) (F : ℕ → E → ℝ) (f : E → ℝ) : Prop :=
  (∀ n, Cl b j (F n)) ∧ (∀ x ∈ U, ∀ᶠ n in atTop, F n x = f x) ∧
    ∃ g h, Cl b j g ∧ Cl b j h ∧ ∀ n, ∀ x ∈ U, |F n x| ≤ |g x| + |h x|

lemma Cl.approx {b j f} (h : Cl b j f) : Approx true j (fun n x => cut n x * f x) f ∨ b = false := by
  cases b; /-> h : Cl false j f  ⊢ Approx true j (fun n x => cut n x * f x) f ∨ false = false -/ simp
  --> h : Cl true j f  ⊢ Approx true j (fun n x => cut n x * f x) f ∨ true = false
  exact .inl ⟨fun n => by simpa using (Cl.test ((Cl.const 1).cut_test n)).mul h,
    fun x hx => (cut_ev hx f).mono fun _ h => h.1, f, _, h, .zero, fun n x _ => by
      --> n : ℕ;  x : E;  x✝ : x ∈ U  ⊢ |(fun n x => cut n x * f x) n x| ≤ |f x| + |0|
      simpa using mul_le_of_le_one_left (abs_nonneg (f x)) (abs_cut n x)⟩
lemma Cl.approx0 {j f} (h : Cl true j f) : Approx true j (fun n x => cut n x * f x) f := by simpa using h.approx

lemma Cl.approx1 {j f} (h : Cl true j f) (v) : Approx true (j + 1) (fun n => D v fun x => cut n x * f x) (D v f) := by
  obtain ⟨C, hC⟩ : ∃ C, ∀ t, ‖t * deriv step t‖ ≤ C := by
    refine HasCompactSupport.exists_bound_of_continuous (.intro (isCompact_Icc (a := 1) (b := 2)) fun t ht => ?_)
      (continuous_id.mul (step_smooth.continuous_deriv (by simp)))
    --> t : ℝ;  ht : t ∉ Set.Icc 1 2  ⊢ t * deriv step t = 0
    rcases not_and_or.1 ht with ht | ht <;> rw [not_le] at ht
    --> ht : t < 1
    · rw [EventuallyEq.deriv_eq (f := fun _ => 0) ((ge_mem_nhds ht).mono fun _ => step_zero)]; /-> ⊢ t * deriv (fun x => 0) t = 0 -/ simp
    --> ht : 2 < t
    · rw [EventuallyEq.deriv_eq (f := fun _ => 1) ((le_mem_nhds ht).mono fun _ => step_one)]; /-> ⊢ t * deriv (fun x => 1) t = 0 -/ simp
  let l x := (∑ k, dr k v x * (r k x)⁻¹) - ds v x
  have hl : Cl false 1 l := (Cl.sum _ fun k _ => (Cl.unit k v).lmul (.invr k)).sub (Cl.dsize v).up
  refine ⟨fun n => (h.approx0.1 n).diff v, fun x hx => (cut_ev hx f).mono fun _ h => h.2 v, _, _,
    (h.mul hl).smul C, h.diff v, fun n x hx => ?_⟩
  --> n : ℕ;  x : E;  hx : x ∈ U
  --> ⊢ |(fun n => D v fun x => cut n x * f x) n x| ≤ |C * (f x * l x)| + |D v f x|
  have t : HD x v tau0 (tau0 x * l x) := ((((hd_r hx 0).mul (hd_r hx 1)).mul (hd_r hx 2)).mul
    (((hd_s hx).smul (-1)).comp (Real.hasDerivAt_exp _))).to (by
      --> ⊢ ((dr 0 v x * r 1 x + r 0 x * dr 1 v x) * r 2 x + r 0 x * r 1 x * dr 2 v x) * Real.exp (-1 * s x) + r 0 x * r 1 x * r 2 x * (Real.exp (-1 * s x) * (-1 * ds v x)) = tau0 x * l x
      have := hx 0; have := hx 1; have := hx 2
      --> this✝¹ : 0 < r 0 x;  this✝ : 0 < r 1 x;  this : 0 < r 2 x
      simp only [l, tau0, Fin.sum_univ_three]; field_simp; /-> ⊢ … + r 1 x * r 0 x * dr 2 v x + -(r 1 x * r 0 x * r 2 x * ds v x) = (dr 0 v x * r 1 x + r 0 x * dr 1 v x) * r 2 x + r 1 x * r 0 x * dr 2 v x - r 1 x * r 0 x * r 2 x * ds v x -/ ring)
  have : D v (fun x => cut n x * f x) x = (n * tau0 x * deriv step (n * tau0 x)) * (f x * l x) + cut n x * D v f x :=
    (((t.smul n).comp (step_smooth.differentiable (by simp) _).hasDerivAt).mul (h.hd hx v)).2.trans (by unfold cut; /-> ⊢ deriv step (↑n * tau0 x) * (↑n * (tau0 x * l x)) * f x + step (↑n * tau0 x) * D v f x = ↑n * tau0 x * deriv step (↑n * tau0 x) * (f x * l x) + step (↑n * tau0 x) * D v f x -/ ring)
  simp only [this]
  --> ⊢ |↑n * tau0 x * deriv step (↑n * tau0 x) * (f x * l x) + cut n x * D v f x| ≤ |C * (f x * l x)| + |D v f x|
  refine (abs_add_le _ _).trans (add_le_add ?_ ?_)
  --> ⊢ |↑n * tau0 x * deriv step (↑n * tau0 x) * (f x * l x)| ≤ |C * (f x * l x)|
  · rw [abs_mul, abs_mul C]; /-> ⊢ |↑n * tau0 x * deriv step (↑n * tau0 x)| * |f x * l x| ≤ |C| * |f x * l x| -/ exact mul_le_mul_of_nonneg_right ((hC _).trans (le_abs_self C)) (abs_nonneg _)
  --> ⊢ |cut n x * D v f x| ≤ |D v f x|
  · rw [abs_mul]; /-> ⊢ |cut n x| * |D v f x| ≤ |D v f x| -/ exact mul_le_of_le_one_left (abs_nonneg _) (abs_cut n x)

lemma Approx.tendsto {b i j F G f g} (h : Approx true i F f) (k : Approx b j G g) (e : i + j = 2) :
    Tendsto (fun n => ∫ x, F n x * G n x) atTop (𝓝 (∫ x, f x * g x)) := by
  obtain ⟨h0, h1, p, q, hp, hq, h2⟩ := h
  --> h0 : ∀ (n : ℕ), Cl true i (F n);  h1 : ∀ x ∈ U, ∀ᶠ (n : ℕ) in atTop, F n x = f x;  p q : E → ℝ
  --> hp : Cl true i p;  hq : Cl true i q;  h2 : ∀ (n : ℕ), ∀ x ∈ U, |F n x| ≤ |p x| + |q x|
  obtain ⟨k0, k1, p', q', kp, kq, k2⟩ := k
  --> k0 : ∀ (n : ℕ), Cl b j (G n);  k1 : ∀ x ∈ U, ∀ᶠ (n : ℕ) in atTop, G n x = g x;  p' q' : E → ℝ
  --> kp : Cl b j p';  kq : Cl b j q';  k2 : ∀ (n : ℕ), ∀ x ∈ U, |G n x| ≤ |p' x| + |q' x|
  have I {f g} (h : Cl true i f) (k : Cl b j g) : Integrable fun x => f x * g x := (Cl.int (e ▸ h.mul k)).1
  refine tendsto_integral_of_dominated_convergence _ (fun n => (I (h0 n) (k0 n)).1)
    (((I hp kp).abs.add (I hp kq).abs).add ((I hq kp).abs.add (I hq kq).abs)) (fun n => aeU.mono fun x hx => ?_)
    (aeU.mono fun x hx => tendsto_const_nhds.congr' ?_)
  --> n : ℕ;  x : E;  hx : x ∈ U
  --> ⊢ ‖F n x * G n x‖ ≤ (((fun a => |p a * p' a|) + fun a => |p a * q' a|) + ((fun a => |q a * p' a|) + fun a => |q a * q' a|)) x
  · simp only [Pi.add_apply, Real.norm_eq_abs, abs_mul]
    --> ⊢ |F n x| * |G n x| ≤ |p x| * |p' x| + |p x| * |q' x| + (|q x| * |p' x| + |q x| * |q' x|)
    linarith [mul_le_mul (h2 n x hx) (k2 n x hx) (abs_nonneg _) (by positivity)]
  --> x : E;  hx : x ∈ U  ⊢ (fun x_1 => f x * g x) =ᶠ[atTop] fun n => F n x * G n x
  · filter_upwards [h1 x hx, k1 x hx] with n a b; /-> k0 : ∀ (n : ℕ), Cl b✝ j (G n);  kp : Cl b✝ j p';  kq : Cl b✝ j q';  I : ∀ {f g : E → ℝ}, Cl true i f → Cl b✝ j g → Integrable (fun x => f x * g x) volume;  n : ℕ;  a : F n x = f x;  b : G n x = g x  ⊢ f x * g x = F n x * G n x -/ rw [a, b]

lemma Cl.ibp {f} (h : Cl true 1 f) (v) : HI volume (D v f) 0 := by
  refine ⟨(h.diff v).int.1, ?_⟩
  --> ⊢ ∫ (x : E), D v f x = 0
  have one : Approx false 0 (fun _ _ => 1) (fun _ => 1) := ⟨fun _ => .const 1, by simp, _, _, .const 1, .zero, by simp⟩
  --> one : Approx false 0 (fun x x_1 => 1) fun x => 1
  have t := (h.approx1 v).tendsto one rfl
  --> t : Tendsto (fun n => ∫ (x : E), D v (fun x => cut n x * f x) x * 1) atTop (𝓝 (∫ (x : E), D v f x * 1))
  have z n : ∫ x, D v (fun x => cut n x * f x) x = 0 := by
    have c := h.approx0.1 n
    --> c : Cl true 1 ((fun n x => cut n x * f x) n)
    have := integral_mul_fderiv_eq_neg_fderiv_mul_of_integrable (μ := volume) (f := fun _ => (1 : ℝ)) (g := fun x => cut n x * f x) (v := v)
      (by simp) ((c.diff v).smul 1).int.1 (c.smul 1).up.int.1 (by simp) (fun x _ => (h.cut_test n).1.differentiable (by simp) x)
    --> this : ∫ (x : E), 1 * (fderiv ℝ (fun x => cut n x * f x) x) v = -∫ (x : E), (fderiv ℝ (fun x => 1) x) v * (cut n x * f x)
    simpa [D] using this
  simp only [mul_one, z] at t
  --> t : Tendsto (fun n => 0) atTop (𝓝 (∫ (x : E), D v f x))
  exact tendsto_nhds_unique t tendsto_const_nhds

/-! ## The quadratic form, and the theorem of Lehmann, Maehly and Goerisch -/

def un (k : Fin 3) : Space := EuclideanSpace.single k 1
def ey (k : Fin 3) : E := (un k, 0)
def ez (k : Fin 3) : E := (0, un k)
def V (x : E) : ℝ := 0.17 * s x - coulomb * ∑ k, (r k x)⁻¹
lemma cl_V : Cl false 1 V := (Cl.size.smul _).up.sub ((Cl.sum _ fun k _ => .invr k).smul _)
def ip (f g : E → ℝ) : ℝ := ∫ x, f x * g x
def dens (e : ℝ) (f g : E → ℝ) (x : E) : ℝ :=
  ∑ k, (A * (D (ey k) f x * D (ey k) g x) + B * (D (ez k) f x * D (ez k) g x)) + (V x - e) * f x * g x
/-- The form of `H - e`. -/
def Q (e : ℝ) (f g : E → ℝ) : ℝ := ∫ x, dens e f g x
def lap (f : E → ℝ) (x : E) : ℝ := ∑ k, (A * D (ey k) (D (ey k) f) x + B * D (ez k) (D (ez k) f) x)
def resid (e : ℝ) (f : E → ℝ) (x : E) : ℝ := (V x - e) * f x - lap f x
/-- The weight in Goerisch's bound on the dual norm. -/
def om (x : E) : ℝ := r 0 x * r 1 x * r 2 x / s x
lemma om_pos {x} (hx : x ∈ U) : 0 < om x := div_pos (mul_pos (mul_pos (hx 0) (hx 1)) (hx 2)) (s_pos hx)

section
variable {f g : E → ℝ}
lemma hi_ip (h : Cl true 0 f) (k : Cl true 0 g) : HI volume (fun x => f x * g x) (ip f g) := (h.mul k).up.up.int
lemma hi_split (h : Cl true 0 f) (k : Cl true 0 g) (e) : HI volume (dens e f g)
    (∑ k, (A * ip (D (ey k) f) (D (ey k) g) + B * ip (D (ez k) f) (D (ez k) g)) + ip (fun x => (V x - e) * f x) g) :=
  (HI.sum _ fun _ _ => (((h.diff _).mul (k.diff _)).int.smul A).add (((h.diff _).mul (k.diff _)).int.smul B)).add
    (((cl_V.sub (Cl.const e).up).mul h).mul k).up.int
lemma hi_Q (h : Cl true 0 f) (k : Cl true 0 g) (e) : HI volume (dens e f g) (Q e f g) := ⟨(hi_split h k e).1, rfl⟩
lemma Cl.res (h : Cl true 0 f) (e) : Cl true 2 (resid e f) :=
  ((cl_V.sub (Cl.const e).up).mul h).up.sub (.sum _ fun _ _ => (((h.diff _).diff _).smul A).add (((h.diff _).diff _).smul B))

lemma green (h : Cl true 0 f) (k : Cl true 0 g) (e) : HI volume (fun x => f x * resid e g x) (Q e f g) := by
  have i v := (h.mul (k.diff v)).ibp v
  --> i : ∀ (v : E), HI volume (D v fun x => f x * D v g x) 0
  refine ((hi_Q h k e).sub (HI.sum Finset.univ fun k _ => ((i (ey k)).smul A).add ((i (ez k)).smul B))).castU (fun x hx => ?_) (by simp)
  --> x : E;  hx : x ∈ U
  --> ⊢ dens e f g x - ∑ i, (A * D (ey i) (fun x => f x * D (ey i) g x) x + B * D (ez i) (fun x => f x * D (ez i) g x) x) = f x * resid e g x
  simp only [fun v => ((h.hd hx v).mul ((k.diff v).hd hx v)).2, dens, resid, lap, Fin.sum_univ_three]; ring

lemma Q_tendsto (h : Cl true 0 f) (k : Cl true 0 g) (e) :
    Tendsto (fun n => Q e (fun x => cut n x * f x) fun x => cut n x * g x) atTop (𝓝 (Q e f g)) := by
  simp only [Q, (hi_split h k e).2, fun n => (hi_split (h.approx0.1 n) (k.approx0.1 n) e).2]
  --> ⊢ Tendsto (fun n => ∑ x, (A * ip (D (ey x) fun x => cut n x * f x) (D (ey x) fun x => cut n x * g x) + B * ip (D (ez x) fun x => cut n x * f x) (D (ez x) fun x => cut n x * g x)) + ip (fun x => (V x - e) * (cut n x * f x)) fun x => cut n x * g x) atTop (𝓝 (∑ k, (A * ip (D (ey k) f) (D (ey k) g) + B * ip (D (ez k) f) (D (ez k) g)) + ip (fun x => (V x - e) * f x) g))
  have t v := (h.approx1 v).tendsto (k.approx1 v) rfl
  --> t : ∀ (v : E), Tendsto (fun n => ∫ (x : E), D v (fun x => cut n x * f x) x * D v (fun x => cut n x * g x) x) atTop (𝓝 (∫ (x : E), D v f x * D v g x))
  refine (tendsto_finsetSum _ fun _ _ => ((t _).const_mul A).add ((t _).const_mul B)).add ?_
  --> ⊢ Tendsto (fun n => …) atTop (𝓝 (ip (fun x => (V x - e) * f x) g))
  simp only [mul_left_comm (V _ - e)]
  --> ⊢ Tendsto (fun n => ip (fun x => cut n x * ((V x - e) * f x)) fun x => cut n x * g x) atTop …
  exact (Cl.approx0 ((cl_V.sub (Cl.const e).up).mul h).up).tendsto k.approx0 rfl

end

def act (R : Space ≃ₗᵢ[ℝ] Space) (x : E) : E := (R x.1, R x.2)
@[simp] lemma r_act (R k x) : r k (act R x) = r k x := by
  simp only [r, L_apply, act, ← map_smul, ← map_add, R.norm_map]
@[simp] lemma s_act (R x) : s (act R x) = s x := by simp [s]
/-- The scalar sector is `v = 0`, and the odd one `v = 1`. -/
def Sec (v : ℕ) (f : E → ℝ) : Prop := ∀ R, (v = 0 ∨ R = .neg ℝ) → ∀ x, f (act R x) = (-1) ^ v * f x

def comb {ι : Type} [Fintype ι] (c : ι → ℝ) (φ : ι → E → ℝ) (x : E) : ℝ := ∑ i, c i * φ i x

/-- The sector has a subspace, indexed by `ι`, whose energies are all below `e`. -/
def Below (P : (E → ℝ) → Prop) (v : ℕ) (ι : Type) [Fintype ι] (e : ℝ) : Prop :=
  ∃ φ : ι → E → ℝ, (∀ i, P (φ i)) ∧ (∀ i, Sec v (φ i)) ∧ ∀ c, c ≠ 0 → Q e (comb c φ) (comb c φ) < 0

section
variable {ι κ : Type} [Fintype ι] [Fintype κ] {φ : ι → E → ℝ} {v : ℕ} {e : ℝ}
lemma cl_comb (h : ∀ i, Cl true 0 (φ i)) (c) : Cl true 0 (comb c φ) := .sum _ fun i _ => (h i).smul _
lemma sec_comb (h : ∀ i, Sec v (φ i)) (c) : Sec v (comb c φ) := fun R hR x => by
  --> ⊢ comb c φ (act R x) = (-1) ^ v * comb c φ x
  simp only [comb, h _ R hR, Finset.mul_sum, mul_left_comm]
lemma test_comb (h : ∀ i, Test (φ i)) (c) : Test (comb c φ) := by
  unfold comb; rw [← Finset.sum_fn]
  exact Finset.sum_induction _ _ (fun _ _ a b => ⟨a.1.add b.1, a.2.add b.2⟩) ⟨contDiff_const, .zero⟩
    fun i _ => ⟨contDiff_const.mul (h i).1, (h i).2.mul_left⟩
lemma Q_symm (e f g) : Q e f g = Q e g f := by
  unfold Q dens; congr 1; ext x; simp only [Fin.sum_univ_three]; /-> x : E  ⊢ (long) -/ ring
lemma Q_comb (h : ∀ i, Cl true 0 (φ i)) {g} (k : Cl true 0 g) (c e) : Q e g (comb c φ) = ∑ i, c i * Q e g (φ i) := by
  refine (hi_Q k (cl_comb h c) e).eqU (HI.sum _ fun i _ => (hi_Q k (h i) e).smul _) fun x hx => ?_
  --> x : E;  hx : x ∈ U  ⊢ dens e g (comb c φ) x = ∑ i, c i * dens e g (φ i) x
  have d v : D v (comb c φ) x = _ := (HD.sum _ fun i _ => ((h i).hd hx v).smul (c i)).2
  --> d : ∀ (v : E), D v (comb c φ) x = ∑ i, c i * D v (φ i) x
  simp only [dens, d, Fin.sum_univ_three, comb, Finset.mul_sum, ← Finset.sum_add_distrib]
  exact Finset.sum_congr rfl fun _ _ => by ring
lemma Q_comb2 (h : ∀ i, Cl true 0 (φ i)) (c e) :
    Q e (comb c φ) (comb c φ) = ∑ i, ∑ j, c i * Q e (φ i) (φ j) * c j := by
  rw [Q_comb h (cl_comb h c)]
  --> ⊢ ∑ i, c i * Q e (comb c φ) (φ i) = ∑ i, ∑ j, c i * Q e (φ i) (φ j) * c j
  refine Finset.sum_congr rfl fun i _ => ?_
  --> i : ι;  x✝ : i ∈ Finset.univ  ⊢ c i * Q e (comb c φ) (φ i) = ∑ j, c i * Q e (φ i) (φ j) * c j
  rw [Q_symm, Q_comb h (h i), Finset.mul_sum]
  --> ⊢ ∑ i_1, c i * (c i_1 * Q e (φ i) (φ i_1)) = ∑ j, c i * Q e (φ i) (φ j) * c j
  exact Finset.sum_congr rfl fun _ _ => by ring
lemma ip_comb2 (h : ∀ i, Cl true 0 (φ i)) (c) :
    HI volume (fun x => comb c φ x * comb c φ x) (∑ i, ∑ j, c i * c j * ip (φ i) (φ j)) :=
  (HI.sum _ fun i _ => HI.sum _ fun j _ => (hi_ip (h i) (h j)).smul (c i * c j)).cast (fun x => by
    --> ⊢ ∑ i, ∑ i_1, c i * c i_1 * (φ i x * φ i_1 x) = comb c φ x * comb c φ x
    simp only [comb, Finset.sum_mul_sum, mul_mul_mul_comm (c _) (c _)]) rfl
lemma Q_shift {f g} (h : Cl true 0 f) (k : Cl true 0 g) (e e') : Q e f g = Q e' f g + (e' - e) * ip f g :=
  (hi_Q h k e).eq ((hi_Q h k e').add ((hi_ip h k).smul _)) fun x => by unfold dens; /-> ⊢ ∑ k, (A * (D (ey k) f x * D (ey k) g x) + B * (D (ez k) f x * D (ez k) g x)) + (V x - e) * f x * g x = ∑ k, (A * (D (ey k) f x * D (ey k) g x) + B * (D (ez k) f x * D (ez k) g x)) + (V x - e') * f x * g x + (e' - e) * (f x * g x) -/ ring

/-- Smooth functions of compact support are a core of the form. -/
theorem Below.test (h : Below (Cl true 0) v ι e) : Below Test v ι e := by
  obtain ⟨φ, h, hs, hn⟩ := h
  --> φ : ι → E → ℝ;  h : ∀ (i : ι), Cl true 0 (φ i);  hs : ∀ (i : ι), Sec v (φ i)
  --> hn : ∀ (c : ι → ℝ), c ≠ 0 → Q e (comb c φ) (comb c φ) < 0
  have o : ∀ᶠ M : ι → ι → ℝ in 𝓝 fun i j => Q e (φ i) (φ j), ∀ c ∈ Metric.sphere (0 : ι → ℝ) 1, ∑ i, ∑ j, c i * M i j * c j < 0 := by
    refine (isCompact_sphere _ _).eventually_forall_of_forall_eventually fun c hc => ?_
    --> c : ι → ℝ;  hc : c ∈ Metric.sphere 0 1
    --> ⊢ ∀ᶠ (z : (ι → ι → ℝ) × (ι → ℝ)) in 𝓝 (fun i j => Q e (φ i) (φ j), c), ∑ i, ∑ j, z.2 i * z.1 i j * z.2 j < 0
    have : Continuous fun z : (ι → ι → ℝ) × (ι → ℝ) => ∑ i, ∑ j, z.2 i * z.1 i j * z.2 j := by fun_prop
    exact this.continuousAt.eventually (gt_mem_nhds ((Q_comb2 h c e).symm.trans_lt (hn c (by rintro rfl; /-> hc : 0 ∈ Metric.sphere 0 1  ⊢ False -/ simp at hc))))
  obtain ⟨n, hn⟩ := ((tendsto_pi_nhds.2 fun i => tendsto_pi_nhds.2 fun j => Q_tendsto (h i) (h j) e).eventually o).exists
  --> n : ℕ
  --> hn : ∀ c ∈ Metric.sphere 0 1, ∑ i, ∑ j, c i * (fun i j => Q e (fun x => cut n x * φ i x) fun x => cut n x * φ j x) i j * c j < 0
  refine ⟨fun i x => cut n x * φ i x, fun i => (h i).cut_test n, fun i R hR x => ?_, fun c hc => ?_⟩
  --> i : ι;  R : Space ≃ₗᵢ[ℝ] Space;  hR : v = 0 ∨ R = LinearIsometryEquiv.neg ℝ;  x : E
  --> ⊢ (fun i x => cut n x * φ i x) i (act R x) = (-1) ^ v * (fun i x => cut n x * φ i x) i x
  · simp only [cut, tau0, r_act, s_act, hs i R hR]; /-> ⊢ step (↑n * (r 0 x * r 1 x * r 2 x * Real.exp (-1 * s x))) * ((-1) ^ v * φ i x) = (-1) ^ v * (step (↑n * (r 0 x * r 1 x * r 2 x * Real.exp (-1 * s x))) * φ i x) -/ ring
  --> c : ι → ℝ;  hc : c ≠ 0
  --> ⊢ Q e (comb c fun i x => cut n x * φ i x) (comb c fun i x => cut n x * φ i x) < 0
  rw [Q_comb2 fun i => (h i).approx0.1 n]
  --> ⊢ ∑ i, ∑ j, c i * Q e ((fun n x => cut n x * φ i x) n) ((fun n x => cut n x * φ j x) n) * c j < 0
  refine neg_of_mul_neg_right (a := ‖c‖⁻¹ ^ 2) (lt_of_eq_of_lt ?_ (hn (‖c‖⁻¹ • c) (by simp [norm_smul, hc]))) (sq_nonneg _)
  --> ⊢ ‖c‖⁻¹ ^ 2 * … = ∑ i, ∑ j, (‖c‖⁻¹ • c) i * (fun i j => Q e (fun x => cut n x * φ i x) fun x => cut n x * φ j x) i j * (‖c‖⁻¹ • c) j
  simp only [Finset.mul_sum, Pi.smul_apply, smul_eq_mul]
  --> ⊢ ∑ x, ∑ i, ‖c‖⁻¹ ^ 2 * ((c x * Q e (fun x_1 => cut n x_1 * φ x x_1) fun x => cut n x * φ i x) * c i) = ∑ x, ∑ x_1, (‖c‖⁻¹ * c x * Q e (fun x_2 => cut n x_2 * φ x x_2) fun x => cut n x * φ x_1 x) * (‖c‖⁻¹ * c x_1)
  exact Finset.sum_congr rfl fun _ _ => Finset.sum_congr rfl fun _ _ => by ring

lemma am {p q t : ℝ} (ht : 0 < t) : 2 * (p * q) ≤ t * (p * p) + t⁻¹ * (q * q) := by
  have : 0 ≤ (t * p - q) ^ 2 / t := by positivity
  rw [← sub_nonneg]; /-> ⊢ 0 ≤ t * (p * p) + t⁻¹ * (q * q) - 2 * (p * q) -/ exact this.trans_eq (by field_simp; /-> ⊢ (t * p - q) ^ 2 = t ^ 2 * p ^ 2 + q ^ 2 - t * p * q * 2 -/ ring)

/-- Lehmann and Maehly's inclusion theorem, as extended by Goerisch. If the matrix is positive definite, then each
trial function gives a level between `e` and `ρ`. Here `R i` bounds the dual norm of a residual. -/
theorem lehmann_goerisch [DecidableEq ι] (hb : Below Test v κ e) (h : ∀ i, Cl true 0 (φ i)) (hs : ∀ i, Sec v (φ i))
    (g R : ι → ℝ) (τ δ ρ σ η ζ : ℝ) (hδ : 0 < δ) (hτ : 0 ≤ τ) (hσ : σ = τ * η) (σ1 : σ < 1)
    (hH : ∀ f, Cl true 0 f → ∃ I, HI volume (fun x => f x ^ 2 / om x) I ∧ I ≤ η * (Q e f f + (e + ζ) * ip f f))
    (hρ : δ + σ * (e + ζ) < (ρ - e) * (1 - σ))
    (hR : ∀ c : ι → ℝ, ∃ F, ∃ J, HI volume F J ∧ J ≤ ∑ i, c i ^ 2 * R i ∧
      ∀ x ∈ U, ∀ t, 2 * (t * ∑ i, c i * resid (g i) (φ i) x) ≤ τ * (t ^ 2 / om x) + F x)
    (hM : ∀ c : ι → ℝ, c ≠ 0 → 0 < ∑ i, ∑ j, c i * (Q (g j) (φ i) (φ j) +
      (g j - e) * (1 - (g i - e) / δ) * ip (φ i) (φ j) - if i = j then R i else 0) * c j) :
    Below (Cl true 0) v (κ ⊕ ι) ρ := by
  obtain ⟨u, hu, us, un⟩ := hb
  --> u : κ → E → ℝ;  hu : ∀ (i : κ), Test (u i);  us : ∀ (i : κ), Sec v (u i)
  --> un : ∀ (c : κ → ℝ), c ≠ 0 → Q e (comb c u) (comb c u) < 0
  replace hu i := Cl.test (hu i)
  --> hu : ∀ (i : κ), Cl true 0 (u i)
  have hall : ∀ i, Cl true 0 (Sum.elim u φ i) := Sum.rec hu h
  refine ⟨Sum.elim u φ, hall, Sum.rec us hs, fun w hw => ?_⟩
  --> w : κ ⊕ ι → ℝ;  hw : w ≠ 0  ⊢ Q ρ (comb w (Sum.elim u φ)) (comb w (Sum.elim u φ)) < 0
  obtain ⟨a, c, rfl⟩ : ∃ a c, w = Sum.elim a c := ⟨_, _, (Sum.elim_comp_inl_inr w).symm⟩
  --> ⊢ Q ρ (comb (Sum.elim a c) (Sum.elim u φ)) (comb (Sum.elim a c) (Sum.elim u φ)) < 0
  have hχ := cl_comb hall (Sum.elim a c)
  --> hχ : Cl true 0 (comb (Sum.elim a c) (Sum.elim u φ))
  have sp {f} (hf : Cl true 0 f) : Q e f (comb (Sum.elim a c) (Sum.elim u φ)) = Q e f (comb a u) + Q e f (comb c φ) := by
    simp [Q_comb hall hf, Q_comb hu hf, Q_comb h hf]
  generalize comb (Sum.elim a c) (Sum.elim u φ) = χ at *
  --> χ : E → ℝ;  hχ : Cl true 0 χ
  --> sp : ∀ {f : E → ℝ}, Cl true 0 f → Q e f χ = Q e f (comb a u) + Q e f (comb c φ)  ⊢ Q ρ χ χ < 0
  have e1 : Q e χ χ = Q e (comb a u) (comb a u) + 2 * Q e χ (comb c φ) - Q e (comb c φ) (comb c φ) := by
    linarith [sp hχ, sp (cl_comb hu a), sp (cl_comb h c), Q_symm e χ (comb a u), Q_symm e χ (comb c φ), Q_symm e (comb a u) (comb c φ)]
  obtain ⟨I, hI, Ile⟩ := hH χ hχ
  --> I : ℝ;  hI : HI volume (fun x => χ x ^ 2 / om x) I;  Ile : I ≤ η * (Q e χ χ + (e + ζ) * ip χ χ)
  let d i := c i * (g i - e)
  have e2 : Q e χ (comb c φ) = ∑ i, c i * Q (g i) χ (φ i) + ∑ i, d i * ip χ (φ i) := by
    rw [Q_comb h hχ, ← Finset.sum_add_distrib]
    --> ⊢ ∑ i, c i * Q e χ (φ i) = ∑ x, (c x * Q (g x) χ (φ x) + d x * ip χ (φ x))
    exact Finset.sum_congr rfl fun i _ => by rw [Q_shift hχ (h i) e (g i)]; /-> i : ι;  x✝ : i ∈ Finset.univ  ⊢ c i * (Q (g i) χ (φ i) + (g i - e) * ip χ (φ i)) = c i * Q (g i) χ (φ i) + d i * ip χ (φ i) -/ ring
  have e3 := ((HI.sum Finset.univ fun i _ => (hi_ip hχ (h i)).smul (d i)).smul 2).le
    (((hi_ip hχ hχ).smul δ).add ((ip_comb2 h d).smul δ⁻¹)) fun x => by
      --> x : E  ⊢ 2 * ∑ i, d i * (χ x * φ i x) ≤ δ * (χ x * χ x) + δ⁻¹ * (comb d φ x * comb d φ x)
      simp only [mul_left_comm (d _), ← Finset.mul_sum]; /-> ⊢ 2 * (χ x * ∑ i, d i * φ i x) ≤ δ * (χ x * χ x) + δ⁻¹ * (comb d φ x * comb d φ x) -/ exact am hδ
  --> e3 : 2 * ∑ i, d i * ip χ (φ i) ≤ δ * ip χ χ + δ⁻¹ * ∑ i, ∑ j, d i * d j * ip (φ i) (φ j)
  obtain ⟨F, J, hF, hJ, le⟩ := hR c
  --> F : E → ℝ;  J : ℝ;  hF : HI volume F J;  hJ : J ≤ ∑ i, c i ^ 2 * R i
  --> le : ∀ x ∈ U, ∀ (t : ℝ), 2 * (t * ∑ i, c i * resid (g i) (φ i) x) ≤ τ * (t ^ 2 / om x) + F x
  have e4 := ((HI.sum Finset.univ fun i _ => (green hχ (h i) (g i)).smul (c i)).smul 2).leU ((hI.smul τ).add hF) fun x hx => by
    --> x : E;  hx : x ∈ U  ⊢ 2 * ∑ i, c i * (χ x * resid (g i) (φ i) x) ≤ τ * (χ x ^ 2 / om x) + F x
    simpa only [mul_left_comm (c _), ← Finset.mul_sum] using le x hx (χ x)
  --> e4 : 2 * ∑ i, c i * Q (g i) χ (φ i) ≤ τ * I + J
  have e5 := mul_le_mul_of_nonneg_left Ile hτ
  --> e5 : τ * I ≤ τ * (η * (Q e χ χ + (e + ζ) * ip χ χ))
  rw [← mul_assoc, ← hσ] at e5
  --> e5 : τ * I ≤ σ * (Q e χ χ + (e + ζ) * ip χ χ)
  have e6 : Q e (comb a u) (comb a u) < Q e (comb c φ) (comb c φ) - δ⁻¹ * ∑ i, ∑ j, d i * d j * ip (φ i) (φ j) - ∑ i, c i ^ 2 * R i := by
    by_cases hc : c = 0
    --> hc : c = 0
    · subst hc; simpa [Q_comb2 h, d] using un a (by rintro rfl; simp at hw)
    --> hc : ¬c = 0
    refine lt_of_le_of_lt (b := 0) ?_ ((hM c hc).trans_eq ?_)
    --> ⊢ Q e (comb a u) (comb a u) ≤ 0
    · by_cases ha : a = 0; simp [ha, Q_comb2 hu]; /-> ha : ¬a = 0 -/ exact (un a ha).le
    --> ⊢ ∑ i, ∑ j, c i * (Q (g j) (φ i) (φ j) + (g j - e) * (1 - (g i - e) / δ) * ip (φ i) (φ j) - if i = j then R i else 0) * c j = …
    rw [Q_comb2 h, Finset.mul_sum, ← Finset.sum_sub_distrib, ← Finset.sum_sub_distrib]
    --> ⊢ … = ∑ x, (∑ j, c x * Q e (φ x) (φ j) * c j - δ⁻¹ * ∑ j, d x * d j * ip (φ x) (φ j) - c x ^ 2 * R x)
    refine Finset.sum_congr rfl fun i _ => ?_
    --> i : ι;  x✝ : i ∈ Finset.univ
    --> ⊢ … = ∑ j, c i * Q e (φ i) (φ j) * c j - δ⁻¹ * ∑ j, d i * d j * ip (φ i) (φ j) - c i ^ 2 * R i
    rw [show c i ^ 2 * R i = ∑ j, c i * (if i = j then R i else 0) * c j by simp; /-> ⊢ c i ^ 2 * R i = c i * R i * c i -/ ring,
      Finset.mul_sum, ← Finset.sum_sub_distrib, ← Finset.sum_sub_distrib]
    --> ⊢ … = ∑ x, (c i * Q e (φ i) (φ x) * c x - δ⁻¹ * (d i * d x * ip (φ i) (φ x)) - (c i * if i = x then R i else 0) * c x)
    exact Finset.sum_congr rfl fun j _ => by rw [Q_shift (h i) (h j) e (g j)]; simp only [d]; /-> j : ι;  x✝ : j ∈ Finset.univ  ⊢ … = c i * (Q (g j) (φ i) (φ j) + (g j - e) * ip (φ i) (φ j)) * c j - δ⁻¹ * (c i * (g i - e) * (c j * (g j - e)) * ip (φ i) (φ j)) - (c i * if i = j then R i else 0) * c j -/ ring
  have b0 : 0 ≤ ip χ χ := integral_nonneg fun x => mul_self_nonneg _
  rw [Q_shift hχ hχ ρ e]
  --> ⊢ Q e χ χ + (e - ρ) * ip χ χ < 0
  refine neg_of_mul_neg_right (a := 1 - σ) ?_ (by linarith)
  --> ⊢ (1 - σ) * (Q e χ χ + (e - ρ) * ip χ χ) < 0
  linarith [mul_le_mul_of_nonneg_right hρ.le b0]
end

/-! ## Back to the coordinates of the problem -/

def jac : E ≃L[ℝ] (Fin 2 → Space) := LinearEquiv.toContinuousLinearEquiv
  { toFun := fun x => ![x.2 + x.1, x.2 - x.1]
    invFun := fun x => ((2⁻¹ : ℝ) • (x 0 - x 1), (2⁻¹ : ℝ) • (x 0 + x 1))
    map_add' := fun x y => by funext i; /-> i : Fin (Nat.succ 1)  ⊢ ![(x + y).2 + (x + y).1, (x + y).2 - (x + y).1] i = (![x.2 + x.1, x.2 - x.1] + ![y.2 + y.1, y.2 - y.1]) i -/ fin_cases i <;> simp <;> module
    map_smul' := fun c x => by funext i; /-> i : Fin (Nat.succ 1)  ⊢ ![(c • x).2 + (c • x).1, (c • x).2 - (c • x).1] i = ((RingHom.id ℝ) c • ![x.2 + x.1, x.2 - x.1]) i -/ fin_cases i <;> simp <;> module
    left_inv := fun x => by refine Prod.ext ?_ ?_ <;> simp <;> module
    right_inv := fun x => by funext i; fin_cases i <;> simp <;> module }
lemma jac_apply (x) : jac x = ![x.2 + x.1, x.2 - x.1] := rfl

lemma energy_jac : ∃ c : ℝ, 0 < c ∧ ∀ (f : (Fin 2 → Space) → ℝ) e, ContDiff ℝ ∞ f → Test (fun x => f (jac x)) →
    Q e (fun x => f (jac x)) (fun x => f (jac x)) = c * (energy f - e * ∫ x, f x ^ 2) := by
  obtain ⟨c, c0, h⟩ := haar_map volume jac
  --> c : ℝ;  c0 : 0 < c
  --> h : ∀ (f : (Fin 2 → Space) → ℝ), ∫ (x : E), f (jac x) = c * ∫ (x : Fin 2 → Space), f x ∧ (Integrable f volume → Integrable (fun x => f (jac x)) volume)
  refine ⟨c, c0, fun f e hf t => ?_⟩
  --> f : (Fin 2 → Space) → ℝ;  e : ℝ;  hf : ContDiff ℝ ∞ f;  t : Test fun x => f (jac x)
  rw [Q_shift (.test t) (.test t) e 0, mul_sub, mul_left_comm c, energy, ← (h _).1, ← (h _).1, zero_sub, neg_mul, ← sub_eq_add_neg]
  --> ⊢ ((Q 0 (fun x => f (jac x)) fun x => f (jac x)) - e * ip (fun x => f (jac x)) fun x => f (jac x)) = (∫ (x : E), kinetic (fun x => pairMass) thirdMass f (jac x) + (force (jac x 0) + force (jac x 1) + force (jac x 0 - jac x 1)) * f (jac x) ^ 2) - e * ∫ (x : E), f (jac x) ^ 2
  congr 1; swap; /-> ⊢ (e * ip (fun x => f (jac x)) fun x => f (jac x)) = e * ∫ (x : E), f (jac x) ^ 2 -/ simp [ip, sq]
  --> ⊢ … = ∫ (x : E), …
  refine integral_congr_ae (.of_forall fun x => ?_)
  --> x : E  ⊢ dens 0 (fun x => f (jac x)) (fun x => f (jac x)) x = (fun x => …) x
  have d v : D v (fun x => f (jac x)) x = fderiv ℝ f (jac x) (jac v) :=
    (HD.of ((hf.differentiable (by simp) _).hasFDerivAt.comp x jac.hasFDerivAt) rfl).2
  have y k : jac (ey k) = Pi.single 0 (un k) - Pi.single 1 (un k) := by funext i; /-> i : Fin 2  ⊢ jac (ey k) i = (Pi.single 0 (un k) - Pi.single 1 (un k)) i -/ fin_cases i <;> simp [jac_apply, ey]
  have z k : jac (ez k) = Pi.single 0 (un k) + Pi.single 1 (un k) := by funext i; /-> i : Fin 2  ⊢ jac (ez k) i = (Pi.single 0 (un k) + Pi.single 1 (un k)) i -/ fin_cases i <;> simp [jac_apply, ez]
  have r0 : ‖jac x 0‖ = r 0 x := by simp [jac_apply, r, L_apply, cy, cz, add_comm]
  have r1 : ‖jac x 1‖ = r 1 x := by simp [jac_apply, r, L_apply, cy, cz, ← sub_eq_add_neg, norm_sub_rev]
  have r2 : ‖jac x 0 - jac x 1‖ = r 2 x := by simp [jac_apply, r, L_apply, cy, cz, two_smul]
  simp only [dens, d, y, z, map_add, map_sub, kinetic, force, r0, r1, r2, V, s, un, A, B, Fin.sum_univ_three, Fin.sum_univ_two]
  ring

lemma level_iff {P v} (hP : ∀ f, P f ↔ Sec v fun x => f (jac x)) (n e) : LevelAtLeast P n e ↔ ¬Below Test v (Fin (n + 1)) e := by
  obtain ⟨k, k0, h⟩ := energy_jac
  --> k : ℝ;  k0 : 0 < k
  --> h : ∀ (f : (Fin 2 → Space) → ℝ) (e : ℝ), ContDiff ℝ ∞ f → (Test fun x => f (jac x)) → (Q e (fun x => f (jac x)) fun x => f (jac x)) = k * (energy f - e * ∫ (x : Fin 2 → Space), f x ^ 2)
  have t {f : (Fin 2 → Space) → ℝ} (a : ContDiff ℝ ∞ f) (b : HasCompactSupport f) : Test fun x => f (jac x) :=
    ⟨a.comp jac.contDiff, b.comp_homeomorph jac.toHomeomorph⟩
  have key (φ : Fin (n + 1) → (Fin 2 → Space) → ℝ) (hφ : ∀ a, ContDiff ℝ ∞ (φ a) ∧ HasCompactSupport (φ a) ∧ P (φ a)) c :
      Q e (comb c fun a x => φ a (jac x)) (comb c fun a x => φ a (jac x)) = _ :=
    h (fun x => ∑ a, c a * φ a x) e (.sum fun a _ => contDiff_const.mul (hφ a).1) (test_comb (fun a => t (hφ a).1 (hφ a).2.1) c)
  --> key : ∀ (φ : Fin (n + 1) → (Fin 2 → Space) → ℝ), (∀ (a : Fin (n + 1)), ContDiff ℝ ∞ (φ a) ∧ HasCompactSupport (φ a) ∧ P (φ a)) → ∀ (c : Fin (n + 1) → ℝ), Q e (comb c fun a x => φ a (jac x)) (comb c fun a x => φ a (jac x)) = k * ((energy fun x => ∑ a, c a * φ a x) - e * ∫ (x : Fin 2 → Space), (∑ a, c a * φ a x) ^ 2)
  constructor
  --> ⊢ LevelAtLeast P n e → ¬Below Test v (Fin (n + 1)) e
  · rintro H ⟨φ, a, b, neg⟩
    --> H : LevelAtLeast P n e;  φ : Fin (n + 1) → E → ℝ;  a : ∀ (i : Fin (n + 1)), Test (φ i)
    --> b : ∀ (i : Fin (n + 1)), Sec v (φ i)
    --> neg : ∀ (c : Fin (n + 1) → ℝ), c ≠ 0 → Q e (comb c φ) (comb c φ) < 0  ⊢ False
    have hφ i : ContDiff ℝ ∞ (fun x => φ i (jac.symm x)) ∧ HasCompactSupport (fun x => φ i (jac.symm x)) ∧ P fun x => φ i (jac.symm x) :=
      ⟨(a i).1.comp jac.symm.contDiff, (a i).2.comp_homeomorph jac.symm.toHomeomorph, (hP _).2 (by simpa using b i)⟩
    obtain ⟨c, c0, hc⟩ := H _ hφ
    --> c : Fin (n + 1) → ℝ;  c0 : c ≠ 0
    --> hc : e * ∫ (x : Fin 2 → Space), (∑ a, c a * φ a (jac.symm x)) ^ 2 ≤ energy fun x => ∑ a, c a * φ a (jac.symm x)
    have := key _ hφ c
    --> this : Q e (comb c fun a x => φ a (jac.symm (jac x))) (comb c fun a x => φ a (jac.symm (jac x))) = k * ((energy fun x => ∑ a, c a * φ a (jac.symm x)) - e * ∫ (x : Fin 2 → Space), (∑ a, c a * φ a (jac.symm x)) ^ 2)
    simp only [ContinuousLinearEquiv.symm_apply_apply] at this
    --> this : Q e (comb c fun a x => φ a x) (comb c fun a x => φ a x) = …
    exact (neg c c0).not_ge (this ▸ mul_nonneg k0.le (sub_nonneg.2 hc))
  --> ⊢ ¬Below Test v (Fin (n + 1)) e → LevelAtLeast P n e
  · intro H φ hφ
    --> H : ¬Below Test v (Fin (n + 1)) e;  φ : Fin (n + 1) → (Fin 2 → Space) → ℝ
    --> hφ : ∀ (a : Fin (n + 1)), ContDiff ℝ ∞ (φ a) ∧ HasCompactSupport (φ a) ∧ P (φ a)
    --> ⊢ ∃ c, c ≠ 0 ∧ e * ∫ (x : Fin 2 → Space), (∑ a, c a * φ a x) ^ 2 ≤ energy fun x => ∑ a, c a * φ a x
    by_contra! hc
    --> hc : ∀ (c : Fin (n + 1) → ℝ), c ≠ 0 → (energy fun x => ∑ a, c a * φ a x) < e * ∫ (x : Fin 2 → Space), (∑ a, c a * φ a x) ^ 2
    --> ⊢ False
    exact H ⟨_, fun a => t (hφ a).1 (hφ a).2.1, fun a => (hP _).1 (hφ a).2.2, fun c c0 =>
      (key φ hφ c).trans_lt (mul_neg_of_pos_of_neg k0 (sub_neg.2 (hc c c0)))⟩

lemma scalar_iff (f) : IsScalar f ↔ Sec 0 fun x => f (jac x) := by
  have e R x : jac (act R x) = R ∘ jac x := by funext i; /-> i : Fin 2  ⊢ jac (act R x) i = (⇑R ∘ jac x) i -/ fin_cases i <;> simp [jac_apply, act]
  simp only [Sec, e, true_or, pow_zero, one_mul, forall_const, IsScalar, jac.surjective.forall]
lemma odd_iff (f) : HasOddParity f ↔ Sec 1 fun x => f (jac x) := by
  have e x : jac (act (.neg ℝ) x) = -jac x := map_neg jac x
  simp only [Sec, one_ne_zero, false_or, forall_eq, e, pow_one, neg_one_mul, HasOddParity, jac.surjective.forall]
lemma level_mono {P n a b} (h : LevelAtLeast P n a) (l : b ≤ a) : LevelAtLeast P n b := fun φ hφ =>
  (h φ hφ).imp fun _ hc => ⟨hc.1, (mul_le_mul_of_nonneg_right l (integral_nonneg fun _ => sq_nonneg _)).trans hc.2⟩

/-! ## The Hamiltonian in terms of the size `s` and the shape `X`, `Y` -/

/-- `T c a b p q` stands for `X^a Y^b (d/dX)^p (d/dY)^q` applied to component `c`. -/
abbrev Sten := ℕ → ℕ → ℕ → ℕ → ℕ → ℝ
def Op0 (T : Sten) (c : ℕ) : ℝ := (T c 3 0 0 0 / 4 - T c 2 0 0 0 - T c 1 2 0 0 / 4 + T c 1 0 0 0)
def Op1 (T : Sten) (c : ℕ) : ℝ := (3 * T c 2 0 0 0 / 4 - T c 1 0 0 0 + T c 0 2 0 0 / 4 - T c 0 0 0 0)
def Op2 (T : Sten) (c : ℕ) : ℝ := A * (-T c 1 0 0 0 + T c 0 2 0 0) + B * (T c 2 0 0 0 - T c 1 0 0 0)
def Op3 (T : Sten) (c : ℕ) : ℝ := A * (3 * T c 1 0 0 0 - 4 * T c 0 0 0 0 + 6 * T c 1 1 0 1 - 2 * T c 0 3 0 1 - 4 * T c 0 1 0 1 + 4 * T c 2 0 1 0 - 2 * T c 1 2 1 0 - 4 * T c 1 0 1 0 + 2 * T c 0 2 1 0) + B * (-T c 1 0 0 0 - 2 * T c 2 1 0 1 + 2 * T c 1 1 0 1 - 2 * T c 3 0 1 0 + 2 * T c 2 0 1 0)
def Op4 (T : Sten) (c : ℕ) : ℝ := A * (-6 * T c 1 1 0 1 + T c 0 3 0 1 + 8 * T c 0 1 0 1 + 4 * T c 2 0 0 2 - 5 * T c 1 2 0 2 - 4 * T c 1 0 0 2 + T c 0 4 0 2 + 4 * T c 0 2 0 2 - 8 * T c 2 0 1 0 + T c 1 2 1 0 + 16 * T c 1 0 1 0 - 8 * T c 0 0 1 0 - 8 * T c 2 1 1 1 + 2 * T c 1 3 1 1 + 16 * T c 1 1 1 1 - 2 * T c 0 3 1 1 - 8 * T c 0 1 1 1 - 4 * T c 3 0 2 0 + T c 2 2 2 0 + 8 * T c 2 0 2 0 - T c 1 2 2 0 - 4 * T c 1 0 2 0) + B * (T c 2 1 0 1 + 2 * T c 1 1 0 1 - T c 3 0 0 2 + T c 2 2 0 2 + T c 3 0 1 0 + 2 * T c 3 1 1 1 - 2 * T c 2 1 1 1 + T c 4 0 2 0 - T c 3 0 2 0)
def Vec30 (T : Sten) : ℝ := Op3 T 0 + A * (2 * T 0 1 0 0 0 + T 0 0 2 0 0 - 4 * T 0 0 0 0 0) + B * (T 1 1 1 0 0)
def Vec31 (T : Sten) : ℝ := Op3 T 1 + A * (T 0 1 1 0 0) + B * (T 1 2 0 0 0 - 2 * T 1 1 0 0 0)
def Vec40 (T : Sten) : ℝ := Op4 T 0 + A * (-T 0 0 3 0 1 + 4 * T 0 0 1 0 1 - 4 * T 0 2 0 1 0 - T 0 1 2 1 0 + 12 * T 0 1 0 1 0 + 2 * T 0 0 2 1 0 - 8 * T 0 0 0 1 0) + B * (2 * T 1 2 0 0 1 - T 1 1 2 0 1 - 4 * T 1 1 0 0 1 - T 1 2 1 1 0)
def Vec41 (T : Sten) : ℝ := Op4 T 1 + A * (2 * T 0 2 0 0 1 - T 0 1 2 0 1 - 4 * T 0 1 0 0 1 - T 0 2 1 1 0) + B * (-T 1 2 1 0 1 + 4 * T 1 1 1 0 1 - T 1 3 0 1 0 + 2 * T 1 2 0 1 0)
def Vec50 (T : Sten) : ℝ := (T 0 2 0 0 0 / 4) + (-T 1 1 1 0 0 / 4 + T 1 0 1 0 0 / 2)
def Vec51 (T : Sten) : ℝ := (-T 0 1 1 0 0 / 4 + T 0 0 1 0 0 / 2) + (-T 1 1 0 0 0 + T 1 0 2 0 0 / 4 + T 1 0 0 0 0)
def Img (v c t : ℕ) (T : Sten) : ℝ :=
  if t = 0 then Op0 T c else if t = 1 then Op1 T c else if t = 2 then Op2 T c else
  if v = 0 then (if t = 3 then Op3 T c else if t = 4 then Op4 T c else T c 0 0 0 0) else
  if c = 0 then (if t = 3 then Vec30 T else if t = 4 then Vec40 T else Vec50 T) else
  (if t = 3 then Vec31 T else if t = 4 then Vec41 T else Vec51 T)

def X (x : E) : ℝ := r 2 x / s x
def Y (x : E) : ℝ := r 0 x / s x - r 1 x / s x
lemma cl_X : Cl false 0 X := .rat 2
lemma cl_Y : Cl false 0 Y := (Cl.rat 0).sub (.rat 1)
@[simp] lemma X_act (R x) : X (act R x) = X x := by simp [X]
@[simp] lemma Y_act (R x) : Y (act R x) = Y x := by simp [Y]
@[simp] lemma om_act (R x) : om (act R x) = om x := by simp [om]
lemma r_XY {x} (hx : x ∈ U) : (r 0 x = s x * (2 - X x + Y x) / 2 ∧ r 1 x = s x * (2 - X x - Y x) / 2 ∧ r 2 x = s x * X x) ∧
    s x ≠ 0 ∧ 2 - X x + Y x ≠ 0 ∧ 2 - X x - Y x ≠ 0 ∧ X x ≠ 0 := by
  have := s_pos hx
  --> this : 0 < s x
  have h : r 0 x = s x * (2 - X x + Y x) / 2 ∧ r 1 x = s x * (2 - X x - Y x) / 2 ∧ r 2 x = s x * X x := by
    unfold X Y; /-> ⊢ r 0 x = s x * (2 - r 2 x / s x + (r 0 x / s x - r 1 x / s x)) / 2 ∧ r 1 x = s x * (2 - r 2 x / s x - (r 0 x / s x - r 1 x / s x)) / 2 ∧ r 2 x = s x * (r 2 x / s x) -/ refine ⟨?_, ?_, ?_⟩ <;> field_simp <;> unfold s <;> ring
  exact ⟨h, this.ne', fun e => (hx 0).ne' (by simp [h.1, e]), fun e => (hx 1).ne' (by simp [h.2.1, e]),
    fun e => (hx 2).ne' (by simp [h.2.2, e])⟩

/-- `g` has the derivatives of `f` with respect to the three distances. -/
def Gr (x : E) (f : E → ℝ) (g : Fin 3 → ℝ) : Prop := ∀ v, HD x v f (g 0 * dr 0 v x + g 1 * dr 1 v x + g 2 * dr 2 v x)

section
variable {x : E} {f g : E → ℝ} {a b : Fin 3 → ℝ}
lemma Gr.to (h : Gr x f a) (e : ∀ k, a k = b k) : Gr x f b := funext e ▸ h
lemma Gr.const (c : ℝ) : Gr x (fun _ => c) fun _ => 0 := fun v => (HD.const c).to (by ring)
lemma Gr.add (h : Gr x f a) (k : Gr x g b) : Gr x (fun x => f x + g x) fun k => a k + b k := fun v => ((h v).add (k v)).to (by ring)
lemma Gr.sub (h : Gr x f a) (k : Gr x g b) : Gr x (fun x => f x - g x) fun k => a k - b k := fun v => ((h v).sub (k v)).to (by ring)
lemma Gr.mul (h : Gr x f a) (k : Gr x g b) : Gr x (fun x => f x * g x) fun k => a k * g x + f x * b k :=
  fun v => ((h v).mul (k v)).to (by ring)
lemma Gr.smul (h : Gr x f a) (c : ℝ) : Gr x (fun x => c * f x) fun k => c * a k := fun v => ((h v).smul c).to (by ring)
lemma Gr.div (h : Gr x f a) (k : Gr x g b) (n : g x ≠ 0) : Gr x (fun x => f x / g x) fun k => (a k - f x / g x * b k) / g x :=
  fun v => ((h v).div (k v) n).to (by ring)
lemma Gr.comp {F : ℝ → ℝ} {d} (h : Gr x f a) (k : HasDerivAt F d (f x)) : Gr x (fun x => F (f x)) fun k => d * a k :=
  fun v => ((h v).comp k).to (by ring)
lemma Gr.sum {ι : Type*} (t : Finset ι) {f : ι → E → ℝ} {a : ι → Fin 3 → ℝ} (h : ∀ i ∈ t, Gr x (f i) (a i)) :
    Gr x (fun x => ∑ i ∈ t, f i x) fun k => ∑ i ∈ t, a i k :=
  fun v => (HD.sum t fun i hi => h i hi v).to (by simp [Finset.sum_add_distrib, Finset.sum_mul])
lemma gr_r (hx : x ∈ U) (l) : Gr x (r l) fun k => if k = l then 1 else 0 := fun v => (hd_r hx l).to (by fin_cases l <;> simp)
lemma gr_s (hx : x ∈ U) : Gr x s fun _ => 2⁻¹ := fun v => (hd_s hx).to (by unfold ds; /-> ⊢ 2⁻¹ * (dr 0 v x + dr 1 v x + dr 2 v x) = (fun x => 2⁻¹) 0 * dr 0 v x + (fun x => 2⁻¹) 1 * dr 1 v x + (fun x => 2⁻¹) 2 * dr 2 v x -/ ring)
def cx : Fin 3 → ℝ := ![0, 0, 1]
lemma c_val : (cx 0 = 0 ∧ cx 1 = 0 ∧ cx 2 = 1) ∧ (cy 0 = 1 ∧ cy 1 = 1 ∧ cy 2 = 2) ∧ cz 0 = 1 ∧ cz 1 = -1 ∧ cz 2 = 0 := by
  simp [cx, cy, cz]
lemma gr_X (hx : x ∈ U) : Gr x X fun k => (cx k - 2⁻¹ * X x) / s x :=
  ((gr_r hx 2).div (gr_s hx) (s_pos hx).ne').to fun k => by fin_cases k <;> simp [cx, X] <;> ring
lemma gr_Y (hx : x ∈ U) : Gr x Y fun k => (cz k - 2⁻¹ * Y x) / s x :=
  (((gr_r hx 0).div (gr_s hx) (s_pos hx).ne').sub ((gr_r hx 1).div (gr_s hx) (s_pos hx).ne')).to
    fun k => by fin_cases k <;> simp [cz, Y] <;> ring

lemma inner3 (p q : Space) : ⟪p, q⟫ = p 0 * q 0 + p 1 * q 1 + p 2 * q 2 := by
  simp [PiLp.inner_apply, Fin.sum_univ_three, mul_comm]
lemma inner_ey (k j u) : ⟪L k (ey j), u⟫ = cy k * u j := by
  simp [L_apply, ey, un, real_inner_smul_left, EuclideanSpace.inner_single_left]
lemma inner_ez (k j u) : ⟪L k (ez j), u⟫ = cz k * u j := by
  simp [L_apply, ez, un, real_inner_smul_left, EuclideanSpace.inner_single_left]
lemma inner_L (k l x) : ⟪L k x, L l x⟫ = cy k * cy l * r 2 x ^ 2 / 4 + (cy k * cz l + cz k * cy l) * (r 0 x ^ 2 - r 1 x ^ 2) / 4 +
    cz k * cz l * (2 * r 0 x ^ 2 + 2 * r 1 x ^ 2 - r 2 x ^ 2) / 4 := by
  simp only [r_sq, c_val, ← real_inner_self_eq_norm_sq, inner3, L_apply, PiLp.add_apply, PiLp.smul_apply, smul_eq_mul]; ring

def dv (k : Fin 3) (F : ℝ) (a : Fin 3 → ℝ) (x : E) : ℝ := (2 * F + ∑ l, a l * ⟪L k x, L l x⟫ / r l x) / r k x

lemma div_formula (hx : x ∈ U) (h : Gr x f a) (k) {e : Fin 3 → E} {c : Fin 3 → ℝ} (he : ∀ k j u, ⟪L k (e j), u⟫ = c k * u j) :
    ∑ j, D (e j) (fun x => f x * dr k (e j) x) x = c k * dv k (c k * f x) (fun l => c l * a l) x := by
  have d v : HD x v (fun x => f x * dr k v x) _ := (h v).mul ((hd_inner k _).div (hd_r hx k) (hx k).ne')
  --> d : ∀ (v : E), HD x v (fun x => f x * dr k v x) ((a 0 * dr 0 v x + a 1 * dr 1 v x + a 2 * dr 2 v x) * dr k v x + f x * ((⟪(L k) v, (L k) v⟫ - ⟪(L k) v, (L k) x⟫ / r k x * dr k v x) * (r k x)⁻¹))
  have e' j : L k (e j) j = c k := by simpa [un, EuclideanSpace.inner_single_right] using he k j (un j)
  have n : ⟪L k x, L k x⟫ / r k x ^ 2 = 1 := by rw [real_inner_self_eq_norm_sq]; /-> ⊢ ‖(L k) x‖ ^ 2 / r k x ^ 2 = 1 -/ exact div_self (pow_pos (hx k) 2).ne'
  simp only [(d _).2]
  --> ⊢ ∑ x_1, ((a 0 * dr 0 (e x_1) x + a 1 * dr 1 (e x_1) x + a 2 * dr 2 (e x_1) x) * dr k (e x_1) x + f x * ((⟪(L k) (e x_1), (L k) (e x_1)⟫ - ⟪(L k) (e x_1), (L k) x⟫ / r k x * dr k (e x_1) x) * (r k x)⁻¹)) = …
  simp only [dr, he, e']
  --> ⊢ ∑ x_1, ((a 0 * (c 0 * ((L 0) x).ofLp x_1 / r 0 x) + a 1 * (c 1 * ((L 1) x).ofLp x_1 / r 1 x) + a 2 * (c 2 * ((L 2) x).ofLp x_1 / r 2 x)) * (c k * ((L k) x).ofLp x_1 / r k x) + f x * ((c k * c k - c k * ((L k) x).ofLp x_1 / r k x * (c k * ((L k) x).ofLp x_1 / r k x)) * (r k x)⁻¹)) = …
  simp only [dv, Fin.sum_univ_three, inner3] at n ⊢
  --> n : (((L k) x).ofLp 0 * ((L k) x).ofLp 0 + ((L k) x).ofLp 1 * ((L k) x).ofLp 1 + ((L k) x).ofLp 2 * ((L k) x).ofLp 2) / r k x ^ 2 = 1
  --> ⊢ (long)
  linear_combination -(c k ^ 2 * f x / r k x) * n

lemma lap_formula {G : Fin 3 → E → ℝ} {H : Fin 3 → Fin 3 → ℝ} (hx : x ∈ U) (h : ∀ x ∈ U, Gr x f fun k => G k x) (k : ∀ k, Gr x (G k) (H k)) :
    lap f x = ∑ k, (A * (cy k * dv k (cy k * G k x) (fun l => cy l * H k l) x) + B * (cz k * dv k (cz k * G k x) (fun l => cz l * H k l) x)) := by
  have d v : D v (D v f) x = ∑ k, D v (fun x => G k x * dr k v x) x :=
    ((HD.sum Finset.univ fun l _ => ⟨((k l v).mul ((Cl.unit l v).hd hx v)).1, rfl⟩).congr hx fun y hy => by
      --> v y : E;  hy : y ∈ U  ⊢ ∑ i, G i y * dr i v y = D v f y
      rw [(h y hy v).2, Fin.sum_univ_three]).2
  simp only [← div_formula hx (k _) _ inner_ey, ← div_formula hx (k _) _ inner_ez, lap, d, Fin.sum_univ_three]; ring

lemma resid_lin (hx : x ∈ U) (h : Cl true 0 f) (l : E →L[ℝ] ℝ) (e) : resid e (fun x => l x * f x) x =
    l x * resid e f x - 2 * ∑ k, (A * l (ey k) * D (ey k) f x + B * l (ez k) * D (ez k) f x) := by
  have d v : D v (D v fun x => l x * f x) x = _ := ((((h.hd hx v).smul (l v)).add ((HD.lin l).mul ((h.diff v).hd hx v))).congr hx
    fun y hy => ((HD.lin l).mul (h.hd hy v)).2.symm).2
  --> d : ∀ (v : E), D v (D v fun x => l x * f x) x = l v * D v f x + (l v * D v f x + l x * D v (D v f) x)
  simp only [resid, lap, d, Fin.sum_univ_three]; ring

lemma resid_sum {ι : Type*} (t : Finset ι) {f : ι → E → ℝ} (hx : x ∈ U) (h : ∀ i ∈ t, Cl true 0 (f i)) (e) :
    resid e (fun x => ∑ i ∈ t, f i x) x = ∑ i ∈ t, resid e (f i) x := by
  have d v : D v (D v fun x => ∑ i ∈ t, f i x) x = _ := ((HD.sum t fun i hi => ((h i hi).diff v).hd hx v).congr hx
    fun y hy => (HD.sum t fun i hi => (h i hi).hd hy v).2.symm).2
  --> d : ∀ (v : E), D v (D v fun x => ∑ i ∈ t, f i x) x = ∑ i ∈ t, D v (D v (f i)) x
  simp only [resid, lap, d, Fin.sum_univ_three, Finset.mul_sum, Finset.sum_add_distrib, Finset.sum_sub_distrib]
end

/-- `f` is a function of `s`, and `f'` is `s df/ds`. -/
def RD (f f' : E → ℝ) : Prop := Cl true 0 f ∧ ∀ x ∈ U, Gr x f fun _ => 2⁻¹ * f' x / s x
/-- `P p q` are the derivatives of a function of the shape. -/
def AD (P : ℕ → ℕ → E → ℝ) : Prop := ∀ p q, Cl false 0 (P p q) ∧
  ∀ x ∈ U, Gr x (P p q) fun k => ((cx k - 2⁻¹ * X x) * P (p + 1) q x + (cz k - 2⁻¹ * Y x) * P p (q + 1) x) / s x

def cyl (a : Fin 3) : E →L[ℝ] ℝ := (EuclideanSpace.proj a).comp (.fst ℝ _ _)
def czl (a : Fin 3) : E →L[ℝ] ℝ := (EuclideanSpace.proj a).comp (.snd ℝ _ _)
def pre (v c : ℕ) (a : Fin 3) (x : E) : ℝ := if v = 0 then 1 else if c = 0 then x.1 a else x.2 a
lemma cl_pre (v c a) : Cl false 0 (pre v c a) := by
  unfold pre; split_ifs; /-> h✝ : v = 0  ⊢ Cl false 0 fun x => 1 -/ exacts [.const 1, .lin (cyl a), .lin (czl a)]

def radOp (e : ℝ) (f0 f1 f2 : E → ℝ) (t : ℕ) (x : E) : ℝ :=
  if t = 0 then 0.17 * (s x ^ 3 * f0 x) - e * (s x ^ 2 * f0 x) else if t = 1 then coulomb * (s x ^ 1 * f0 x) else
  if t = 2 then f2 x else if t = 3 then f1 x else if t = 4 then f0 x else s x ^ 2 * f0 x
def angOp (v : ℕ) (P : ℕ → ℕ → ℕ → E → ℝ) (c t : ℕ) (x : E) : ℝ := Img v c t fun c a b p q => X x ^ a * Y x ^ b * P c p q x

section
variable {f0 f1 f2 : E → ℝ} {P : ℕ → ℕ → ℕ → E → ℝ} {x : E}
lemma resid_scalar (h0 : RD f0 f1) (h1 : RD f1 f2) (hP : ∀ c, AD (P c)) (hx : x ∈ U) (c e) :
    resid e (fun x => f0 x * P c 0 0 x) x = (∑ t ∈ Finset.range 5, radOp e f0 f1 f2 t x * angOp 0 P c t x) / om x := by
  have p p q := (hP c p q).2 x hx
  --> p : ∀ (p q : ℕ), Gr x (P c p q) fun k => ((cx k - 2⁻¹ * X x) * P c (p + 1) q x + (cz k - 2⁻¹ * Y x) * P c p (q + 1) x) / s x
  have l := lap_formula (f := fun x => f0 x * P c 0 0 x)
    (G := fun k x => (2⁻¹ * f1 x * P c 0 0 x + f0 x * ((cx k - 2⁻¹ * X x) * P c 1 0 x + (cz k - 2⁻¹ * Y x) * P c 0 1 x)) / s x) hx
    (fun x hx => ((h0.2 x hx).mul ((hP c 0 0).2 x hx)).to fun k => by ring)
    (fun k => ((((h1.2 x hx).smul 2⁻¹).mul (p 0 0)).add ((h0.2 x hx).mul ((((Gr.const (cx k)).sub ((gr_X hx).smul 2⁻¹)).mul (p 1 0)).add
      (((Gr.const (cz k)).sub ((gr_Y hx).smul 2⁻¹)).mul (p 0 1))))).div (gr_s hx) (s_pos hx).ne')
  obtain ⟨hr, _, _, _, _⟩ := r_XY hx
  --> hr : r 0 x = s x * (2 - X x + Y x) / 2 ∧ r 1 x = s x * (2 - X x - Y x) / 2 ∧ r 2 x = s x * X x
  --> left✝² : s x ≠ 0;  left✝¹ : 2 - X x + Y x ≠ 0;  left✝ : 2 - X x - Y x ≠ 0;  right✝ : X x ≠ 0
  rw [resid, l]; clear l
  simp only [dv, V, om, Fin.sum_univ_three, inner_L, c_val, hr, Finset.sum_range_succ, Finset.sum_range_zero, radOp, angOp, Img,
    Nat.reduceEqDiff, reduceIte, Op0, Op1, Op2, Op3, Op4, zero_mul, mul_zero, add_zero, zero_add, zero_div, one_mul, Nat.reduceAdd]
  generalize (0.17 : ℝ) = sg
  --> sg : ℝ  ⊢ (long)
  field_simp
  ring

lemma resid_term (h0 : RD f0 f1) (h1 : RD f1 f2) (hP : ∀ c, AD (P c)) (hx : x ∈ U) {v} (hv : v < 2) (a e) :
    resid e (fun x => ∑ c ∈ Finset.range (v + 1), pre v c a x * (f0 x * P c 0 0 x)) x =
      (∑ c ∈ Finset.range (v + 1), pre v c a x * ∑ t ∈ Finset.range 5, radOp e f0 f1 f2 t x * angOp v P c t x) / om x := by
  interval_cases v
  --> hv : 0 < 2
  --> ⊢ resid e (fun x => ∑ c ∈ Finset.range (0 + 1), pre 0 c a x * (f0 x * P c 0 0 x)) x = (∑ c ∈ Finset.range (0 + 1), pre 0 c a x * ∑ t ∈ Finset.range 5, radOp e f0 f1 f2 t x * angOp 0 P c t x) / om x
  · simpa [pre] using resid_scalar h0 h1 hP hx 0 e
  --> hv : 1 < 2
  --> ⊢ resid e (fun x => ∑ c ∈ Finset.range (1 + 1), pre 1 c a x * (f0 x * P c 0 0 x)) x = (∑ c ∈ Finset.range (1 + 1), pre 1 c a x * ∑ t ∈ Finset.range 5, radOp e f0 f1 f2 t x * angOp 1 P c t x) / om x
  have cl c : Cl true 0 fun x => f0 x * P c 0 0 x := h0.1.mul (hP c 0 0).1
  have d c v := ((h0.2 x hx).mul ((hP c 0 0).2 x hx) v).2
  have y : resid e (fun x => pre 1 0 a x * (f0 x * P 0 0 0 x)) x = x.1 a * resid e (fun x => f0 x * P 0 0 0 x) x - 2 * (A * D (ey a) (fun x => f0 x * P 0 0 0 x) x) :=
    (resid_lin hx (cl 0) (cyl a) e).trans (by simp [cyl, ey, ez, un])
  have z : resid e (fun x => pre 1 1 a x * (f0 x * P 1 0 0 x)) x = x.2 a * resid e (fun x => f0 x * P 1 0 0 x) x - 2 * (B * D (ez a) (fun x => f0 x * P 1 0 0 x) x) :=
    (resid_lin hx (cl 1) (czl a) e).trans (by simp [czl, ey, ez, un])
  rw [resid_sum _ hx fun c _ => (cl_pre 1 c a).lmul (cl c)]
  --> ⊢ ∑ i ∈ Finset.range (1 + 1), resid e (fun x => pre 1 i a x * (f0 x * P i 0 0 x)) x = …
  obtain ⟨hr, _, _, _, _⟩ := r_XY hx
  --> hr : r 0 x = s x * (2 - X x + Y x) / 2 ∧ r 1 x = s x * (2 - X x - Y x) / 2 ∧ r 2 x = s x * X x
  --> left✝² : s x ≠ 0;  left✝¹ : 2 - X x + Y x ≠ 0;  left✝ : 2 - X x - Y x ≠ 0;  right✝ : X x ≠ 0
  simp only [Finset.sum_range_succ, Finset.sum_range_zero, y, z, resid_scalar h0 h1 hP hx, d, dr, inner_ey, inner_ez]
  simp only [om, c_val, hr, radOp, angOp, Img, pre, L_apply, PiLp.add_apply, PiLp.smul_apply, smul_eq_mul,
    Nat.reduceEqDiff, reduceIte, Vec30, Vec31, Vec40, Vec41, Nat.reduceAdd]
  generalize (fun c a b p q => X x ^ a * Y x ^ b * P c p q x : Sten) = T, (0.17 : ℝ) = sg
  --> T : ℕ → ℕ → ℕ → ℕ → ℕ → ℝ;  sg : ℝ  ⊢ (long)
  field_simp
  ring

lemma norms_XY (hx : x ∈ U) : ⟪x.1, x.1⟫ = s x ^ 2 * X x ^ 2 / 4 ∧ ⟪x.1, x.2⟫ = s x ^ 2 * Y x * (2 - X x) / 4 ∧
    ⟪x.2, x.2⟫ = s x ^ 2 * (1 - X x + Y x ^ 2 / 4) := by
  have a := r_sq 0 x; have b := r_sq 1 x; have c := r_sq 2 x
  --> a : r 0 x ^ 2 = cy 0 ^ 2 * ‖x.1‖ ^ 2 + 2 * cy 0 * cz 0 * ⟪x.1, x.2⟫ + cz 0 ^ 2 * ‖x.2‖ ^ 2
  --> b : r 1 x ^ 2 = cy 1 ^ 2 * ‖x.1‖ ^ 2 + 2 * cy 1 * cz 1 * ⟪x.1, x.2⟫ + cz 1 ^ 2 * ‖x.2‖ ^ 2
  --> c : r 2 x ^ 2 = cy 2 ^ 2 * ‖x.1‖ ^ 2 + 2 * cy 2 * cz 2 * ⟪x.1, x.2⟫ + cz 2 ^ 2 * ‖x.2‖ ^ 2
  simp only [(r_XY hx).1, c_val, ← real_inner_self_eq_norm_sq] at a b c
  --> a : (s x * (2 - X x + Y x) / 2) ^ 2 = 1 ^ 2 * ⟪x.1, x.1⟫ + 2 * 1 * 1 * ⟪x.1, x.2⟫ + 1 ^ 2 * ⟪x.2, x.2⟫
  --> b : (s x * (2 - X x - Y x) / 2) ^ 2 = 1 ^ 2 * ⟪x.1, x.1⟫ + 2 * 1 * -1 * ⟪x.1, x.2⟫ + (-1) ^ 2 * ⟪x.2, x.2⟫
  --> c : (s x * X x) ^ 2 = 2 ^ 2 * ⟪x.1, x.1⟫ + 2 * 2 * 0 * ⟪x.1, x.2⟫ + 0 ^ 2 * ⟪x.2, x.2⟫
  refine ⟨?_, ?_, ?_⟩ <;> linarith

lemma metric_term (hx : x ∈ U) {v} (hv : v < 2) (G : ℕ → ℝ) :
    ∑ a, (∑ c ∈ Finset.range (v + 1), pre v c a x * (f0 x * P c 0 0 x)) * ∑ c ∈ Finset.range (v + 1), pre v c a x * G c =
      3 ^ (1 - v) * ∑ c ∈ Finset.range (v + 1), s x ^ (2 * v) * (f0 x * angOp v P c 5 x * G c) := by
  obtain ⟨a, b, c⟩ := norms_XY hx
  --> a : ⟪x.1, x.1⟫ = s x ^ 2 * X x ^ 2 / 4;  b : ⟪x.1, x.2⟫ = s x ^ 2 * Y x * (2 - X x) / 4
  --> c : ⟪x.2, x.2⟫ = s x ^ 2 * (1 - X x + Y x ^ 2 / 4)
  rw [inner3] at a b c
  --> a : x.1.ofLp 0 * x.1.ofLp 0 + x.1.ofLp 1 * x.1.ofLp 1 + x.1.ofLp 2 * x.1.ofLp 2 = s x ^ 2 * X x ^ 2 / 4
  --> b : x.1.ofLp 0 * x.2.ofLp 0 + x.1.ofLp 1 * x.2.ofLp 1 + x.1.ofLp 2 * x.2.ofLp 2 = s x ^ 2 * Y x * (2 - X x) / 4
  --> c : x.2.ofLp 0 * x.2.ofLp 0 + x.2.ofLp 1 * x.2.ofLp 1 + x.2.ofLp 2 * x.2.ofLp 2 = s x ^ 2 * (1 - X x + Y x ^ 2 / 4)
  interval_cases v
  --> hv : 0 < 2
  --> ⊢ ∑ a, (∑ c ∈ Finset.range (0 + 1), pre 0 c a x * (f0 x * P c 0 0 x)) * ∑ c ∈ Finset.range (0 + 1), pre 0 c a x * G c = 3 ^ (1 - 0) * ∑ c ∈ Finset.range (0 + 1), s x ^ (2 * 0) * (f0 x * angOp 0 P c 5 x * G c)
  · simp [pre, angOp, Img]
  --> hv : 1 < 2
  --> ⊢ ∑ a, (∑ c ∈ Finset.range (1 + 1), pre 1 c a x * (f0 x * P c 0 0 x)) * ∑ c ∈ Finset.range (1 + 1), pre 1 c a x * G c = 3 ^ (1 - 1) * ∑ c ∈ Finset.range (1 + 1), s x ^ (2 * 1) * (f0 x * angOp 1 P c 5 x * G c)
  simp only [Finset.sum_range_succ, Finset.sum_range_zero, Fin.sum_univ_three, pre, angOp, Img, Nat.reduceEqDiff, reduceIte, Vec50, Vec51]
  linear_combination f0 x * (P 0 0 0 x * G 0 * a + (P 0 0 0 x * G 1 + P 1 0 0 x * G 0) * b + P 1 0 0 x * G 1 * c)

lemma metric_le (hx : x ∈ U) {v} (hv : v < 2) (G : ℕ → ℝ) :
    ∑ a, (∑ c ∈ Finset.range (v + 1), pre v c a x * G c) * ∑ c ∈ Finset.range (v + 1), pre v c a x * G c ≤
      3 ^ (1 - v) * ∑ c ∈ Finset.range (v + 1), s x ^ (2 * v) * (G c * G c) := by
  interval_cases v
  --> hv : 0 < 2
  --> ⊢ ∑ a, (∑ c ∈ Finset.range (0 + 1), pre 0 c a x * G c) * ∑ c ∈ Finset.range (0 + 1), pre 0 c a x * G c ≤ 3 ^ (1 - 0) * ∑ c ∈ Finset.range (0 + 1), s x ^ (2 * 0) * (G c * G c)
  · simp [pre]
  --> hv : 1 < 2
  --> ⊢ ∑ a, (∑ c ∈ Finset.range (1 + 1), pre 1 c a x * G c) * ∑ c ∈ Finset.range (1 + 1), pre 1 c a x * G c ≤ 3 ^ (1 - 1) * ∑ c ∈ Finset.range (1 + 1), s x ^ (2 * 1) * (G c * G c)
  have a k := pow_le_pow_left₀ (r_nonneg k x) (r_le k x) 2
  --> a : ∀ (k : Fin 3), r k x ^ 2 ≤ s x ^ 2
  have b := mul_le_mul_of_nonneg_right (add_le_add (a 0) (a 1)) (show 0 ≤ G 0 ^ 2 + G 1 ^ 2 by positivity)
  --> b : (r 0 x ^ 2 + r 1 x ^ 2) * (G 0 ^ 2 + G 1 ^ 2) ≤ (s x ^ 2 + s x ^ 2) * (G 0 ^ 2 + G 1 ^ 2)
  simp only [r_sq, c_val, ← real_inner_self_eq_norm_sq, inner3] at b
  simp only [Finset.sum_range_succ, Finset.sum_range_zero, Fin.sum_univ_three, pre, Nat.reduceEqDiff, reduceIte]
  --> ⊢ (0 + x.1.ofLp 0 * G 0 + x.2.ofLp 0 * G 1) * (0 + x.1.ofLp 0 * G 0 + x.2.ofLp 0 * G 1) + (0 + x.1.ofLp 1 * G 0 + x.2.ofLp 1 * G 1) * (0 + x.1.ofLp 1 * G 0 + x.2.ofLp 1 * G 1) + (0 + x.1.ofLp 2 * G 0 + x.2.ofLp 2 * G 1) * (0 + x.1.ofLp 2 * G 0 + x.2.ofLp 2 * G 1) ≤ 3 ^ (1 - 1) * (0 + s x ^ (2 * 1) * (G 0 * G 0) + s x ^ (2 * 1) * (G 1 * G 1))
  have c a := sq_nonneg (x.1 a * G 1 - x.2 a * G 0)
  --> c : ∀ (a : Fin 3), 0 ≤ (x.1.ofLp a * G 1 - x.2.ofLp a * G 0) ^ 2
  linear_combination b / 2 + c 0 + c 1 + c 2
end

/-! ## The integrals, from integration by parts and scaling -/

def prim (a : ℝ) (n : ℕ) (x : E) : ℝ := s x ^ n * Real.exp (-a * s x)
lemma rd_prim {a} (h : 0 < a) (n) : RD (prim a n) fun x => n * prim a n x - a * prim a (n + 1) x :=
  ⟨(Cl.size.pow n).lmul (.exp h), fun x hx => (((gr_s hx).comp (hasDerivAt_pow n _)).mul
    (((gr_s hx).smul (-a)).comp (Real.hasDerivAt_exp _))).to fun _ => by
      --> ⊢ ↑n * s x ^ (n - 1) * 2⁻¹ * Real.exp (-a * s x) + s x ^ n * (Real.exp (-a * s x) * (-a * 2⁻¹)) = 2⁻¹ * (fun x => ↑n * prim a n x - a * prim a (n + 1) x) x / s x
      have := s_pos hx
      --> this : 0 < s x
      simp only [prim]; generalize Real.exp _ = t
      --> t : ℝ
      --> ⊢ ↑n * s x ^ (n - 1) * 2⁻¹ * t + s x ^ n * (t * (-a * 2⁻¹)) = 2⁻¹ * (↑n * (s x ^ n * t) - a * (s x ^ (n + 1) * t)) / s x
      cases n <;> simp <;> field_simp <;> ring⟩
def dpow (i p : ℕ) (t : ℝ) : ℝ := i.descFactorial p * t ^ (i - p)
lemma dpow_deriv (i p t) : HasDerivAt (dpow i p) (dpow i (p + 1) t) t :=
  ((hasDerivAt_pow (i - p) t).const_mul _).congr_deriv (by simp only [dpow, Nat.descFactorial_succ, Nat.cast_mul, Nat.sub_sub]; ring)
lemma ad_mono (i j) : AD fun p q x => dpow i p (X x) * dpow j q (Y x) := fun p q =>
  ⟨((cl_X.pow _).smul _).lmul ((cl_Y.pow _).smul _), fun x hx =>
    (((gr_X hx).comp (dpow_deriv i p _)).mul ((gr_Y hx).comp (dpow_deriv j q _))).to fun _ => by ring⟩

lemma Cl.div_om {f} (h : Cl true 0 f) : Cl true 2 fun x => f x / om x :=
  (h.mul (((((Cl.invr 0).mul (.invr 1)).add ((Cl.invr 0).mul (.invr 2))).add ((Cl.invr 1).mul (.invr 2))).smul 2⁻¹)).congr fun x hx => by
    --> ⊢ f x * (2⁻¹ * ((r 0 x)⁻¹ * (r 1 x)⁻¹ + (r 0 x)⁻¹ * (r 2 x)⁻¹ + (r 1 x)⁻¹ * (r 2 x)⁻¹)) = f x / om x
    have := hx 0; have := hx 1; have := hx 2; unfold om s; field_simp; /-> this✝¹ : 0 < r 0 x;  this✝ : 0 < r 1 x;  this : 0 < r 2 x  ⊢ f x * (r 2 x + r 1 x + r 0 x) = f x * (r 0 x + r 1 x + r 2 x) -/ ring

/-- A Hardy inequality, from the comparison function `s ^ (-g) * exp (-b * s)`. -/
lemma hardy_Q {g b h : ℝ} (hg : 0 ≤ 2 * g - 1) (hb : 0 ≤ b) (hh : 0 < h)
    (q1 : ∀ t, 0 ≤ g ^ 2 * B * t ^ 2 + (g * (B - 3 * A) - g ^ 2 * (A + B)) * t + (4 * A * g - h))
    (q2 : ∀ t, 0 ≤ (b * (2 * g - 1) * B + 0.75 * coulomb) * t ^ 2 + (b * (B - 3 * A - (2 * g - 1) * (A + B)) - coulomb) * t + (4 * A * b - coulomb))
    (e f) (hf : Cl true 0 f) : ∃ I, HI volume (fun x => f x ^ 2 / om x) I ∧ I ≤ h⁻¹ * (Q e f f + (e + b ^ 2 * (4 * A + B)) * ip f f) := by
  have hI := (Cl.div_om (hf.mul hf)).int
  --> hI : HI volume (fun x => f x * f x / om x) (∫ (x : E), f x * f x / om x)
  refine ⟨_, hI.cast (fun _ => by rw [sq]) rfl, (le_inv_mul_iff₀ hh).2 ?_⟩
  --> ⊢ h * ∫ (x : E), f x * f x / om x ≤ Q e f f + (e + b ^ 2 * (4 * A + B)) * ip f f
  have i v : Cl true 1 fun x => f x * f x * (g / s x + b) * ds v x := ((hf.mul hf).mul ((Cl.invs.smul g).add (Cl.const b).up)).mul (.dsize v)
  refine le_trans (by simp) (((hI.smul h).sub (HI.sum Finset.univ fun k _ => (((i (ey k)).ibp (ey k)).smul A).add (((i (ez k)).ibp (ez k)).smul B))).leU
    ((hi_Q hf hf e).add ((hi_ip hf hf).smul _)) fun x hx => ?_)
  --> x : E;  hx : x ∈ U
  --> ⊢ h * (f x * f x / om x) - ∑ i, (A * D (ey i) (fun x => f x * f x * (g / s x + b) * ds (ey i) x) x + B * D (ez i) (fun x => f x * f x * (g / s x + b) * ds (ez i) x) x) ≤ dens e f f x + (e + b ^ 2 * (4 * A + B)) * (f x * f x)
  obtain ⟨hr, _, _, _, _⟩ := r_XY hx
  --> hr : r 0 x = s x * (2 - X x + Y x) / 2 ∧ r 1 x = s x * (2 - X x - Y x) / 2 ∧ r 2 x = s x * X x
  --> left✝² : s x ≠ 0;  left✝¹ : 2 - X x + Y x ≠ 0;  left✝ : 2 - X x - Y x ≠ 0;  right✝ : X x ≠ 0
  have p := s_pos hx; have o := om_pos hx; have := A_pos; have := B_pos; have := k_nonneg
  --> p : 0 < s x;  o : 0 < om x;  this✝¹ : 0 < A;  this✝ : 0 < B;  this : 0 ≤ coulomb
  have d v := ((((hf.hd hx v).mul (hf.hd hx v)).mul (((HD.const g).div (hd_s hx) p.ne').add (.const b))).mul
    (((Cl.size.diff v).hd hx v).congr hx (g := ds v) fun y hy => (hd_s hy).2)).2
  --> d : ∀ (v : E), D v (fun x => f x * f x * (g / s x + b) * ds v x) x = ((D v f x * f x + f x * D v f x) * (g / s x + b) + f x * f x * ((0 - g / s x * ds v x) * (s x)⁻¹ + 0)) * ds v x + f x * f x * (g / s x + b) * D v (D v s) x
  have l1 : lap s x = s x * (4 * A + (B - 3 * A) * X x + (A * (X x - Y x ^ 2) + B * X x * (1 - X x))) / om x := by
    rw [lap_formula (G := fun _ _ => 2⁻¹) hx (fun _ => gr_s) fun _ => .const _]
    --> ⊢ ∑ k, (A * (cy k * dv k (cy k * 2⁻¹) (fun l => cy l * 0) x) + B * (cz k * dv k (cz k * 2⁻¹) (fun l => cz l * 0) x)) = …
    simp only [dv, om, Fin.sum_univ_three, c_val, hr]; field_simp; ring
  have l2 : ∑ k, (A * ds (ey k) x ^ 2 + B * ds (ez k) x ^ 2) = s x ^ 2 * (A * (X x - Y x ^ 2) + B * X x * (1 - X x)) / om x := by
    trans ∑ k, ∑ l, (A * cy k * cy l + B * cz k * cz l) * ⟪L k x, L l x⟫ / (4 * r k x * r l x)
    --> ⊢ … = ∑ k, ∑ l, (A * cy k * cy l + B * cz k * cz l) * ⟪(L k) x, (L l) x⟫ / (4 * r k x * r l x)
    · simp only [ds, dr, inner_ey, inner_ez]; simp only [Fin.sum_univ_three, inner3, c_val]; ring
    --> ⊢ ∑ k, ∑ l, (A * cy k * cy l + B * cz k * cz l) * ⟪(L k) x, (L l) x⟫ / (4 * r k x * r l x) = …
    simp only [om, Fin.sum_univ_three, inner_L, c_val, hr]; field_simp; ring
  have l3 : V x = 0.17 * s x - coulomb * s x * (1 + X x - 3 / 4 * X x ^ 2 - Y x ^ 2 / 4) / om x := by
    rw [V]; congr 1; simp only [om, Fin.sum_univ_three, hr]; field_simp; /-> ⊢ coulomb * (2 * X x * (2 - X x - Y x + (2 - X x + Y x)) + (2 - X x + Y x) * (2 - X x - Y x)) * 4 = coulomb * 2 ^ 2 * ((1 + X x) * 4 - X x ^ 2 * 3 - Y x ^ 2) -/ ring
  have l4 : s x ^ 2 * X x * (2 - X x + Y x) * (2 - X x - Y x) / 4 / om x = 1 := by simp only [om, hr]; field_simp; /-> ⊢ 2 ^ 2 = 4 -/ ring
  have u0 : 0 ≤ X x - Y x := nonneg_of_mul_nonneg_right (by linarith only [hr.1, r_le 0 x]) p
  have u1 : 0 ≤ X x + Y x := nonneg_of_mul_nonneg_right (by linarith only [hr.2.1, r_le 1 x]) p
  have u2 : 0 ≤ 1 - X x := nonneg_of_mul_nonneg_right (by linarith only [hr.2.2, r_le 2 x]) p
  have u3 : 0 ≤ X x := by linarith only [u0, u1]
  have pos {a c : ℝ} (_ : 0 ≤ a) (_ : 0 ≤ c) : 0 ≤ ∑ k, (A * (D (ey k) f x + f x * (g / s x + b) * ds (ey k) x) ^ 2 + B * (D (ez k) f x + f x * (g / s x + b) * ds (ez k) x) ^ 2) +
      f x ^ 2 * (0.17 * s x + (a + g ^ 2 * A * Y x ^ 2 + s x * (c + (b * (2 * g - 1) * A + coulomb / 4) * Y x ^ 2) +
        b ^ 2 * s x ^ 2 * (A * (1 - X x) * (X x * (2 + (1 - X x)) + Y x ^ 2) + B * X x * (X x - Y x) * (X x + Y x) / 4)) / om x) := by positivity
  replace pos := pos (q1 (X x)) (q2 (X x))
  --> pos : 0 ≤ … + f x ^ 2 * (0.17 * s x + (g ^ 2 * B * X x ^ 2 + (g * (B - 3 * A) - g ^ 2 * (A + B)) * X x + (4 * A * g - h) + g ^ 2 * A * Y x ^ 2 + s x * ((b * (2 * g - 1) * B + 0.75 * coulomb) * X x ^ 2 + (b * (B - 3 * A - (2 * g - 1) * (A + B)) - coulomb) * X x + (4 * A * b - coulomb) + …) + …) / om x)
  simp only [d, dens, lap, Fin.sum_univ_three] at pos l1 l2 ⊢
  --> pos : 0 ≤ A * (D (ey 0) f x + f x * (g / s x + b) * ds (ey 0) x) ^ 2 + B * (D (ez 0) f x + f x * (g / s x + b) * ds (ez 0) x) ^ 2 + (A * (D (ey 1) f x + f x * (g / s x + b) * ds (ey 1) x) ^ 2 + B * (D (ez 1) f x + f x * (g / s x + b) * ds (ez 1) x) ^ 2) + (A * (D (ey 2) f x + f x * (g / s x + b) * ds (ey 2) x) ^ 2 + B * (D (ez 2) f x + f x * (g / s x + b) * ds (ez 2) x) ^ 2) + …
  --> l1 : A * D (ey 0) (D (ey 0) s) x + B * D (ez 0) (D (ez 0) s) x + (A * D (ey 1) (D (ey 1) s) x + B * D (ez 1) (D (ez 1) s) x) + (A * D (ey 2) (D (ey 2) s) x + B * D (ez 2) (D (ez 2) s) x) = …
  --> l2 : A * ds (ey 0) x ^ 2 + B * ds (ez 0) x ^ 2 + (A * ds (ey 1) x ^ 2 + B * ds (ez 1) x ^ 2) + (A * ds (ey 2) x ^ 2 + B * ds (ez 2) x ^ 2) = …
  --> ⊢ (long)
  generalize hw : g / s x = w at pos
  --> w : ℝ;  hw : g / s x = w
  --> pos : 0 ≤ A * (D (ey 0) f x + f x * (w + b) * ds (ey 0) x) ^ 2 + B * (D (ez 0) f x + f x * (w + b) * ds (ez 0) x) ^ 2 + (A * (D (ey 1) f x + f x * (w + b) * ds (ey 1) x) ^ 2 + B * (D (ez 1) f x + f x * (w + b) * ds (ez 1) x) ^ 2) + (A * (D (ey 2) f x + f x * (w + b) * ds (ey 2) x) ^ 2 + B * (D (ez 2) f x + f x * (w + b) * ds (ez 2) x) ^ 2) + …
  --> ⊢ (long)
  obtain rfl : g = w * s x := by rw [← hw]; /-> ⊢ g = g / s x * s x -/ field_simp
  have l5 : (s x)⁻¹ * s x = 1 := by field_simp
  linear_combination pos + f x ^ 2 * (-(w + b) * l1 + ((w + b) ^ 2 + w / s x) * l2 - l3 + b ^ 2 * (4 * A + B) * l4 +
    w * s x * (A * (X x - Y x ^ 2) + B * X x * (1 - X x)) / om x * l5)

def Mo (a : ℝ) (n i j : ℕ) : ℝ := ∫ x, prim a n x * (X x ^ i * Y x ^ j) / om x
lemma hi_Mo {a} (h : 0 < a) (n i j) : HI volume (fun x => prim a n x * (X x ^ i * Y x ^ j) / om x) (Mo a n i j) :=
  (Cl.div_om ((rd_prim h n).1.mul ((cl_X.pow i).lmul (cl_Y.pow j)))).int

lemma Mo_scale {a} (h : 0 < a) (n i j) : Mo a n i j * a ^ (n + 4) = Mo 1 n i j := by
  have e := Measure.integral_comp_smul (volume : Measure E) (fun x => prim 1 n x * (X x ^ i * Y x ^ j) / om x) a
  --> e : ∫ (x : E), prim 1 n (a • x) * (X (a • x) ^ i * Y (a • x) ^ j) / om (a • x) = |(a ^ Module.finrank ℝ E)⁻¹| • ∫ (x : E), prim 1 n x * (X x ^ i * Y x ^ j) / om x
  have hr k x : r k (a • x) = a * r k x := by simp [r, norm_smul, h.le]
  have hs x : s (a • x) = a * s x := by simp only [s, hr]; /-> ⊢ (a * r 0 x + a * r 1 x + a * r 2 x) / 2 = a * ((r 0 x + r 1 x + r 2 x) / 2) -/ ring
  rw [(((hi_Mo h n i j).smul (a ^ n / a ^ 2)).castU (g := fun x => prim 1 n (a • x) * (X (a • x) ^ i * Y (a • x) ^ j) / om (a • x)) (fun x hx => by
    --> x : E;  hx : x ∈ U
    --> ⊢ a ^ n / a ^ 2 * (prim a n x * (X x ^ i * Y x ^ j) / om x) = prim 1 n (a • x) * (X (a • x) ^ i * Y (a • x) ^ j) / om (a • x)
    simp only [prim, X, Y, om, hr, hs, mul_div_mul_left _ _ h.ne', mul_pow, neg_mul, one_mul]; field_simp) rfl).2, ← Mo] at e
  --> e : a ^ n / a ^ 2 * Mo a n i j = |(a ^ Module.finrank ℝ E)⁻¹| • Mo 1 n i j
  simp [abs_of_pos h] at e
  --> e : a ^ n / a ^ 2 * Mo a n i j = (a ^ 6)⁻¹ * Mo 1 n i j
  field_simp at e
  --> e : a ^ n * a ^ 4 * Mo a n i j = Mo 1 n i j
  linear_combination e

lemma Mo_succ (n i) : Mo 1 (n + 1) i 0 = (n + 4) * Mo 1 n i 0 := by
  have m : IsLocalMax (fun a : ℝ => (Mo 1 n i 0 - (a - 1) * Mo 1 (n + 1) i 0) * a ^ (n + 4)) 1 := by
    filter_upwards [lt_mem_nhds one_pos] with a (h : (0 : ℝ) < a)
    --> a : ℝ;  h : 0 < a  ⊢ … ≤ (Mo 1 n i 0 - (1 - 1) * Mo 1 (n + 1) i 0) * 1 ^ (n + 4)
    refine le_trans (mul_le_mul_of_nonneg_right ?_ (by positivity)) ((Mo_scale h n i 0).le.trans (by simp))
    --> ⊢ Mo 1 n i 0 - (a - 1) * Mo 1 (n + 1) i 0 ≤ Mo a n i 0
    refine ((hi_Mo one_pos n i 0).sub ((hi_Mo one_pos (n + 1) i 0).smul (a - 1))).leU (hi_Mo h n i 0) fun x hx => ?_
    --> x : E;  hx : x ∈ U
    --> ⊢ prim 1 n x * (X x ^ i * Y x ^ 0) / om x - (a - 1) * (prim 1 (n + 1) x * (X x ^ i * Y x ^ 0) / om x) ≤ prim a n x * (X x ^ i * Y x ^ 0) / om x
    have p : 0 ≤ s x ^ n * Real.exp (-1 * s x) * X x ^ i / om x := by
      have := s_pos hx; have := om_pos hx; have := hx 2; unfold X; /-> this✝¹ : 0 < s x;  this✝ : 0 < om x;  this : 0 < r 2 x  ⊢ 0 ≤ s x ^ n * Real.exp (-1 * s x) * (r 2 x / s x) ^ i / om x -/ positivity
    simp only [prim]
    --> ⊢ s x ^ n * Real.exp (-1 * s x) * (X x ^ i * Y x ^ 0) / om x - (a - 1) * (s x ^ (n + 1) * Real.exp (-1 * s x) * (X x ^ i * Y x ^ 0) / om x) ≤ s x ^ n * Real.exp (-a * s x) * (X x ^ i * Y x ^ 0) / om x
    rw [show -a * s x = -1 * s x + (1 - a) * s x by ring, Real.exp_add]
    --> ⊢ … ≤ s x ^ n * (Real.exp (-1 * s x) * Real.exp ((1 - a) * s x)) * (X x ^ i * Y x ^ 0) / om x
    linear_combination mul_le_mul_of_nonneg_left (Real.add_one_le_exp ((1 - a) * s x)) p
  have := m.hasDerivAt_eq_zero (((((hasDerivAt_id' 1).sub_const 1).mul_const _).const_sub _).mul (hasDerivAt_pow _ _))
  --> this : -(1 * Mo 1 (n + 1) i 0) * 1 ^ (n + 4) + (Mo 1 n i 0 - (1 - 1) * Mo 1 (n + 1) i 0) * (↑(n + 4) * 1 ^ (n + 4 - 1)) = 0
  simp at this; /-> this : -Mo 1 (n + 1) i 0 + Mo 1 n i 0 * (↑n + 4) = 0 -/ linarith

lemma shape_ibp (n i j : ℕ) (k : Fin 3) : ∃ F, HI volume F 0 ∧ ∀ x ∈ U, F x = cz k * dv k (cz k * (prim 1 n x * (X x ^ i * Y x ^ j) / r 2 x))
    (fun l => cz l * (2⁻¹ * ((n - i - j) * prim 1 n x - prim 1 (n + 1) x) * (X x ^ i * Y x ^ j) + cz l * prim 1 n x * X x ^ i * j * Y x ^ (j - 1)) / (s x * r 2 x)) x := by
  have c v : Cl true 1 fun x => prim 1 n x * (X x ^ i * Y x ^ j) / r 2 x * dr k v x :=
    (((rd_prim one_pos n).1.mul ((cl_X.pow i).lmul (cl_Y.pow j))).mul (.invr 2)).mul (.unit k v)
  refine ⟨_, (HI.sum Finset.univ fun l _ => (c (ez l)).ibp (ez l)).cast (fun _ => rfl) (by simp), fun x hx => ?_⟩
  --> x : E;  hx : x ∈ U
  --> ⊢ ∑ i_1, D (ez i_1) (fun x => prim 1 n x * (X x ^ i * Y x ^ j) / r 2 x * dr k (ez i_1) x) x = …
  rw [div_formula hx ((((rd_prim one_pos n).2 x hx).mul (((gr_X hx).comp (hasDerivAt_pow i _)).mul
    ((gr_Y hx).comp (hasDerivAt_pow j _)))).div (gr_r hx 2) (hx 2).ne') k inner_ez]
  --> ⊢ cz k * dv k … (fun l => cz l * ((2⁻¹ * (fun x => ↑n * prim 1 n x - 1 * prim 1 (n + 1) x) x / s x * (X x ^ i * Y x ^ j) + prim 1 n x * (↑i * X x ^ (i - 1) * ((cx l - 2⁻¹ * X x) / s x) * Y x ^ j + X x ^ i * (↑j * Y x ^ (j - 1) * ((cz l - 2⁻¹ * Y x) / s x))) - prim 1 n x * (X x ^ i * Y x ^ j) / r 2 x * if l = 2 then 1 else 0) / r 2 x)) x = cz k * dv k (cz k * (prim 1 n x * (X x ^ i * Y x ^ j) / r 2 x)) … x
  congr 2; funext l
  --> l : Fin 3  ⊢ (long)
  have p (i : ℕ) (t : ℝ) : i * t ^ (i - 1) * t = i * t ^ i := by cases i <;> simp [pow_succ, mul_assoc]
  have q : prim 1 n x / (2 * s x * r 2 x) * (i * X x ^ (i - 1) * X x * Y x ^ j + j * Y x ^ (j - 1) * Y x * X x ^ i) =
    prim 1 n x / (2 * s x * r 2 x) * (i * X x ^ i * Y x ^ j + j * Y x ^ j * X x ^ i) := by rw [p, p]
  fin_cases l <;> simp [cz, cx]
  --> ⊢ (2⁻¹ * (↑n * prim 1 n x - prim 1 (n + 1) x) / s x * (X x ^ i * Y x ^ j) + prim 1 n x * (↑i * X x ^ (i - 1) * (-(2⁻¹ * X x) / s x) * Y x ^ j + X x ^ i * (↑j * Y x ^ (j - 1) * ((1 - 2⁻¹ * Y x) / s x)))) / r 2 x = (… + prim 1 n x * X x ^ i * ↑j * Y x ^ (j - 1)) / (s x * r 2 x)
  · linear_combination -q
  --> ⊢ -((2⁻¹ * (↑n * prim 1 n x - prim 1 (n + 1) x) / s x * (X x ^ i * Y x ^ j) + prim 1 n x * (↑i * X x ^ (i - 1) * (-(2⁻¹ * X x) / s x) * Y x ^ j + X x ^ i * (↑j * Y x ^ (j - 1) * ((-1 - 2⁻¹ * Y x) / s x)))) / r 2 x) = (prim 1 n x * X x ^ i * ↑j * Y x ^ (j - 1) + -(… * (X x ^ i * Y x ^ j))) / (s x * r 2 x)
  · linear_combination q

lemma Mo_X (n i : ℕ) : (i + 3) * Mo 1 n (i + 1) 0 = (i + 2) * Mo 1 n i 0 := by
  obtain ⟨F, hF, eF⟩ := shape_ibp n i 0 0; obtain ⟨G, hG, eG⟩ := shape_ibp n i 0 1
  --> F : E → ℝ;  hF : HI volume F 0
  --> eF : ∀ x ∈ U, F x = cz 0 * dv 0 (cz 0 * (prim 1 n x * (X x ^ i * Y x ^ 0) / r 2 x)) (fun l => cz l * (2⁻¹ * ((↑n - ↑i - ↑0) * prim 1 n x - prim 1 (n + 1) x) * (X x ^ i * Y x ^ 0) + cz l * prim 1 n x * X x ^ i * ↑0 * Y x ^ (0 - 1)) / (s x * r 2 x)) x
  --> G : E → ℝ;  hG : HI volume G 0
  --> eG : ∀ x ∈ U, G x = cz 1 * dv 1 (cz 1 * (prim 1 n x * (X x ^ i * Y x ^ 0) / r 2 x)) (fun l => cz l * (2⁻¹ * ((↑n - ↑i - ↑0) * prim 1 n x - prim 1 (n + 1) x) * (X x ^ i * Y x ^ 0) + cz l * prim 1 n x * X x ^ i * ↑0 * Y x ^ (0 - 1)) / (s x * r 2 x)) x
  have m n i := hi_Mo one_pos n i 0
  --> m : ∀ (n i : ℕ), HI volume (fun x => prim 1 n x * (X x ^ i * Y x ^ 0) / om x) (Mo 1 n i 0)
  have := ((hF.add hG).smul 2⁻¹).eqU ((((m n i).smul (2 + n - i)).sub ((m n (i + 1)).smul (1 + n - i))).sub
    ((m (n + 1) i).sub (m (n + 1) (i + 1)))) fun x hx => by
      --> x : E;  hx : x ∈ U
      --> ⊢ 2⁻¹ * (F x + G x) = (2 + ↑n - ↑i) * (prim 1 n x * (X x ^ i * Y x ^ 0) / om x) - (1 + ↑n - ↑i) * (prim 1 n x * (X x ^ (i + 1) * Y x ^ 0) / om x) - (prim 1 (n + 1) x * (X x ^ i * Y x ^ 0) / om x - prim 1 (n + 1) x * (X x ^ (i + 1) * Y x ^ 0) / om x)
      obtain ⟨hr, _, _, _, _⟩ := r_XY hx
      --> hr : r 0 x = s x * (2 - X x + Y x) / 2 ∧ r 1 x = s x * (2 - X x - Y x) / 2 ∧ r 2 x = s x * X x
      --> left✝² : s x ≠ 0;  left✝¹ : 2 - X x + Y x ≠ 0;  left✝ : 2 - X x - Y x ≠ 0;  right✝ : X x ≠ 0
      simp only [eF x hx, eG x hx, dv, om, Fin.sum_univ_three, inner_L, c_val, hr, Nat.cast_zero]
      field_simp; ring
  --> this : 2⁻¹ * (0 + 0) = (2 + ↑n - ↑i) * Mo 1 n i 0 - (1 + ↑n - ↑i) * Mo 1 n (i + 1) 0 - (Mo 1 (n + 1) i 0 - Mo 1 (n + 1) (i + 1) 0)
  rw [Mo_succ, Mo_succ] at this; /-> this : 2⁻¹ * (0 + 0) = … - ((↑n + 4) * Mo 1 n i 0 - (↑n + 4) * Mo 1 n (i + 1) 0) -/ linarith

lemma Mo_Y (n i j) : ((j : ℕ) + 2) * Mo 1 n i (j + 1) = j * Mo 1 n (i + 2) (j - 1) := by
  obtain ⟨F, hF, eF⟩ := shape_ibp n i j 0; obtain ⟨G, hG, eG⟩ := shape_ibp n i j 1
  --> F : E → ℝ;  hF : HI volume F 0
  --> eF : ∀ x ∈ U, F x = cz 0 * dv 0 (cz 0 * (prim 1 n x * (X x ^ i * Y x ^ j) / r 2 x)) (fun l => cz l * (2⁻¹ * ((↑n - ↑i - ↑j) * prim 1 n x - prim 1 (n + 1) x) * (X x ^ i * Y x ^ j) + cz l * prim 1 n x * X x ^ i * ↑j * Y x ^ (j - 1)) / (s x * r 2 x)) x
  --> G : E → ℝ;  hG : HI volume G 0
  --> eG : ∀ x ∈ U, G x = cz 1 * dv 1 (cz 1 * (prim 1 n x * (X x ^ i * Y x ^ j) / r 2 x)) (fun l => cz l * (2⁻¹ * ((↑n - ↑i - ↑j) * prim 1 n x - prim 1 (n + 1) x) * (X x ^ i * Y x ^ j) + cz l * prim 1 n x * X x ^ i * ↑j * Y x ^ (j - 1)) / (s x * r 2 x)) x
  have m i j := hi_Mo one_pos n i j
  --> m : ∀ (i j : ℕ), HI volume (fun x => prim 1 n x * (X x ^ i * Y x ^ j) / om x) (Mo 1 n i j)
  have := (hF.sub hG).eqU (((m (i + 2) (j - 1)).smul j).sub ((m i (j + 1)).smul (j + 2))) fun x hx => by
    --> x : E;  hx : x ∈ U
    --> ⊢ F x - G x = ↑j * (prim 1 n x * (X x ^ (i + 2) * Y x ^ (j - 1)) / om x) - (↑j + 2) * (prim 1 n x * (X x ^ i * Y x ^ (j + 1)) / om x)
    obtain ⟨hr, _, _, _, _⟩ := r_XY hx
    --> hr : r 0 x = s x * (2 - X x + Y x) / 2 ∧ r 1 x = s x * (2 - X x - Y x) / 2 ∧ r 2 x = s x * X x
    --> left✝² : s x ≠ 0;  left✝¹ : 2 - X x + Y x ≠ 0;  left✝ : 2 - X x - Y x ≠ 0;  right✝ : X x ≠ 0
    simp only [eF x hx, eG x hx, dv, om, Fin.sum_univ_three, inner_L, c_val, hr]
    cases j <;> simp only [Nat.cast_zero, Nat.add_sub_cancel] <;> field_simp <;> ring
  --> this : 0 - 0 = ↑j * Mo 1 n (i + 2) (j - 1) - (↑j + 2) * Mo 1 n i (j + 1)
  linarith

def c0 : ℝ := Mo 1 0 0 0 / 3
lemma c0_pos : 0 < c0 := by
  have p : ∀ᵐ x : E, 0 < prim 1 0 x * (X x ^ 0 * Y x ^ 0) / om x := aeU.mono fun x hx => by
    --> x : E;  hx : x ∈ U  ⊢ 0 < prim 1 0 x * (X x ^ 0 * Y x ^ 0) / om x
    have := om_pos hx; simp only [prim, pow_zero]; /-> this : 0 < om x  ⊢ 0 < 1 * Real.exp (-1 * s x) * (1 * 1) / om x -/ positivity
  refine div_pos ((integral_nonneg_of_ae (p.mono fun _ h => h.le)).lt_of_ne' fun h => ?_) three_pos
  --> h : ∫ (x : E), prim 1 0 x * (X x ^ 0 * Y x ^ 0) / om x = 0  ⊢ False
  obtain ⟨x, a, b⟩ := (p.and ((integral_eq_zero_iff_of_nonneg_ae (p.mono fun _ h => h.le) (hi_Mo one_pos 0 0 0).1).1 h)).exists
  --> x : E;  a : 0 < prim 1 0 x * (X x ^ 0 * Y x ^ 0) / om x
  --> b : (fun x => prim 1 0 x * (X x ^ 0 * Y x ^ 0) / om x) x = 0 x
  exact a.ne' b

def angMo (i j : ℕ) : ℝ := if j % 2 = 0 then 1 / ((j + 1) * (i + j + 2)) else 0

theorem hi_moment {a} (h : 0 < a) (n i j) : HI volume (fun x => prim a n x * (X x ^ i * Y x ^ j) / om x)
    (c0 * ((n + 3).factorial / a ^ (n + 4) * angMo i j)) := by
  have h1 : Mo 1 n 0 0 * 2 = c0 * (n + 3).factorial := by
    induction n with
    --> ⊢ Mo 1 0 0 0 * 2 = c0 * ↑(0 + 3).factorial
    | zero => simp [c0, Nat.factorial]; /-> ⊢ Mo 1 0 0 0 * 2 = Mo 1 0 0 0 / 3 * 6 -/ ring
    --> ih : Mo 1 n 0 0 * 2 = c0 * ↑(n + 3).factorial  ⊢ Mo 1 (n + 1) 0 0 * 2 = c0 * ↑(n + 1 + 3).factorial
    | succ n ih => rw [Mo_succ, Nat.factorial_succ (n + 3)]; push_cast; /-> ⊢ (↑n + 4) * Mo 1 n 0 0 * 2 = c0 * ((↑n + 3 + 1) * ↑(n + 3).factorial) -/ linear_combination (n + 4) * ih
  have h2 i : Mo 1 n i 0 * (i + 2) = c0 * (n + 3).factorial := by
    induction i with
    --> ⊢ Mo 1 n 0 0 * (↑0 + 2) = c0 * ↑(n + 3).factorial
    | zero => simpa using h1
    --> ih : Mo 1 n i 0 * (↑i + 2) = c0 * ↑(n + 3).factorial
    --> ⊢ Mo 1 n (i + 1) 0 * (↑(i + 1) + 2) = c0 * ↑(n + 3).factorial
    | succ i ih => push_cast; /-> ⊢ Mo 1 n (i + 1) 0 * (↑i + 1 + 2) = c0 * ↑(n + 3).factorial -/ linear_combination ih + Mo_X n i
  have h3 : Mo 1 n i j = c0 * (n + 3).factorial * angMo i j := by
    induction j using Nat.twoStepInduction generalizing i with
    --> ⊢ Mo 1 n i 0 = c0 * ↑(n + 3).factorial * angMo i 0
    | zero => simp [angMo, ← h2 i]; /-> ⊢ Mo 1 n i 0 = Mo 1 n i 0 * (↑i + 2) * (↑i + 2)⁻¹ -/ field_simp
    --> ⊢ Mo 1 n i 1 = c0 * ↑(n + 3).factorial * angMo i 1
    | one => simpa [angMo] using Mo_Y n i 0
    | more j ih _ =>
      --> ih : ∀ (i : ℕ), Mo 1 n i j = c0 * ↑(n + 3).factorial * angMo i j
      --> a✝ : ∀ (i : ℕ), Mo 1 n i (j + 1) = c0 * ↑(n + 3).factorial * angMo i (j + 1)
      --> ⊢ Mo 1 n i (j + 2) = c0 * ↑(n + 3).factorial * angMo i (j + 2)
      refine mul_left_cancel₀ (by positivity) ((Mo_Y n i (j + 1)).trans ?_)
      --> ⊢ ↑(j + 1) * Mo 1 n (i + 2) (j + 1 - 1) = (↑(j + 1) + 2) * (c0 * ↑(n + 3).factorial * angMo i (j + 2))
      simp only [Nat.add_sub_cancel, ih, angMo, Nat.add_mod_right]
      --> ⊢ ↑(j + 1) * (c0 * ↑(n + 3).factorial * if j % 2 = 0 then 1 / ((↑j + 1) * (↑(i + 2) + ↑j + 2)) else 0) = (↑(j + 1) + 2) * (c0 * ↑(n + 3).factorial * if j % 2 = 0 then 1 / ((↑(j + 2) + 1) * (↑i + ↑(j + 2) + 2)) else 0)
      split_ifs; push_cast; field_simp; ring; /-> h✝ : ¬j % 2 = 0  ⊢ ↑(j + 1) * (c0 * ↑(n + 3).factorial * 0) = (↑(j + 1) + 2) * (c0 * ↑(n + 3).factorial * 0) -/ simp
  refine (hi_Mo h n i j).cast (fun _ => rfl) ?_
  --> ⊢ Mo a n i j = c0 * (↑(n + 3).factorial / a ^ (n + 4) * angMo i j)
  rw [← Mo_scale h] at h3; field_simp; /-> h3 : Mo a n i j * a ^ (n + 4) = c0 * ↑(n + 3).factorial * angMo i j  ⊢ Mo a n i j * a ^ (n + 4) = c0 * ↑(n + 3).factorial * angMo i j -/ linarith

/-! ## The components of a vector are orthogonal -/

lemma int_act (R) (f : E → ℝ) : ∫ x, f (act R x) = ∫ x, f x :=
  (R.measurePreserving.prod R.measurePreserving).integral_comp (R.toHomeomorph.prodCongr R.toHomeomorph).measurableEmbedding f

def flipI (a : Fin 3) : Space ≃ₗᵢ[ℝ] Space := LinearIsometryEquiv.piLpCongrRight 2 fun b => if b = a then .neg ℝ else .refl ℝ ℝ
def swapI (a b : Fin 3) : Space ≃ₗᵢ[ℝ] Space := LinearIsometryEquiv.piLpCongrLeft 2 ℝ ℝ (Equiv.swap a b)
lemma flipI_apply (a y b) : flipI a y b = (if b = a then -1 else 1) * y b := by
  by_cases h : b = a <;> simp [flipI, h]
lemma swapI_apply (a b y c) : swapI a b y c = y (Equiv.swap a b c) := by simp [swapI]

def vec (v : ℕ) (F : ℕ → E → ℝ) (a : Fin 3) (x : E) : ℝ := ∑ c ∈ Finset.range (v + 1), pre v c a x * F c x

lemma vec_sec {v F} (hv : v < 2) (hF : ∀ c R x, F c (act R x) = F c x) (a) : Sec v (vec v F a) := by
  rintro R (rfl | rfl) x <;> simp only [vec, hF]
  --> R : Space ≃ₗᵢ[ℝ] Space;  hv : 0 < 2;  x : E
  --> ⊢ ∑ x_1 ∈ Finset.range (0 + 1), pre 0 x_1 a (act R x) * F x_1 x = (-1) ^ 0 * ∑ c ∈ Finset.range (0 + 1), pre 0 c a x * F c x
  · simp [pre]
  --> x : E
  --> ⊢ ∑ x_1 ∈ Finset.range (v + 1), pre v x_1 a (act (LinearIsometryEquiv.neg ℝ) x) * F x_1 x = (-1) ^ v * ∑ c ∈ Finset.range (v + 1), pre v c a x * F c x
  · interval_cases v <;> simp [pre, act, Finset.sum_range_succ, add_comm]

lemma vec_diag {v F G} {w : E → ℝ} (hF : ∀ c R x, F c (act R x) = F c x) (hG : ∀ c R x, G c (act R x) = G c x)
    (hw : ∀ R x, w (act R x) = w x) (a b) : ∫ x, vec v F a x * vec v G a x / w x = ∫ x, vec v F b x * vec v G b x / w x := by
  rw [← int_act (swapI a b)]; simp only [vec, hF, hG, hw]; /-> ⊢ ∫ (x : E), ((∑ x_1 ∈ Finset.range (v + 1), pre v x_1 a (act (swapI a b) x) * F x_1 x) * ∑ x_1 ∈ Finset.range (v + 1), pre v x_1 a (act (swapI a b) x) * G x_1 x) / w x = ∫ (x : E), ((∑ c ∈ Finset.range (v + 1), pre v c b x * F c x) * ∑ c ∈ Finset.range (v + 1), pre v c b x * G c x) / w x -/ simp only [pre, act, swapI_apply, Equiv.swap_apply_left]

lemma vec_off {F G} {w : E → ℝ} (hF : ∀ c R x, F c (act R x) = F c x) (hG : ∀ c R x, G c (act R x) = G c x)
    (hw : ∀ R x, w (act R x) = w x) {a b} (h : a ≠ b) : ∫ x, vec 1 F a x * vec 1 G b x / w x = 0 := by
  rw [← CharZero.eq_neg_self_iff, ← integral_neg, ← int_act (flipI b)]
  --> ⊢ ∫ (x : E), vec 1 F a (act (flipI b) x) * vec 1 G b (act (flipI b) x) / w (act (flipI b) x) = ∫ (a_1 : E), -(vec 1 F a a_1 * vec 1 G b a_1 / w a_1)
  congr 1; funext x
  --> x : E  ⊢ … = -(vec 1 F a x * vec 1 G b x / w x)
  simp only [vec, hF, hG, hw]; simp [pre, act, flipI_apply, h, Finset.sum_range_succ]; /-> ⊢ (x.1.ofLp a * F 0 x + x.2.ofLp a * F 1 x) * (-(x.1.ofLp b * G 0 x) + -(x.2.ofLp b * G 1 x)) / w x = -((x.1.ofLp a * F 0 x + x.2.ofLp a * F 1 x) * (x.1.ofLp b * G 0 x + x.2.ofLp b * G 1 x) / w x) -/ ring

/-! ## Partial waves on the product of two spheres -/

abbrev S2 := Metric.sphere (0 : Space) 1
abbrev M := S2 × S2
def nu : Measure S2 := (volume : Measure Space).toSphere
instance : IsFiniteMeasure nu := by unfold nu; infer_instance
instance : NeZero (nu.prod nu) := ⟨by
  --> ⊢ nu.prod nu ≠ 0
  have : nu ≠ 0 := Measure.toSphere_ne_zero _
  rw [Ne, ← Measure.measure_univ_eq_zero, ← Set.univ_prod_univ, Measure.prod_prod]; /-> ⊢ ¬nu Set.univ * nu Set.univ = 0 -/ simp [this]⟩
def IM (f : M → ℝ) : ℝ := ∫ w, f w ∂nu.prod nu
lemma hiM {f : M → ℝ} (h : Continuous f) : HI (nu.prod nu) f (IM f) :=
  ⟨h.integrable_of_hasCompactSupport (.of_compactSpace f), rfl⟩
lemma vol_pos : 0 < IM fun _ => 1 := by simpa [IM] using measureReal_univ_pos (μ := nu.prod nu)

def turnS (R : Space ≃ₗᵢ[ℝ] Space) : S2 ≃ₜ S2 := R.toHomeomorph.subtype fun x => by simp
lemma turnS_val (R w) : (turnS R w).1 = R w.1 := rfl
open scoped Pointwise in
lemma turnS_mp (R) : MeasurePreserving (turnS R) nu nu := by
  refine ⟨(turnS R).measurable, Measure.ext fun t ht => ?_⟩
  --> t : Set ↑S2;  ht : MeasurableSet t  ⊢ (Measure.map (⇑(turnS R)) nu) t = nu t
  rw [Measure.map_apply (turnS R).measurable ht, nu, Measure.toSphere_apply' _ ht, Measure.toSphere_apply' _ ((turnS R).measurable ht),
    ← R.measurePreserving.measure_preimage_emb R.toHomeomorph.measurableEmbedding (_ • Subtype.val '' t)]
  --> ⊢ ↑(Module.finrank ℝ Space) * volume (Set.Ioo 0 1 • Subtype.val '' ⇑(turnS R) ⁻¹' t) = ↑(Module.finrank ℝ Space) * volume (⇑R ⁻¹' (Set.Ioo 0 1 • Subtype.val '' t))
  congr 2; ext x; constructor
  --> x : Space
  --> ⊢ x ∈ Set.Ioo 0 1 • Subtype.val '' ⇑(turnS R) ⁻¹' t → x ∈ ⇑R ⁻¹' (Set.Ioo 0 1 • Subtype.val '' t)
  · rintro ⟨a, ha, _, ⟨w, hw, rfl⟩, rfl⟩; /-> a : ℝ;  ha : a ∈ Set.Ioo 0 1;  w : ↑(Metric.sphere 0 1);  hw : w ∈ ⇑(turnS R) ⁻¹' t  ⊢ (fun x1 x2 => x1 • x2) a ↑w ∈ ⇑R ⁻¹' (Set.Ioo 0 1 • Subtype.val '' t) -/ exact ⟨a, ha, _, ⟨_, hw, rfl⟩, by simp [turnS_val]⟩
  --> x : Space
  --> ⊢ x ∈ ⇑R ⁻¹' (Set.Ioo 0 1 • Subtype.val '' t) → x ∈ Set.Ioo 0 1 • Subtype.val '' ⇑(turnS R) ⁻¹' t
  · rintro ⟨a, ha, _, ⟨w, hw, rfl⟩, e⟩
    --> a : ℝ;  ha : a ∈ Set.Ioo 0 1;  w : { x // x ∈ S2 };  hw : w ∈ t
    --> e : (fun x1 x2 => x1 • x2) a ↑w = R x
    obtain ⟨w, rfl⟩ := (turnS R).surjective w
    --> w : ↑S2;  hw : (turnS R) w ∈ t;  e : (fun x1 x2 => x1 • x2) a ↑((turnS R) w) = R x
    exact ⟨a, ha, _, ⟨w, hw, rfl⟩, R.injective (by simpa [turnS_val] using e)⟩
lemma IM_turn (R R') (f : M → ℝ) : IM (fun w => f (turnS R w.1, turnS R' w.2)) = IM f :=
  ((turnS_mp R).prod (turnS_mp R')).integral_comp ((turnS R).prodCongr (turnS R')).measurableEmbedding f

/-- The generator of rotations about axis `k`. -/
def gen (k : Fin 3) (y : Fin 3 → ℝ) (j : Fin 3) : ℝ := if j = k then 0 else if j = k + 1 then -y (k + 2) else y (k + 1)
def rot (k : Fin 3) (t : ℝ) : Space ≃ₗᵢ[ℝ] Space := LinearIsometry.toLinearIsometryEquiv
  { toFun := fun y => WithLp.toLp 2 fun j => (if j = k then 1 else Real.cos t) * y j + Real.sin t * gen k y j
    map_add' := fun x y => by ext j; simp only [gen, PiLp.add_apply]; /-> j : Fin 3  ⊢ (long) -/ split_ifs <;> ring
    map_smul' := fun x y => by ext j; simp only [gen, PiLp.smul_apply, smul_eq_mul, RingHom.id_apply]; /-> j : Fin 3  ⊢ ((if j = k then 1 else Real.cos t) * (x * y.ofLp j) + Real.sin t * if j = k then 0 else if j = k + 1 then -(x * y.ofLp (k + 2)) else x * y.ofLp (k + 1)) = x * ((if j = k then 1 else Real.cos t) * y.ofLp j + Real.sin t * if j = k then 0 else if j = k + 1 then -y.ofLp (k + 2) else y.ofLp (k + 1)) -/ split_ifs <;> ring
    norm_map' := fun y => by
      --> ⊢ ‖{ toFun := fun y => WithLp.toLp 2 fun j => (if j = k then 1 else Real.cos t) * y.ofLp j + Real.sin t * gen k y.ofLp j, map_add' := ⋯, map_smul' := ⋯ } y‖ = ‖y‖
      rw [← sq_eq_sq₀ (norm_nonneg _) (norm_nonneg _)]
      --> ⊢ … ^ 2 = ‖y‖ ^ 2
      have := Real.sin_sq_add_cos_sq t
      --> this : Real.sin t ^ 2 + Real.cos t ^ 2 = 1
      fin_cases k <;> simp [EuclideanSpace.real_norm_sq_eq, Fin.sum_univ_three, gen] <;> grind } rfl
lemma rot_apply (k t y j) : rot k t y j = (if j = k then 1 else Real.cos t) * y j + Real.sin t * gen k y j := rfl
@[simp] lemma rot_zero (k w) : turnS (rot k 0) w = w := by ext j; /-> j : Fin 3  ⊢ (↑((turnS (rot k 0)) w)).ofLp j = (↑w).ofLp j -/ simp [turnS_val, rot_apply]
def flow (i : Bool) (k : Fin 3) (t : ℝ) (w : M) : M := (turnS (rot k (bif i then 0 else t)) w.1, turnS (rot k (bif i then t else 0)) w.2)
def co (i : Bool) (w : M) (j : Fin 3) : ℝ := (bif i then w.2 else w.1).1 j
@[fun_prop] lemma cont_co (i j) : Continuous fun w => co i w j := by cases i <;> simp only [co, cond] <;> fun_prop
lemma co_sq (i w) : co i w 0 ^ 2 + co i w 1 ^ 2 + co i w 2 ^ 2 = 1 := by
  simpa [Fin.sum_univ_three, co] using (EuclideanSpace.real_norm_sq_eq (bif i then w.2 else w.1).1).symm

/-- `f'` is the derivative of `f` as sphere `i` turns about axis `k`. -/
structure Der (i : Bool) (k : Fin 3) (f f' : M → ℝ) : Prop where
  c : Continuous f
  c' : Continuous f'
  d : ∀ w t, HasDerivAt (fun t => f (flow i k t w)) (f' (flow i k t w)) t

section
variable {i : Bool} {k : Fin 3} {f g f' g' : M → ℝ}
lemma Der.to (h : Der i k f f') (e : ∀ w, f' w = g' w) : Der i k f g' := funext e ▸ h
lemma Der.const (c : ℝ) : Der i k (fun _ => c) fun _ => 0 := ⟨continuous_const, continuous_const, fun _ _ => hasDerivAt_const _ _⟩
lemma Der.add (a : Der i k f f') (b : Der i k g g') : Der i k (fun w => f w + g w) fun w => f' w + g' w :=
  ⟨a.c.add b.c, a.c'.add b.c', fun w t => (a.d w t).add (b.d w t)⟩
lemma Der.mul (a : Der i k f f') (b : Der i k g g') : Der i k (fun w => f w * g w) fun w => f' w * g w + f w * g' w :=
  ⟨a.c.mul b.c, (a.c'.mul b.c).add (a.c.mul b.c'), fun w t => (a.d w t).mul (b.d w t)⟩
lemma Der.smul (a : Der i k f f') (c : ℝ) : Der i k (fun w => c * f w) fun w => c * f' w := ((Der.const c).mul a).to (by simp)
lemma Der.comp (a : Der i k f f') {F F' : ℝ → ℝ} (h : ∀ w, HasDerivAt F (F' (f w)) (f w)) (c : ∀ w, ContinuousAt F' (f w)) :
    Der i k (fun w => F (f w)) fun w => F' (f w) * f' w :=
  ⟨continuous_iff_continuousAt.2 fun w => (h w).continuousAt.comp a.c.continuousAt,
    (continuous_iff_continuousAt.2 fun w => (c w).comp a.c.continuousAt).mul a.c', fun w t => (h _).comp t (a.d w t)⟩
lemma der_same (i k j) : Der i k (fun w => co i w j) fun w => gen k (co i w) j := by
  refine ⟨cont_co _ _, by unfold gen; split_ifs <;> fun_prop, fun w t => ?_⟩
  --> w : M;  t : ℝ  ⊢ HasDerivAt (fun t => co i (flow i k t w) j) (gen k (co i (flow i k t w)) j) t
  have e t : co i (flow i k t w) = fun j => (if j = k then 1 else Real.cos t) * co i w j + Real.sin t * gen k (co i w) j := by cases i <;> rfl
  simp only [e]
  --> ⊢ HasDerivAt (fun t => (if j = k then 1 else Real.cos t) * co i w j + Real.sin t * gen k (co i w) j) (gen k (fun j => (if j = k then 1 else Real.cos t) * co i w j + Real.sin t * gen k (co i w) j) j) t
  by_cases h : j = k
  --> h : j = k
  · simpa [h, gen] using hasDerivAt_const _ _
  --> h : ¬j = k
  simp only [h, if_false]
  --> ⊢ HasDerivAt (fun t => Real.cos t * co i w j + Real.sin t * gen k (co i w) j) … t
  refine (((Real.hasDerivAt_cos t).mul_const _).add ((Real.hasDerivAt_sin t).mul_const _)).congr_deriv ?_
  --> ⊢ -Real.sin t * co i w j + Real.cos t * gen k (co i w) j = gen k … j
  fin_cases j <;> fin_cases k <;> simp [gen] at h ⊢ <;> ring
lemma co_other (i k t w) : co (!i) (flow i k t w) = co (!i) w := by cases i <;> funext j <;> simp [co, flow]
lemma der_other (i k) (F : (Fin 3 → ℝ) → ℝ) (h : Continuous F) : Der i k (fun w => F (co (!i) w)) fun _ => 0 :=
  ⟨h.comp (continuous_pi (cont_co _)), continuous_const, fun w t => by simpa only [co_other] using hasDerivAt_const _ _⟩

lemma Der.ibp (a : Der i k f f') : HI (nu.prod nu) f' 0 := by
  refine ⟨(hiM a.c').1, ?_⟩
  --> ⊢ ∫ (x : ↑S2 × ↑S2), f' x ∂nu.prod nu = 0
  obtain ⟨C, hC⟩ := (HasCompactSupport.of_compactSpace f').exists_bound_of_continuous a.c'
  --> C : ℝ;  hC : ∀ (x : M), ‖f' x‖ ≤ C
  have c t : Continuous (flow i k t) := by unfold flow; /-> ⊢ Continuous fun w => ((turnS (rot k (bif i then 0 else t))) w.1, (turnS (rot k (bif i then t else 0))) w.2) -/ fun_prop
  have h := (hasDerivAt_integral_of_dominated_loc_of_deriv_le (μ := nu.prod nu) (F := fun t w => f (flow i k t w))
    (F' := fun t w => f' (flow i k t w)) (x₀ := 0) (bound := fun _ => C) univ_mem (.of_forall fun t => (hiM (a.c.comp (c t))).1.1)
    (hiM (a.c.comp (c 0))).1 (hiM (a.c'.comp (c 0))).1.1 (.of_forall fun _ _ _ => hC _) (integrable_const C) (.of_forall fun w t _ => a.d w t)).2
  --> h : HasDerivAt (fun n => ∫ (a : ↑S2 × ↑S2), f (flow i k n a) ∂nu.prod nu) (∫ (a : ↑S2 × ↑S2), f' (flow i k 0 a) ∂nu.prod nu) 0
  have e t : ∫ w, f (flow i k t w) ∂nu.prod nu = IM f := IM_turn _ _ f
  simp only [e] at h
  --> h : HasDerivAt (fun n => IM f) (∫ (a : ↑S2 × ↑S2), f' (flow i k 0 a) ∂nu.prod nu) 0
  simpa [flow] using h.unique (hasDerivAt_const _ _)

def J (i : Bool) (k : Fin 3) (f : M → ℝ) (w : M) : ℝ := deriv (fun t => f (flow i k t w)) 0
lemma Der.eq (a : Der i k f f') : J i k f = f' := funext fun w => (a.d w 0).deriv.trans (by simp [flow])
lemma Der.self (a : Der i k f f') : Der i k f (J i k f) := a.eq.symm ▸ a
end

def Sm : Submodule ℝ (M → ℝ) where
  carrier := {f | ∀ i k, Der i k f (J i k f)}
  add_mem' a b i k := ((a i k).add (b i k)).self
  zero_mem' _ _ := (Der.const 0).self
  smul_mem' c _ a i k := ((a i k).smul c).self

lemma sm_cont (f : Sm) : Continuous f.1 := (f.2 true 0).c
def bil (T : Sm → M → ℝ) (c : ∀ f, Continuous (T f)) (a : ∀ f g w, T (f + g) w = T f w + T g w) (m : ∀ (t : ℝ) f w, T (t • f) w = t * T f w) :
    LinearMap.BilinForm ℝ Sm :=
  have h f g : HI _ (fun w => T f w * T g w) _ := hiM ((c f).mul (c g))
  .mk₂ ℝ (fun f g => IM fun w => T f w * T g w)
    (fun f g k => (h _ _).eq ((h _ _).add (h _ _)) fun w => by rw [a]; ring) (fun t f k => (h _ _).eq ((h _ _).smul t) fun w => by rw [m]; /-> ⊢ t * T f w * T k w = t * (T f w * T k w) -/ ring)
    (fun f g k => (h _ _).eq ((h _ _).add (h _ _)) fun w => by rw [a]; ring) (fun t f k => (h _ _).eq ((h _ _).smul t) fun w => by rw [m]; /-> ⊢ T f w * (t * T k w) = t * (T f w * T k w) -/ ring)
def bM : LinearMap.BilinForm ℝ Sm := bil (fun f => f.1) sm_cont (fun _ _ _ => rfl) fun _ _ _ => rfl
/-- The form of the squared angular momentum on sphere `i`. -/
def KM (i : Bool) : LinearMap.BilinForm ℝ Sm := ∑ k, bil (fun f => J i k f.1) (fun f => (f.2 i k).c')
  (fun f g => congrFun ((f.2 i k).add (g.2 i k)).eq) fun t f => congrFun ((f.2 i k).smul t).eq
lemma hi_b (f g : Sm) : HI (nu.prod nu) (fun w => f.1 w * g.1 w) (bM f g) := hiM ((sm_cont f).mul (sm_cont g))
lemma hi_K (i) (f g : Sm) : HI (nu.prod nu) (fun w => ∑ k, J i k f.1 w * J i k g.1 w) (KM i f g) := by
  simp only [KM, LinearMap.sum_apply]; /-> ⊢ HI (nu.prod nu) (fun w => ∑ k, J i k (↑f) w * J i k (↑g) w) (∑ d, ((bil (fun f => J i d ↑f) ⋯ ⋯ ⋯) f) g) -/ exact HI.sum _ fun k _ => hiM ((f.2 i k).c'.mul (g.2 i k).c')
lemma b_symm (f g) : bM f g = bM g f := (hi_b f g).eq (hi_b g f) fun _ => mul_comm _ _
lemma K_symm (i f g) : KM i f g = KM i g f := (hi_K i f g).eq (hi_K i g f) fun _ => by simp [mul_comm]
lemma b_nonneg (f) : 0 ≤ bM f f := HI.zero.le (hi_b f f) fun _ => mul_self_nonneg _
lemma K_nonneg (i f) : 0 ≤ KM i f f := HI.zero.le (hi_K i f f) fun _ => Finset.sum_nonneg fun _ _ => mul_self_nonneg _

def mon3 (n : ℕ × ℕ × ℕ) (y : Fin 3 → ℝ) : ℝ := y 0 ^ n.1 * y 1 ^ n.2.1 * y 2 ^ n.2.2
def dg (n : ℕ × ℕ × ℕ) : ℕ := n.1 + n.2.1 + n.2.2
def ex (n : ℕ × ℕ × ℕ) : Fin 3 → ℕ := ![n.1, n.2.1, n.2.2]
def lo2 (n : ℕ × ℕ × ℕ) : Fin 3 → ℕ × ℕ × ℕ := ![(n.1 - 2, n.2.1, n.2.2), (n.1, n.2.1 - 2, n.2.2), (n.1, n.2.1, n.2.2 - 2)]

lemma mon_lap (i n) : ∃ f g : Fin 3 → M → ℝ, (∀ k, Der i k (fun w => mon3 n (co i w)) (f k)) ∧ (∀ k, Der i k (f k) (g k)) ∧
    ∀ w, ∑ k, g k w = ∑ j, (ex n j).descFactorial 2 * mon3 (lo2 n j) (co i w) - dg n * (dg n + 1) * mon3 n (co i w) := by
  obtain ⟨a, b, c⟩ := n
  --> a b c : ℕ
  --> ⊢ ∃ f g, (∀ (k : Fin 3), Der i k (fun w => mon3 (a, b, c) (co i w)) (f k)) ∧ … ∧ ∀ (w : M), ∑ k, g k w = ∑ j, ↑((ex (a, b, c) j).descFactorial 2) * mon3 (lo2 (a, b, c) j) (co i w) - ↑(dg (a, b, c)) * (↑(dg (a, b, c)) + 1) * mon3 (a, b, c) (co i w)
  have p k j n q := (der_same i k j).comp (fun w => dpow_deriv n q _) fun w => (dpow_deriv _ _ _).continuousAt
  --> p : ∀ (k j : Fin 3) (n q : ℕ), Der i k (fun w => dpow n q (co i w j)) fun w => dpow n (q + 1) (co i w j) * gen k (co i w) j
  have m k u v t := ((p k 0 a u).mul (p k 1 b v)).mul (p k 2 c t)
  --> m : ∀ (k : Fin 3) (u v t : ℕ), Der i k (fun w => dpow a u (co i w 0) * dpow b v (co i w 1) * dpow c t (co i w 2)) fun w => (dpow a (u + 1) (co i w 0) * gen k (co i w) 0 * dpow b v (co i w 1) + dpow a u (co i w 0) * (dpow b (v + 1) (co i w 1) * gen k (co i w) 1)) * dpow c t (co i w 2) + dpow a u (co i w 0) * dpow b v (co i w 1) * (dpow c (t + 1) (co i w 2) * gen k (co i w) 2)
  have g k j : Der i k (fun w => gen k (co i w) j) fun w => gen k (gen k (co i w)) j := by
    simp only [gen.eq_1 k _ j]; split_ifs
    --> h✝ : j = k  ⊢ Der i k (fun w => 0) fun w => 0
    exacts [.const 0, by simpa using (der_same i k (k + 2)).smul (-1), der_same i k _]
  have e0 n t : dpow n 0 t = t ^ n := by simp [dpow]
  have e1 (n : ℕ) t : t * dpow n 1 t = n * t ^ n := by cases n <;> simp [dpow]; /-> ⊢ t * ((↑n✝ + 1) * t ^ n✝) = (↑n✝ + 1) * t ^ (n✝ + 1) -/ ring
  have e2 (n : ℕ) t : t ^ 2 * dpow n 2 t = n * (n - 1) * t ^ n := by rcases n with _ | _ | n <;> simp [dpow]; /-> ⊢ t ^ 2 * ((↑n + 1) * (↑n + 1 + 1) * t ^ n) = (↑n + 1 + 1) * (↑n + 1) * t ^ (n + 1 + 1) -/ ring
  refine ⟨_, _, fun k => ?_, fun k => (((m k 1 0 0).mul (g k 0)).add ((m k 0 1 0).mul (g k 1))).add ((m k 0 0 1).mul (g k 2)), fun w => ?_⟩
  --> k : Fin 3
  --> ⊢ Der i k (fun w => mon3 (a, b, c) (co i w)) fun w => dpow a 1 (co i w 0) * dpow b 0 (co i w 1) * dpow c 0 (co i w 2) * gen k (co i w) 0 + dpow a 0 (co i w 0) * dpow b 1 (co i w 1) * dpow c 0 (co i w 2) * gen k (co i w) 1 + dpow a 0 (co i w 0) * dpow b 0 (co i w 1) * dpow c 1 (co i w 2) * gen k (co i w) 2
  · simp only [mon3, ← e0]; /-> ⊢ Der i k (fun w => … * dpow c 0 (co i w 2)) fun w => dpow a 1 (co i w 0) * dpow b 0 (co i w 1) * dpow c 0 (co i w 2) * gen k (co i w) 0 + dpow a 0 (co i w 0) * dpow b 1 (co i w 1) * dpow c 0 (co i w 2) * gen k (co i w) 1 + dpow a 0 (co i w 0) * dpow b 0 (co i w 1) * dpow c 1 (co i w 2) * gen k (co i w) 2 -/ exact (m k 0 0 0).to fun w => by ring
  --> w : M  ⊢ (long)
  have n := co_sq i w
  --> n : co i w 0 ^ 2 + co i w 1 ^ 2 + co i w 2 ^ 2 = 1  ⊢ (long)
  simp [Fin.sum_univ_three, gen, e0, mon3, lo2, ex, dg, -Nat.descFactorial_succ]
  generalize co i w 0 = x, co i w 1 = y, co i w 2 = z at *
  --> x y z : ℝ;  n : x ^ 2 + y ^ 2 + z ^ 2 = 1  ⊢ (long)
  have d2 (n : ℕ) t : dpow n 2 t = n.descFactorial 2 * t ^ (n - 2) := rfl
  linear_combination (dpow a 2 x * y ^ b * z ^ c + x ^ a * dpow b 2 y * z ^ c + x ^ a * y ^ b * dpow c 2 z) * n +
    y ^ b * z ^ c * (d2 a x - e2 a x - 2 * e1 a x) + x ^ a * z ^ c * (d2 b y - e2 b y - 2 * e1 b y) + x ^ a * y ^ b * (d2 c z - e2 c z - 2 * e1 c z) -
    2 * z ^ c * congr($(e1 a x) * $(e1 b y)) - 2 * y ^ b * congr($(e1 a x) * $(e1 c z)) - 2 * x ^ a * congr($(e1 b y) * $(e1 c z))

lemma cont_mon3 (n) : Continuous (mon3 n) := by unfold mon3; /-> ⊢ Continuous fun y => y 0 ^ n.1 * y 1 ^ n.2.1 * y 2 ^ n.2.2 -/ fun_prop
def mon (n m : ℕ × ℕ × ℕ) : Sm := ⟨fun w => mon3 n (co false w) * mon3 m (co true w), fun i k => by
  --> ⊢ Der i k (fun w => mon3 n (co false w) * mon3 m (co true w)) (J i k fun w => mon3 n (co false w) * mon3 m (co true w))
  cases i
  --> ⊢ Der false k … (J false k …)
  · obtain ⟨f, -, h, -⟩ := mon_lap false n; /-> f : Fin 3 → M → ℝ;  h : ∀ (k : Fin 3), Der false k (fun w => mon3 n (co false w)) (f k) -/ exact ((h k).mul (der_other false k _ (cont_mon3 m))).self
  --> ⊢ Der true k … (J true k …)
  · obtain ⟨f, -, h, -⟩ := mon_lap true m; /-> f : Fin 3 → M → ℝ;  h : ∀ (k : Fin 3), Der true k (fun w => mon3 m (co true w)) (f k) -/ exact ((der_other true k _ (cont_mon3 n)).mul (h k)).self⟩

lemma K_mon (i m) (F : ℕ × ℕ × ℕ → Sm) (hF : ∀ n w, (F n).1 w = mon3 n (co i w) * mon3 m (co (!i) w)) (u n) :
    KM i u (F n) = dg n * (dg n + 1) * bM u (F n) - ∑ j, (ex n j).descFactorial 2 * bM u (F (lo2 n j)) := by
  obtain ⟨f, g, a, b, c⟩ := mon_lap i n
  --> f g : Fin 3 → M → ℝ;  a : ∀ (k : Fin 3), Der i k (fun w => mon3 n (co i w)) (f k)
  --> b : ∀ (k : Fin 3), Der i k (f k) (g k)
  --> c : ∀ (w : M), ∑ k, g k w = ∑ j, ↑((ex n j).descFactorial 2) * mon3 (lo2 n j) (co i w) - ↑(dg n) * (↑(dg n) + 1) * mon3 n (co i w)
  have o k := der_other i k _ (cont_mon3 m)
  --> o : ∀ (k : Fin 3), Der i k (fun w => mon3 m (co (!i) w)) fun x => 0
  refine ((hi_K i u (F n)).eq ((((hi_b u (F n)).smul (dg n * (dg n + 1))).sub (HI.sum Finset.univ fun j _ =>
    (hi_b u (F (lo2 n j))).smul ((ex n j).descFactorial 2))).add (HI.sum Finset.univ fun k _ => ((u.2 i k).mul ((b k).mul (o k))).ibp)) fun w => ?_).trans (by simp)
  --> w : ↑S2 × ↑S2
  --> ⊢ ∑ k, J i k (↑u) w * J i k (↑(F n)) w = ↑(dg n) * (↑(dg n) + 1) * (↑u w * ↑(F n) w) - ∑ i, ↑((ex n i).descFactorial 2) * (↑u w * ↑(F (lo2 n i)) w) + ∑ i_1, (J i i_1 (↑u) w * (f i_1 w * mon3 m (co (!i) w)) + ↑u w * (g i_1 w * mon3 m (co (!i) w) + f i_1 w * 0))
  have c := c w
  --> c : ∑ k, g k w = ∑ j, ↑((ex n j).descFactorial 2) * mon3 (lo2 n j) (co i w) - ↑(dg n) * (↑(dg n) + 1) * mon3 n (co i w)
  simp only [funext (hF _), fun k => ((a k).mul (o k)).eq, Fin.sum_univ_three] at c ⊢
  --> c : g 0 w + g 1 w + g 2 w = ↑((ex n 0).descFactorial 2) * mon3 (lo2 n 0) (co i w) + ↑((ex n 1).descFactorial 2) * mon3 (lo2 n 1) (co i w) + ↑((ex n 2).descFactorial 2) * mon3 (lo2 n 2) (co i w) - …
  --> ⊢ (long)
  linear_combination -(u.1 w * mon3 m (co (!i) w)) * c
lemma K_left (u n m) : KM false u (mon n m) = dg n * (dg n + 1) * bM u (mon n m) - ∑ j, (ex n j).descFactorial 2 * bM u (mon (lo2 n j) m) :=
  K_mon false m (fun n => mon n m) (fun _ _ => rfl) u n
lemma K_right (u n m) : KM true u (mon n m) = dg m * (dg m + 1) * bM u (mon n m) - ∑ j, (ex m j).descFactorial 2 * bM u (mon n (lo2 m j)) :=
  K_mon true n (mon n) (fun _ _ => mul_comm _ _) u m

/-- Stone and Weierstrass. -/
lemma mon_dense (W : Submodule ℝ Sm) (h : ∀ n m, mon n m ∈ W) (u : Sm) {e : ℝ} (he : 0 < e) : ∃ f ∈ W, bM (u - f) (u - f) ≤ e := by
  let G : Submonoid C(M, ℝ) :=
    { carrier := {f | ∃ n m, ⇑f = (mon n m).1}
      one_mem' := ⟨0, 0, by ext; /-> x✝ : M  ⊢ 1 x✝ = ↑(mon 0 0) x✝ -/ simp [mon, mon3]⟩
      mul_mem' := by
        --> ⊢ ∀ {a b : C(M, ℝ)}, a ∈ {f | ∃ n m, ⇑f = ↑(mon n m)} → b ∈ {f | ∃ n m, ⇑f = ↑(mon n m)} → a * b ∈ {f | ∃ n m, ⇑f = ↑(mon n m)}
        rintro f g ⟨n, m, a⟩ ⟨n', m', b⟩
        --> f g : C(M, ℝ);  n m : ℕ × ℕ × ℕ;  a : ⇑f = ↑(mon n m);  n' m' : ℕ × ℕ × ℕ;  b : ⇑g = ↑(mon n' m')
        --> ⊢ f * g ∈ {f | ∃ n m, ⇑f = ↑(mon n m)}
        exact ⟨n + n', m + m', by ext; simp [a, b, mon, mon3]; ring⟩ }
  have hco i j : (⟨_, cont_co i j⟩ : C(M, ℝ)) ∈ G := by
    let n : ℕ × ℕ × ℕ := ![(1, 0, 0), (0, 1, 0), (0, 0, 1)] j
    refine ⟨bif i then 0 else n, bif i then n else 0, ?_⟩
    --> ⊢ ⇑{ toFun := fun w => co i w j, continuous_toFun := ⋯ } = ↑(mon (bif i then 0 else n) (bif i then n else 0))
    cases i <;> fin_cases j <;> simp [n, mon, mon3]
  --> hco : ∀ (i : Bool) (j : Fin 3), { toFun := fun w => co i w j, continuous_toFun := ⋯ } ∈ G
  have sep : (Algebra.adjoin ℝ (G : Set C(M, ℝ))).SeparatesPoints := fun x y hxy => by
    --> x y : M;  hxy : x ≠ y  ⊢ ∃ f ∈ (fun f => ⇑f) '' ↑(Algebra.adjoin ℝ ↑G), f x ≠ f y
    by_contra! H
    --> H : ∀ f ∈ (fun f => ⇑f) '' ↑(Algebra.adjoin ℝ ↑G), f x = f y  ⊢ False
    have e i j : co i x j = co i y j := H _ ⟨_, Algebra.subset_adjoin (hco i j), rfl⟩
    apply hxy; ext j; /-> j : Fin 3  ⊢ (↑x.1).ofLp j = (↑y.1).ofLp j -/ exacts [e false j, e true j]
  have v := vol_pos
  --> v : 0 < IM fun x => 1
  obtain ⟨⟨g, hg⟩, near⟩ := ContinuousMap.exists_mem_subalgebra_near_continuous_of_separatesPoints _ sep u.1 (sm_cont u)
    (Real.sqrt (e / IM fun _ => 1)) (by positivity)
  --> g : C(M, ℝ);  hg : g ∈ Algebra.adjoin ℝ ↑G
  --> near : ∀ (x : M), ‖↑⟨g, hg⟩ x - ↑u x‖ < √(e / IM fun x => 1)
  obtain ⟨f, hf, fg⟩ : ∃ f ∈ W, f.1 = ⇑g := by
    clear near
    rw [← Subalgebra.mem_toSubmodule, Algebra.adjoin_eq_span, Submonoid.closure_eq] at hg
    --> hg : g ∈ Submodule.span ℝ ↑G
    induction hg using Submodule.span_induction with
    --> x : C(M, ℝ);  hx : x ∈ ↑G  ⊢ ∃ f ∈ W, ↑f = ⇑x
    | mem x hx => obtain ⟨n, m, e⟩ := hx; /-> he : 0 < e✝;  n m : ℕ × ℕ × ℕ;  e : ⇑x = ↑(mon n m) -/ exact ⟨_, h n m, e.symm⟩
    --> ⊢ ∃ f ∈ W, ↑f = ⇑0
    | zero => exact ⟨0, W.zero_mem, rfl⟩
    --> hx✝ : x✝ ∈ Submodule.span ℝ ↑G;  hy✝ : y✝ ∈ Submodule.span ℝ ↑G;  a : ∃ f ∈ W, ↑f = ⇑x✝
    --> b : ∃ f ∈ W, ↑f = ⇑y✝  ⊢ ∃ f ∈ W, ↑f = ⇑(x✝ + y✝)
    | add _ _ _ _ a b => obtain ⟨f, hf, a⟩ := a; obtain ⟨g, hg, b⟩ := b; /-> f : ↥Sm;  hf : f ∈ W;  a : ↑f = ⇑x✝;  g : ↥Sm;  hg : g ∈ W;  b : ↑g = ⇑y✝ -/ exact ⟨_, W.add_mem hf hg, by simp [a, b]⟩
    --> c : ℝ;  hx✝ : x✝ ∈ Submodule.span ℝ ↑G;  a : ∃ f ∈ W, ↑f = ⇑x✝  ⊢ ∃ f ∈ W, ↑f = ⇑(c • x✝)
    | smul c _ _ a => obtain ⟨f, hf, a⟩ := a; /-> f : ↥Sm;  hf : f ∈ W;  a : ↑f = ⇑x✝ -/ exact ⟨_, W.smul_mem c hf, by simp [a]⟩
  refine ⟨f, hf, ((hi_b _ _).le ((hiM (f := fun _ => 1) continuous_const).smul (e / IM fun _ => 1)) fun w => ?_).trans_eq (by field_simp)⟩
  --> w : ↑S2 × ↑S2  ⊢ ↑(u - f) w * ↑(u - f) w ≤ (e / IM fun x => 1) * 1
  have := (Real.lt_sqrt (norm_nonneg _)).1 (near w)
  --> this : ‖↑⟨g, hg⟩ w - ↑u w‖ ^ 2 < e / IM fun x => 1
  simp [fg] at this ⊢; /-> this : (g w - ↑u w) ^ 2 < e / IM fun x => 1  ⊢ (↑u w - g w) * (↑u w - g w) ≤ e / IM fun x => 1 -/ linarith

def KK (a b : ℝ) : LinearMap.BilinForm ℝ Sm := a • KM false + b • KM true
lemma KK_apply (a b f g) : KK a b f g = a * KM false f g + b * KM true f g := rfl
lemma KK_symm (a b f g) : KK a b f g = KK a b g f := by simp only [KK_apply, K_symm _ f g]
def lam (a b : ℝ) (n m : ℕ) : ℝ := a * (n * (n + 1)) + b * (m * (m + 1))

/-- Poincaré's inequality: the angular Laplacians act triangularly on the monomials, which are dense. -/
theorem poincare {a b t : ℝ} (ha : 0 < a) (hb : 0 < b) (ht : 0 < t) (u : Sm)
    (h : ∀ n m, lam a b (dg n) (dg m) < t → bM u (mon n m) = 0) : t * bM u u ≤ KK a b u u := by
  classical
  let W (l : ℝ) : Submodule ℝ Sm :=
    { carrier := {f | (∀ g, KK a b g f = l * bM g f) ∧ (l < t → bM u f = 0)}
      zero_mem' := by simp
      add_mem' := fun p q => ⟨fun g => by simp [p.1, q.1, mul_add], fun h => by simp [p.2 h, q.2 h]⟩
      smul_mem' := fun c f p => ⟨fun g => by simp [p.1, mul_left_comm], fun h => by simp [p.2 h]⟩ }
  have key d : ∀ n m, dg n + dg m = d → mon n m ∈ ⨆ l ≤ lam a b (dg n) (dg m), W l := by
    induction d using Nat.strong_induction_on with | _ d ih => ?_
    --> ih : ∀ m < d, ∀ (n m_1 : ℕ × ℕ × ℕ), dg n + dg m_1 = m → mon n m_1 ∈ ⨆ l, ⨆ (_ : l ≤ lam a b (dg n) (dg m_1)), W l
    rintro n m rfl
    --> n m : ℕ × ℕ × ℕ
    --> ih : ∀ m_1 < dg n + dg m, ∀ (n m : ℕ × ℕ × ℕ), dg n + dg m = m_1 → mon n m ∈ ⨆ l, ⨆ (_ : l ≤ lam a b (dg n) (dg m)), W l
    set l := lam a b (dg n) (dg m) with hl
    --> ⊢ mon n m ∈ ⨆ l_1, ⨆ (_ : l_1 ≤ l), W l_1
    let Z : Submodule ℝ Sm :=
      { carrier := {f | ∃ p ∈ ⨆ k ≤ l, W k, (∀ g, KK a b g p = l * bM g p - bM g f) ∧ (l < t → bM u p = 0)}
        zero_mem' := ⟨0, by simp⟩
        add_mem' := fun ⟨_, x, p⟩ ⟨_, y, q⟩ => ⟨_, add_mem x y, fun g => by simp [p.1, q.1]; ring, fun h => by simp [p.2 h, q.2 h]⟩
        smul_mem' := fun c f ⟨_, x, p⟩ => ⟨_, Submodule.smul_mem _ c x, fun g => by simp [p.1]; ring, fun h => by simp [p.2 h]⟩ }
    have le {k} (hk : k < l) : ⨆ j ≤ k, W j ≤ Z := iSup₂_le fun j hj f hf =>
      ⟨(l - j)⁻¹ • f, Submodule.smul_mem _ _ (le_iSup₂ (f := fun k (_ : k ≤ l) => W k) j (by linarith) hf),
        fun g => by have : l - j ≠ 0 := (by linarith); simp [hf.1]; field_simp; ring, fun h => by simp [hf.2 (by linarith)]⟩
    have low n j : (ex n j).descFactorial 2 = 0 ∨ dg n = dg (lo2 n j) + 2 := by
      rw [Nat.descFactorial_eq_zero_iff_lt]; /-> ⊢ ex n j < 2 ∨ dg n = dg (lo2 n j) + 2 -/ fin_cases j <;> simp [ex, dg, lo2] <;> omega
    obtain ⟨p, hp, p1, p2⟩ : a • ∑ j, ((ex n j).descFactorial 2 : ℝ) • mon (lo2 n j) m + b • ∑ j, ((ex m j).descFactorial 2 : ℝ) • mon n (lo2 m j) ∈ Z := by
      refine add_mem (Z.smul_mem _ (sum_mem fun j _ => ?_)) (Z.smul_mem _ (sum_mem fun j _ => ?_))
      --> j : Fin 3;  x✝ : j ∈ Finset.univ  ⊢ ↑((ex n j).descFactorial 2) • mon (lo2 n j) m ∈ Z
      · rcases low n j with e | e; rw [e]; /-> e : (ex n j).descFactorial 2 = 0  ⊢ ↑0 • mon (lo2 n j) m ∈ Z -/ simp
        --> e : dg n = dg (lo2 n j) + 2
        exact Z.smul_mem _ (le (by simp only [hl, lam, e]; gcongr <;> omega) (ih _ (by omega) _ _ rfl))
      --> j : Fin 3;  x✝ : j ∈ Finset.univ
      · rcases low m j with e | e; rw [e]; /-> e : (ex m j).descFactorial 2 = 0  ⊢ ↑0 • mon n (lo2 m j) ∈ Z -/ simp
        --> e : dg m = dg (lo2 m j) + 2
        exact Z.smul_mem _ (le (by simp only [hl, lam, e]; gcongr <;> omega) (ih _ (by omega) _ _ rfl))
    have : mon n m - p ∈ W l := ⟨fun g => by
      --> g : ↥Sm  ⊢ ((KK a b) g) (mon n m - p) = l * (bM g) (mon n m - p)
      rw [map_sub, p1, KK_apply, K_left, K_right]; simp only [map_sub, map_add, map_smul, map_sum, smul_eq_mul, hl, lam]; ring,
      fun k => by rw [map_sub, p2 k, h n m k, sub_zero]⟩
    simpa using add_mem (le_iSup₂ (f := fun k (_ : k ≤ l) => W k) l le_rfl this) hp
  refine le_of_forall_pos_le_add fun e he => ?_
  --> e : ℝ;  he : 0 < e  ⊢ t * (bM u) u ≤ ((KK a b) u) u + e
  obtain ⟨f, hf, near⟩ := mon_dense (⨆ l, W l) (fun n m => iSup₂_le_iSup _ W (key _ n m rfl)) u (div_pos he ht)
  --> f : ↥Sm;  hf : f ∈ ⨆ l, W l;  near : (bM (u - f)) (u - f) ≤ e / t
  obtain ⟨F, hF, rfl⟩ := (Submodule.mem_iSup_iff_exists_finsupp _ _).1 hf
  --> F : ℝ →₀ ↥Sm;  hF : ∀ (i : ℝ), F i ∈ W i;  hf : (F.sum fun _i xi => xi) ∈ ⨆ l, W l
  --> near : (bM (u - F.sum fun _i xi => xi)) (u - F.sum fun _i xi => xi) ≤ e / t
  have orth {k l} (h : k ≠ l) : bM (F k) (F l) = 0 := by
    have := (hF l).1 (F k); rw [KK_symm, (hF k).1, b_symm] at this
    --> this : k * (bM (F k)) (F l) = l * (bM (F k)) (F l)
    exact (mul_eq_mul_right_iff.1 this).resolve_left h
  have bessel (T : Finset ℝ) : ∀ g : Sm, (∀ l ∈ T, bM g (F l) = bM u (F l)) →
      t * (2 * bM u (∑ l ∈ T, F l) - bM (∑ l ∈ T, F l) (∑ l ∈ T, F l)) ≤ KK a b g g := by
    induction T using Finset.induction with
    --> ⊢ ∀ (g : ↥Sm), (∀ l ∈ ∅, (bM g) (F l) = (bM u) (F l)) → t * (2 * (bM u) (∑ l ∈ ∅, F l) - (bM (∑ l ∈ ∅, F l)) (∑ l ∈ ∅, F l)) ≤ ((KK a b) g) g
    | empty => intro g _; have := K_nonneg false g; have := K_nonneg true g; simp [KK_apply]; /-> g : ↥Sm;  a✝ : ∀ l ∈ ∅, (bM g) (F l) = (bM u) (F l);  this✝ : 0 ≤ ((KM false) g) g;  this : 0 ≤ ((KM true) g) g  ⊢ 0 ≤ a * ((KM false) g) g + b * ((KM true) g) g -/ positivity
    | insert l T hl ih =>
      --> l : ℝ;  hl : l ∉ T
      --> ih : ∀ (g : ↥Sm), (∀ l ∈ T, (bM g) (F l) = (bM u) (F l)) → t * (2 * (bM u) (∑ l ∈ T, F l) - (bM (∑ l ∈ T, F l)) (∑ l ∈ T, F l)) ≤ ((KK a b) g) g
      --> ⊢ ∀ (g : ↥Sm), (∀ l_1 ∈ insert l T, (bM g) (F l_1) = (bM u) (F l_1)) → t * (2 * (bM u) (∑ l ∈ insert l T, F l) - (bM (∑ l ∈ insert l T, F l)) (∑ l ∈ insert l T, F l)) ≤ ((KK a b) g) g
      intro g hg
      --> g : ↥Sm;  hg : ∀ l_1 ∈ insert l T, (bM g) (F l_1) = (bM u) (F l_1)
      rw [Finset.forall_mem_insert] at hg
      --> hg : (bM g) (F l) = (bM u) (F l) ∧ ∀ x ∈ T, (bM g) (F x) = (bM u) (F x)
      have o k (hk : k ∈ T) : bM (F l) (F k) = 0 := orth (by rintro rfl; /-> hk : l ∈ T  ⊢ False -/ exact hl hk)
      have z : bM (F l) (∑ l ∈ T, F l) = 0 := by rw [map_sum]; /-> ⊢ ∑ x ∈ T, (bM (F l)) (F x) = 0 -/ exact Finset.sum_eq_zero o
      have i (c : ℝ) := ih (g + c • F l) fun k hk => by simp [o k hk, hg.2 k hk]
      --> i : ∀ (c : ℝ), t * (2 * (bM u) (∑ l ∈ T, F l) - (bM (∑ l ∈ T, F l)) (∑ l ∈ T, F l)) ≤ ((KK a b) (g + c • F l)) (g + c • F l)
      rw [Finset.sum_insert hl]
      --> ⊢ t * (2 * (bM u) (F l + ∑ x ∈ T, F x) - (bM (F l + ∑ x ∈ T, F x)) (F l + ∑ x ∈ T, F x)) ≤ ((KK a b) g) g
      generalize ∑ l ∈ T, F l = G at *
      --> G : ↥Sm
      --> ih : ∀ (g : ↥Sm), (∀ l ∈ T, (bM g) (F l) = (bM u) (F l)) → t * (2 * (bM u) G - (bM G) G) ≤ ((KK a b) g) g
      --> z : (bM (F l)) G = 0
      --> i : ∀ (c : ℝ), t * (2 * (bM u) G - (bM G) G) ≤ ((KK a b) (g + c • F l)) (g + c • F l)
      --> ⊢ t * (2 * (bM u) (F l + G) - (bM (F l + G)) (F l + G)) ≤ ((KK a b) g) g
      simp only [map_add, map_smul, LinearMap.add_apply, LinearMap.smul_apply, smul_eq_mul, KK_symm a b (F l) g, (hF l).1, hg.1, z, b_symm G (F l)] at i ⊢
      --> i : ∀ (c : ℝ), t * (2 * (bM u) G - (bM G) G) ≤ ((KK a b) g) g + c * (l * (bM u) (F l)) + c * (l * (bM u) (F l) + c * (l * (bM (F l)) (F l)))
      --> ⊢ t * (2 * ((bM u) (F l) + (bM u) G) - ((bM (F l)) (F l) + 0 + (0 + (bM G) G))) ≤ ((KK a b) g) g
      have p := b_nonneg (F l)
      --> p : 0 ≤ (bM (F l)) (F l)
      rcases lt_or_ge l t with k | k
      --> k : l < t
      · rw [(hF l).2 k]; /-> ⊢ t * (2 * (0 + (bM u) G) - ((bM (F l)) (F l) + 0 + (0 + (bM G) G))) ≤ ((KK a b) g) g -/ nlinarith [i 0]
      --> k : t ≤ l
      obtain ⟨c, c1, rfl⟩ : ∃ c ≤ 1, t = c * l := ⟨t / l, div_le_one_of_le₀ k (by linarith), by have := ht.trans_le k; /-> this : 0 < l  ⊢ t = t / l * l -/ field_simp⟩
      --> ⊢ c * l * (2 * ((bM u) (F l) + (bM u) G) - ((bM (F l)) (F l) + 0 + (0 + (bM G) G))) ≤ ((KK a b) g) g
      nlinarith [i (-c), mul_nonneg (mul_nonneg ht.le p) (sub_nonneg.2 c1)]
  have := bessel F.support u fun _ _ => rfl
  --> this : t * (2 * (bM u) (∑ l ∈ F.support, F l) - (bM (∑ l ∈ F.support, F l)) (∑ l ∈ F.support, F l)) ≤ ((KK a b) u) u
  rw [le_div_iff₀ ht, Finsupp.sum] at near
  --> near : (bM (u - ∑ a ∈ F.support, F a)) (u - ∑ a ∈ F.support, F a) * t ≤ e
  generalize ∑ l ∈ F.support, F l = G at *
  --> G : ↥Sm;  near : (bM (u - G)) (u - G) * t ≤ e;  this : t * (2 * (bM u) G - (bM G) G) ≤ ((KK a b) u) u
  simp only [map_sub, LinearMap.sub_apply, b_symm G u] at near
  --> near : ((bM u) u - (bM u) G - ((bM u) G - (bM G) G)) * t ≤ e
  linarith

/-! ## A little of the angular kinetic energy absorbs the potential's dependence on the angle -/

lemma field_bound {x t S k sg : ℝ} (x0 : 0 < x) (x1 : x < 1) (ht : t ^ 2 ≤ 1) (hS : 2 ≤ S) (hk : 0 ≤ k) (hs : 0 ≤ sg)
    (e : 16 * x ^ 2 * t ^ 2 = S ^ 2 * (4 + 4 * x ^ 2 - S ^ 2)) :
    (32 * x ^ 2 * t / (S * (S + 2) * (S ^ 2 - 4 * x ^ 2)) * (k + sg * (S - 1 - x ^ 2) / 3)) ^ 2 * (1 - t ^ 2) ≤
      (k * (1 - √(1 - x ^ 2)) + sg * (x ^ 2 * (1 - x ^ 2 / 5)) / 6) ^ 2 := by
  have X1 : x ^ 2 < 1 := by nlinarith
  have d0 : 0 < S ^ 2 - 4 * x ^ 2 := by nlinarith
  have t0 := sub_nonneg.2 ht
  --> t0 : 0 ≤ 1 - t ^ 2
  obtain ⟨u, hu⟩ : ∃ u, S ^ 2 = 4 + 4 * x ^ 2 * u := ⟨(S ^ 2 - 4) / (4 * x ^ 2), by field_simp; /-> ⊢ S ^ 2 = 4 + (S ^ 2 - 4) -/ ring⟩
  have u0 : 0 ≤ u := nonneg_of_mul_nonneg_right (by nlinarith) (pow_pos x0 2)
  obtain ⟨n, n0, hn⟩ : ∃ n ≥ 0, n ^ 2 = (32 * x ^ 2 * t / (S * (S + 2) * (S ^ 2 - 4 * x ^ 2))) ^ 2 * (1 - t ^ 2) :=
    ⟨_, Real.sqrt_nonneg _, Real.sq_sqrt (by positivity)⟩
  have h1 : n ^ 2 * (S ^ 2 - 4 * x ^ 2) * (S + 2) ^ 2 = 4 * (S ^ 2 - 4) * (4 + 4 * x ^ 2 - S ^ 2) := by
    have : t ^ 2 = S ^ 2 * (4 + 4 * x ^ 2 - S ^ 2) / (16 * x ^ 2) := by rw [← e]; /-> ⊢ t ^ 2 = 16 * x ^ 2 * t ^ 2 / (16 * x ^ 2) -/ field_simp
    rw [hn, div_pow, mul_pow _ t, this]
    --> ⊢ (32 * x ^ 2) ^ 2 * (S ^ 2 * (4 + 4 * x ^ 2 - S ^ 2) / (16 * x ^ 2)) / (S * (S + 2) * (S ^ 2 - 4 * x ^ 2)) ^ 2 * (1 - S ^ 2 * (4 + 4 * x ^ 2 - S ^ 2) / (16 * x ^ 2)) * (S ^ 2 - 4 * x ^ 2) * (S + 2) ^ 2 = …
    generalize hd : S ^ 2 - 4 * x ^ 2 = d at d0
    --> d : ℝ;  hd : S ^ 2 - 4 * x ^ 2 = d;  d0 : 0 < d
    --> ⊢ … / (S * (S + 2) * d) ^ 2 * … * d * (S + 2) ^ 2 = …
    field_simp; rw [← hd]; /-> ⊢ 32 ^ 2 * (4 * (1 + x ^ 2) - S ^ 2) * (x ^ 2 * 16 - S ^ 2 * (4 * (1 + x ^ 2) - S ^ 2)) = 4 * (4 * (1 + x ^ 2) - S ^ 2) * 16 ^ 2 * (S ^ 2 - 4 * x ^ 2) * (S ^ 2 - 4) -/ ring
  have h2 : n ^ 2 * (1 - x ^ 2 + x ^ 2 * u) ≤ x ^ 4 * u * (1 - u) := by
    have := mul_le_mul_of_nonneg_left (show 16 ≤ (S + 2) ^ 2 by nlinarith only [hS]) (mul_nonneg (sq_nonneg n) d0.le)
    --> this : n ^ 2 * (S ^ 2 - 4 * x ^ 2) * 16 ≤ n ^ 2 * (S ^ 2 - 4 * x ^ 2) * (S + 2) ^ 2
    rw [h1, hu] at this; /-> this : n ^ 2 * (4 + 4 * x ^ 2 * u - 4 * x ^ 2) * 16 ≤ 4 * (4 + 4 * x ^ 2 * u - 4) * (4 + 4 * x ^ 2 - (4 + 4 * x ^ 2 * u)) -/ linarith
  rw [mul_pow, mul_right_comm, ← hn, ← mul_pow]
  --> ⊢ (n * (k + sg * (S - 1 - x ^ 2) / 3)) ^ 2 ≤ (k * (1 - √(1 - x ^ 2)) + sg * (x ^ 2 * (1 - x ^ 2 / 5)) / 6) ^ 2
  clear hn h1 e
  have w0 : 0 < 1 - x ^ 2 + x ^ 2 * u := by linarith
  have a : n ≤ 1 - √(1 - x ^ 2) := by
    refine le_of_sq_le_sq ?_ (by simp; /-> ⊢ 0 ≤ x ^ 2 -/ positivity)
    --> ⊢ n ^ 2 ≤ (1 - √(1 - x ^ 2)) ^ 2
    refine le_of_mul_le_mul_right (h2.trans ?_) w0
    --> ⊢ x ^ 4 * u * (1 - u) ≤ (1 - √(1 - x ^ 2)) ^ 2 * (1 - x ^ 2 + x ^ 2 * u)
    have q := Real.sq_sqrt (sub_nonneg.2 X1.le)
    --> q : √(1 - x ^ 2) ^ 2 = 1 - x ^ 2
    generalize √(1 - x ^ 2) = y at q
    --> y : ℝ;  q : y ^ 2 = 1 - x ^ 2  ⊢ x ^ 4 * u * (1 - u) ≤ (1 - y) ^ 2 * (1 - x ^ 2 + x ^ 2 * u)
    rw [show x ^ 4 = (x ^ 2) ^ 2 by ring, show x ^ 2 = 1 - y ^ 2 by linarith]
    --> ⊢ (1 - y ^ 2) ^ 2 * u * (1 - u) ≤ (1 - y) ^ 2 * (1 - (1 - y ^ 2) + (1 - y ^ 2) * u)
    linarith [sq_nonneg ((1 - y ^ 2) * u - y * (1 - y))]
  have b : n * (1 - x ^ 2 + x ^ 2 * u) ≤ x ^ 2 * (1 - x ^ 2 / 5) / 2 := by
    refine le_of_sq_le_sq ?_ (by nlinarith only [X1, sq_nonneg x])
    --> ⊢ (n * (1 - x ^ 2 + x ^ 2 * u)) ^ 2 ≤ (x ^ 2 * (1 - x ^ 2 / 5) / 2) ^ 2
    have := sub_nonneg.2 X1.le
    --> this : 0 ≤ 1 - x ^ 2
    have p : 0 ≤ x ^ 4 * ((1 - x ^ 2) * (1 - 2 * u) ^ 2 + x ^ 2 * (4 * (u - 2 / 3) ^ 2 * (u + 1 / 3) + 1 / 135) + x ^ 4 / 25) := by positivity
    linarith [mul_le_mul_of_nonneg_right h2 w0.le]
  have c : n * (S - 1 - x ^ 2) ≤ n * (1 - x ^ 2 + x ^ 2 * u) := mul_le_mul_of_nonneg_left (by linarith [sq_nonneg (S - 2)]) n0
  have : 0 ≤ S - 1 - x ^ 2 := by linarith
  exact pow_le_pow_left₀ (by positivity) (by linarith [mul_le_mul_of_nonneg_left a hk, mul_le_mul_of_nonneg_left (c.trans b) hs]) 2

def rr (x t : ℝ) : ℝ := √(1 + x ^ 2 + 2 * x * t)

lemma exists_field {x k sg : ℝ} (x0 : 0 < x) (x1 : x < 1) (hk : 0 ≤ k) (hs : 0 ≤ sg) : ∃ g : ℝ → ℝ, ∀ t, t ^ 2 ≤ 1 →
    ContDiffAt ℝ 2 g t ∧ 2 ≤ rr x t + rr x (-t) ∧
    (1 - t ^ 2) * deriv g t - 2 * t * g t = sg * (rr x t + rr x (-t) - 2 - 2 * x ^ 2 / 3) - k * ((rr x t)⁻¹ + (rr x (-t))⁻¹ - 2) ∧
    g t ^ 2 * (1 - t ^ 2) ≤ (k * (1 - √(1 - x ^ 2)) + sg * (x ^ 2 * (1 - x ^ 2 / 5)) / 6) ^ 2 := by
  obtain ⟨S, hS⟩ : ∃ S : ℝ → ℝ, S = fun t => rr x t + rr x (-t) := ⟨_, rfl⟩
  let g t := 32 * x ^ 2 * t / (S t * (S t + 2) * (S t ^ 2 - 4 * x ^ 2)) * (k + sg * (S t - 1 - x ^ 2) / 3)
  refine ⟨g, fun t ht => ?_⟩
  --> t : ℝ;  ht : t ^ 2 ≤ 1
  have pos {t : ℝ} (ht : t ^ 2 ≤ 1) : 0 < 1 + x ^ 2 + 2 * x * t := by
    have : -1 ≤ t := by nlinarith
    nlinarith
  have p0 := pos ht; have q0 := pos (t := -t) (by linarith)
  --> p0 : 0 < 1 + x ^ 2 + 2 * x * t;  q0 : 0 < 1 + x ^ 2 + 2 * x * -t
  have quartic {t} (p : 0 < 1 + x ^ 2 + 2 * x * t) (q : 0 < 1 + x ^ 2 + 2 * x * -t) : 16 * x ^ 2 * t ^ 2 = S t ^ 2 * (4 + 4 * x ^ 2 - S t ^ 2) := by
    have a : rr x t ^ 2 = _ := Real.sq_sqrt p.le; have b : rr x (-t) ^ 2 = _ := Real.sq_sqrt q.le
    --> a : rr x t ^ 2 = 1 + x ^ 2 + 2 * x * t;  b : rr x (-t) ^ 2 = 1 + x ^ 2 + 2 * x * -t
    rw [show 16 * x ^ 2 * t ^ 2 = (rr x t ^ 2 - rr x (-t) ^ 2) ^ 2 by rw [a, b]; /-> ⊢ 16 * x ^ 2 * t ^ 2 = (1 + x ^ 2 + 2 * x * t - (1 + x ^ 2 + 2 * x * -t)) ^ 2 -/ ring,
      show 4 + 4 * x ^ 2 = 2 * (rr x t ^ 2 + rr x (-t) ^ 2) by linarith, hS]; /-> ⊢ (rr x t ^ 2 - rr x (-t) ^ 2) ^ 2 = (fun t => rr x t + rr x (-t)) t ^ 2 * (2 * (rr x t ^ 2 + rr x (-t) ^ 2) - (fun t => rr x t + rr x (-t)) t ^ 2) -/ ring
  have a : rr x t ^ 2 = _ := Real.sq_sqrt p0.le; have b : rr x (-t) ^ 2 = _ := Real.sq_sqrt q0.le
  --> a : rr x t ^ 2 = 1 + x ^ 2 + 2 * x * t;  b : rr x (-t) ^ 2 = 1 + x ^ 2 + 2 * x * -t
  have p : 0 < rr x t := Real.sqrt_pos.2 p0; have q : 0 < rr x (-t) := Real.sqrt_pos.2 q0
  have St : S t = rr x t + rr x (-t) := by rw [hS]
  have S2 : 2 ≤ S t := by
    have : 1 - x ^ 2 ≤ rr x t * rr x (-t) := le_of_sq_le_sq (by rw [mul_pow, a, b]; nlinarith only [ht, sq_nonneg x]) (by positivity)
    rw [St]; /-> ⊢ 2 ≤ rr x t + rr x (-t) -/ exact le_of_sq_le_sq (by linarith) (by positivity)
  have d0 : 0 < S t ^ 2 - 4 * x ^ 2 := by nlinarith only [S2, x0, x1]
  have cS : ContDiffAt ℝ 2 S t := hS ▸ (ContDiffAt.sqrt (n := 2) (f := fun t => 1 + x ^ 2 + 2 * x * t) (by fun_prop) p0.ne').add
    (ContDiffAt.sqrt (f := fun t => 1 + x ^ 2 + 2 * x * -t) (by fun_prop) q0.ne')
  have cg : ContDiffAt ℝ 2 g t := ContDiffAt.mul (ContDiffAt.div (by fun_prop) (by fun_prop) (by positivity)) (by fun_prop)
  refine ⟨cg, St ▸ S2, ?_, field_bound x0 x1 ht S2 hk hs (quartic p0 q0)⟩
  --> ⊢ (1 - t ^ 2) * deriv g t - 2 * t * g t = sg * (rr x t + rr x (-t) - 2 - 2 * x ^ 2 / 3) - k * ((rr x t)⁻¹ + (rr x (-t))⁻¹ - 2)
  have dS : HasDerivAt S (x * ((rr x t)⁻¹ - (rr x (-t))⁻¹)) t := hS ▸
    (((((hasDerivAt_id' t).const_mul (2 * x)).const_add (1 + x ^ 2)).sqrt p0.ne').add
      ((((hasDerivAt_neg' t).const_mul (2 * x)).const_add (1 + x ^ 2)).sqrt q0.ne')).congr_deriv (by unfold rr; /-> ⊢ 2 * x * 1 / (2 * √(1 + x ^ 2 + 2 * x * t)) + 2 * x * -1 / (2 * √(1 + x ^ 2 + 2 * x * -t)) = x * ((√(1 + x ^ 2 + 2 * x * t))⁻¹ - (√(1 + x ^ 2 + 2 * x * -t))⁻¹) -/ ring)
  have dG : HasDerivAt (fun t => t * ((2 - 4 * (S t)⁻¹) * (k + sg * (S t - 1 - x ^ 2) / 3))) _ t := (hasDerivAt_id' t).fun_mul
    ((((dS.fun_inv (by positivity)).const_mul 4).const_sub 2).fun_mul (((((dS.sub_const 1).sub_const _).const_mul sg).div_const 3).const_add k))
  --> dG : HasDerivAt (fun t => t * ((2 - 4 * (S t)⁻¹) * (k + sg * (S t - 1 - x ^ 2) / 3))) (1 * ((2 - 4 * (S t)⁻¹) * (k + sg * (S t - 1 - x ^ 2) / 3)) + t * (-(4 * (-(x * ((rr x t)⁻¹ - (rr x (-t))⁻¹)) / S t ^ 2)) * (k + sg * (S t - 1 - x ^ 2) / 3) + (2 - 4 * (S t)⁻¹) * (sg * (x * ((rr x t)⁻¹ - (rr x (-t))⁻¹)) / 3))) t
  have e := (((hasDerivAt_pow 2 t).const_sub 1).fun_mul (cg.differentiableAt (by simp)).hasDerivAt).unique (dG.congr_of_eventuallyEq (by
    --> ⊢ (fun i => (1 - i ^ 2) * g i) =ᶠ[𝓝 t] fun t => t * ((2 - 4 * (S t)⁻¹) * (k + sg * (S t - 1 - x ^ 2) / 3))
    have ev {f : ℝ → ℝ} (c : ContinuousAt f t) (h : 0 < f t) : ∀ᶠ y in 𝓝 t, 0 < f y := c.eventually (lt_mem_nhds h)
    have := cS.continuousAt
    --> this : ContinuousAt S t
    filter_upwards [ev (f := fun t => 1 + x ^ 2 + 2 * x * t) (by fun_prop) p0, ev (f := fun t => 1 + x ^ 2 + 2 * x * -t) (by fun_prop) q0,
      ev this (by linarith), ev (f := fun t => S t ^ 2 - 4 * x ^ 2) (by fun_prop) d0] with y p q s0 d0
    --> y : ℝ;  p : 0 < 1 + x ^ 2 + 2 * x * y;  q : 0 < 1 + x ^ 2 + 2 * x * -y;  s0 : 0 < S y
    --> d0 : 0 < S y ^ 2 - 4 * x ^ 2
    --> ⊢ (1 - y ^ 2) * g y = y * ((2 - 4 * (S y)⁻¹) * (k + sg * (S y - 1 - x ^ 2) / 3))
    simp only [g, ← mul_assoc]; congr 1
    --> ⊢ (1 - y ^ 2) * (32 * x ^ 2 * y / (S y * (S y + 2) * (S y ^ 2 - 4 * x ^ 2))) = y * (2 - 4 * (S y)⁻¹)
    rw [mul_div_assoc', div_eq_iff (by positivity)]; field_simp
    --> ⊢ y * (1 - y ^ 2) * 32 * x ^ 2 = y * (2 * S y - 4) * (S y + 2) * (S y ^ 2 - x ^ 2 * 4)
    linear_combination -2 * y * quartic p q))
  --> e : -(↑2 * t ^ (2 - 1)) * g t + (1 - t ^ 2) * deriv g t = 1 * ((2 - 4 * (S t)⁻¹) * (k + sg * (S t - 1 - x ^ 2) / 3)) + t * (-(4 * (-(x * ((rr x t)⁻¹ - (rr x (-t))⁻¹)) / S t ^ 2)) * (k + sg * (S t - 1 - x ^ 2) / 3) + (2 - 4 * (S t)⁻¹) * (sg * (x * ((rr x t)⁻¹ - (rr x (-t))⁻¹)) / 3))
  refine Eq.trans (by simp; ring) (e.trans ?_)
  --> ⊢ 1 * ((2 - 4 * (S t)⁻¹) * (k + sg * (S t - 1 - x ^ 2) / 3)) + t * (-(4 * (-(x * ((rr x t)⁻¹ - (rr x (-t))⁻¹)) / S t ^ 2)) * (k + sg * (S t - 1 - x ^ 2) / 3) + (2 - 4 * (S t)⁻¹) * (sg * (x * ((rr x t)⁻¹ - (rr x (-t))⁻¹)) / 3)) = …
  rw [St, show x ^ 2 = (rr x t ^ 2 + rr x (-t) ^ 2) / 2 - 1 by linarith]
  --> ⊢ 1 * ((2 - 4 * (rr x t + rr x (-t))⁻¹) * (k + sg * (rr x t + rr x (-t) - 1 - ((rr x t ^ 2 + rr x (-t) ^ 2) / 2 - 1)) / 3)) + t * (-(4 * (-(x * ((rr x t)⁻¹ - (rr x (-t))⁻¹)) / (rr x t + rr x (-t)) ^ 2)) * (k + sg * (rr x t + rr x (-t) - 1 - ((rr x t ^ 2 + rr x (-t) ^ 2) / 2 - 1)) / 3) + (2 - 4 * (rr x t + rr x (-t))⁻¹) * …) = sg * (rr x t + rr x (-t) - 2 - 2 * ((rr x t ^ 2 + rr x (-t) ^ 2) / 2 - 1) / 3) - …
  have : t = (rr x t ^ 2 - rr x (-t) ^ 2) / (4 * x) := by rw [a, b]; field_simp; /-> ⊢ t * x * 4 = 1 + x ^ 2 + t * x * 2 - (1 + x ^ 2 + -(t * x * 2)) -/ ring
  generalize rr x t = P, rr x (-t) = R at this p q
  --> P R : ℝ;  this : t = (P ^ 2 - R ^ 2) / (4 * x);  p : 0 < P;  q : 0 < R
  --> ⊢ 1 * ((2 - 4 * (P + R)⁻¹) * (k + sg * (P + R - 1 - ((P ^ 2 + R ^ 2) / 2 - 1)) / 3)) + t * (-(4 * (-(x * (P⁻¹ - R⁻¹)) / (P + R) ^ 2)) * (k + sg * (P + R - 1 - ((P ^ 2 + R ^ 2) / 2 - 1)) / 3) + (2 - 4 * (P + R)⁻¹) * (sg * (x * (P⁻¹ - R⁻¹)) / 3)) = sg * (P + R - 2 - 2 * ((P ^ 2 + R ^ 2) / 2 - 1) / 3) - k * (P⁻¹ + R⁻¹ - 2)
  rw [this]; field_simp; /-> ⊢ 4 * P * R * (P + R) * (2 * (P + R) - 4) * (2 * k * 3 + sg * (2 * (P + R - 1) - (P ^ 2 + R ^ 2 - 2))) + (P ^ 2 - R ^ 2) * (R - P) * (4 * (2 * k * 3 + sg * (2 * (P + R - 1) - (P ^ 2 + R ^ 2 - 2))) + 2 * (P + R) * (2 * (P + R) - 4) * sg) = 2 * 4 * (P + R) ^ 2 * (P * R * sg * (3 * (P + R - 2) - (P ^ 2 + R ^ 2 - 2)) - k * 3 * (R + P - 2 * P * R)) -/ ring

def mulS (f g : Sm) : Sm := ⟨fun w => f.1 w * g.1 w, fun i k => ((f.2 i k).mul (g.2 i k)).self⟩
def e3 : Fin 3 → ℕ × ℕ × ℕ := ![(1, 0, 0), (0, 1, 0), (0, 0, 1)]
@[simp] lemma mon3_e3 (j y) : mon3 (e3 j) y = y j := by fin_cases j <;> simp [mon3, e3]
@[simp] lemma mon3_zero (y) : mon3 0 y = 1 := by simp [mon3]
def tt (w : M) : ℝ := ∑ j, co false w j * co true w j
@[fun_prop] lemma cont_tt : Continuous tt := by unfold tt; fun_prop
lemma tt_inner (w) : tt w = ⟪w.1.1, w.2.1⟫ := by simp [tt, inner3, Fin.sum_univ_three, co]
lemma tt_le (w) : tt w ^ 2 ≤ 1 := by simpa [tt_inner] using abs_real_inner_le_norm w.1.1 w.2.1

lemma absorb {g : ℝ → ℝ} {p n : ℝ} (hn : 0 < n) (hg : ∀ w, ContDiffAt ℝ 2 g (tt w)) (hp : ∀ w, g (tt w) ^ 2 * (1 - tt w ^ 2) ≤ p) (u : Sm) (i)
    {W : M → ℝ} {I} (hI : HI (nu.prod nu) (fun w => W w * (u.1 w * u.1 w)) I)
    (hW : ∀ w, (1 - tt w ^ 2) * deriv g (tt w) - 2 * tt w * g (tt w) ≤ W w) : 0 ≤ I + n * KM i u u + p / n * bM u u := by
  have et : tt = fun w => co i w 0 * co (!i) w 0 + co i w 1 * co (!i) w 1 + co i w 2 * co (!i) w 2 := by
    funext w; /-> w : M  ⊢ tt w = co i w 0 * co (!i) w 0 + co i w 1 * co (!i) w 1 + co i w 2 * co (!i) w 2 -/ cases i <;> simp [tt, Fin.sum_univ_three, mul_comm]
  have m k a b := (der_same i k a).mul (der_other i k (fun y => y b) (continuous_apply b))
  --> m : ∀ (k a b : Fin 3), Der i k (fun w => co i w a * co (!i) w b) fun w => gen k (co i w) a * co (!i) w b + co i w a * 0
  let T k w := co i w (k + 1) * co (!i) w (k + 2) + -1 * (co i w (k + 2) * co (!i) w (k + 1))
  have d1 k : Der i k tt (T k) := et ▸ (((m k 0 0).add (m k 1 1)).add (m k 2 2)).to fun w => by fin_cases k <;> simp [gen, T] <;> ring
  obtain ⟨T', d2, e2⟩ : ∃ T' : Fin 3 → M → ℝ, (∀ k, Der i k (T k) (T' k)) ∧ ∀ w, T' 0 w + T' 1 w + T' 2 w = -2 * tt w :=
    ⟨_, fun k => (m k _ _).add ((m k _ _).smul (-1)), fun w => by rw [et]; simp [gen]; /-> w : M  ⊢ -(co i w 2 * co (!i) w 2) + -(co i w 1 * co (!i) w 1) + (-(co i w 0 * co (!i) w 0) + -(co i w 2 * co (!i) w 2)) + (-(co i w 1 * co (!i) w 1) + -(co i w 0 * co (!i) w 0)) = -(2 * (co i w 0 * co (!i) w 0 + co i w 1 * co (!i) w 1 + co i w 2 * co (!i) w 2)) -/ ring⟩
  have e1 w : T 0 w ^ 2 + T 1 w ^ 2 + T 2 w ^ 2 = 1 - tt w ^ 2 := by
    rw [et]; simp [T]; /-> ⊢ (co i w 1 * co (!i) w 2 + -(co i w 2 * co (!i) w 1)) ^ 2 + (co i w 2 * co (!i) w 0 + -(co i w 0 * co (!i) w 2)) ^ 2 + (co i w 0 * co (!i) w 1 + -(co i w 1 * co (!i) w 0)) ^ 2 = 1 - (co i w 0 * co (!i) w 0 + co i w 1 * co (!i) w 1 + co i w 2 * co (!i) w 2) ^ 2 -/ linear_combination congr($(co_sq i w) * $(co_sq (!i) w))
  clear_value T
  have dg k := (d1 k).comp (F := g) (F' := deriv g) (fun w => ((hg w).differentiableAt (by simp)).hasDerivAt)
    fun w => (((hg w).fderiv_right (m := 1) (by norm_num)).clm_apply contDiffAt_const).continuousAt
  --> dg : ∀ (k : Fin 3), Der i k (fun w => g (tt w)) fun w => deriv g (tt w) * T k w
  refine le_trans (by simp) ((HI.sum Finset.univ fun k _ => (((dg k).mul (d2 k)).mul ((u.2 i k).mul (u.2 i k))).ibp).le
    ((hI.add ((hi_K i u u).smul n)).add ((hi_b u u).smul (p / n))) fun w => ?_)
  --> w : ↑S2 × ↑S2
  --> ⊢ ∑ i_1, ((deriv g (tt w) * T i_1 w * T i_1 w + g (tt w) * T' i_1 w) * (↑u w * ↑u w) + g (tt w) * T i_1 w * (J i i_1 (↑u) w * ↑u w + ↑u w * J i i_1 (↑u) w)) ≤ W w * (↑u w * ↑u w) + n * ∑ k, J i k (↑u) w * J i k (↑u) w + p / n * (↑u w * ↑u w)
  have am k : 2 * (J i k u.1 w * (g (tt w) * T k w * u.1 w)) ≤ n * J i k u.1 w ^ 2 + (g (tt w) * T k w * u.1 w) ^ 2 / n := by
    have : 0 ≤ (n * J i k u.1 w - g (tt w) * T k w * u.1 w) ^ 2 / n := by positivity
    rw [← sub_nonneg]; /-> ⊢ 0 ≤ n * J i k (↑u) w ^ 2 + (g (tt w) * T k w * ↑u w) ^ 2 / n - 2 * (J i k (↑u) w * (g (tt w) * T k w * ↑u w)) -/ exact this.trans_eq (by field_simp; /-> ⊢ (n * J i k (↑u) w - g (tt w) * T k w * ↑u w) ^ 2 = n ^ 2 * J i k (↑u) w ^ 2 + g (tt w) ^ 2 * T k w ^ 2 * ↑u w ^ 2 - n * J i k (↑u) w * g (tt w) * T k w * ↑u w * 2 -/ ring)
  simp only [Fin.sum_univ_three]
  linear_combination am 0 + am 1 + am 2 + mul_le_mul_of_nonneg_right (hW w) (sq_nonneg (u.1 w)) +
    mul_le_mul_of_nonneg_right (hp w) (show 0 ≤ u.1 w ^ 2 / n by positivity) +
    u.1 w ^ 2 * ((deriv g (tt w) + g (tt w) ^ 2 / n) * e1 w + g (tt w) * e2 w)

def pt (p : ℝ × ℝ) (w : M) : E := (p.1 • w.1.1, p.2 • w.2.1)

lemma potential_bound {a b h x sg p n : ℝ} (ha : 0 < a) (h0 : 0 < h) (x0 : 0 < x) (x1 : x < 1) (e : a = h ∧ b = h * x ∨ a = h * x ∧ b = h)
    (s0 : 0 ≤ sg) (s1 : sg ≤ 0.085) (hn : 0 < n) (hp : coulomb * (1 - √(1 - x ^ 2)) + sg * h ^ 2 * (x ^ 2 * (1 - x ^ 2 / 5)) / 6 ≤ p) (u : Sm) (i)
    {I} (hI : HI (nu.prod nu) (fun w => V (pt (a, b) w) * (u.1 w * u.1 w)) I) :
    (0.17 * (a + h) - coulomb / 2 / a - 2 * coulomb / h + 2 * sg * (h * x) ^ 2 / (3 * h) - (p / h) ^ 2 / n) * bM u u ≤ I + n * KM i u u := by
  obtain ⟨g, hg⟩ := exists_field x0 x1 (div_nonneg k_nonneg h0.le) (mul_nonneg s0 h0.le)
  --> g : ℝ → ℝ
  --> hg : ∀ (t : ℝ), t ^ 2 ≤ 1 → ContDiffAt ℝ 2 g t ∧ 2 ≤ rr x t + rr x (-t) ∧ (1 - t ^ 2) * deriv g t - 2 * t * g t = sg * h * (rr x t + rr x (-t) - 2 - 2 * x ^ 2 / 3) - coulomb / h * ((rr x t)⁻¹ + (rr x (-t))⁻¹ - 2) ∧ g t ^ 2 * (1 - t ^ 2) ≤ (coulomb / h * (1 - √(1 - x ^ 2)) + sg * h * (x ^ 2 * (1 - x ^ 2 / 5)) / 6) ^ 2
  replace hg w := hg (tt w) (tt_le w)
  --> hg : ∀ (w : M), ContDiffAt ℝ 2 g (tt w) ∧ 2 ≤ rr x (tt w) + rr x (-tt w) ∧ (1 - tt w ^ 2) * deriv g (tt w) - 2 * tt w * g (tt w) = sg * h * (rr x (tt w) + rr x (-tt w) - 2 - 2 * x ^ 2 / 3) - coulomb / h * ((rr x (tt w))⁻¹ + (rr x (-tt w))⁻¹ - 2) ∧ g (tt w) ^ 2 * (1 - tt w ^ 2) ≤ …
  set c := 0.17 * (a + h) - coulomb / 2 / a - 2 * coulomb / h + 2 * sg * (h * x) ^ 2 / (3 * h) with hc
  --> ⊢ (c - (p / h) ^ 2 / n) * (bM u) u ≤ I + n * ((KM i) u) u
  have := absorb (p := (p / h) ^ 2) (W := fun w => V (pt (a, b) w) - c) hn (fun w => (hg w).1) (fun w => (hg w).2.2.2.trans (by
    --> w : M
    --> ⊢ (coulomb / h * (1 - √(1 - x ^ 2)) + sg * h * (x ^ 2 * (1 - x ^ 2 / 5)) / 6) ^ 2 ≤ (p / h) ^ 2
    have : 0 ≤ 1 - √(1 - x ^ 2) := by simp; positivity
    have : 0 ≤ 1 - x ^ 2 / 5 := by nlinarith only [x0, x1]
    have := k_nonneg
    --> this : 0 ≤ coulomb
    exact pow_le_pow_left₀ (by positivity) (le_trans (le_of_eq (by field_simp)) (div_le_div_of_nonneg_right hp h0.le)) 2))
    u i ((hI.sub ((hi_b u u).smul c)).cast (fun w => by ring) rfl) fun w => by
      --> w : M  ⊢ (1 - tt w ^ 2) * deriv g (tt w) - 2 * tt w * g (tt w) ≤ V (pt (a, b) w) - c
      have hr k t (e : r k (pt (a, b) w) ^ 2 = h ^ 2 * (1 + x ^ 2 + 2 * x * t)) : r k (pt (a, b) w) = h * rr x t := by
        rw [← Real.sqrt_sq (r_nonneg _ _), e, Real.sqrt_mul (sq_nonneg _), Real.sqrt_sq h0.le, rr]
      have r0 := hr 0 (tt w) (by
        --> ⊢ r 0 (pt (a, b) w) ^ 2 = h ^ 2 * (1 + x ^ 2 + 2 * x * tt w)
        simp [r_sq, c_val, pt, norm_smul, real_inner_smul_left, real_inner_smul_right, ← tt_inner]; /-> ⊢ a ^ 2 + 2 * (b * (a * tt w)) + b ^ 2 = h ^ 2 * (1 + x ^ 2 + 2 * x * tt w) -/ rcases e with e | e <;> simp only [e] <;> ring)
      --> r0 : r 0 (pt (a, b) w) = h * rr x (tt w)
      have r1 := hr 1 (-tt w) (by
        --> ⊢ r 1 (pt (a, b) w) ^ 2 = h ^ 2 * (1 + x ^ 2 + 2 * x * -tt w)
        simp [r_sq, c_val, pt, norm_smul, real_inner_smul_left, real_inner_smul_right, ← tt_inner]; /-> ⊢ a ^ 2 + -(2 * (b * (a * tt w))) + b ^ 2 = h ^ 2 * (1 + x ^ 2 + -(2 * x * tt w)) -/ rcases e with e | e <;> simp only [e] <;> ring)
      --> r1 : r 1 (pt (a, b) w) = h * rr x (-tt w)
      have r2 : r 2 (pt (a, b) w) = 2 * a := by simp [r_two, pt, norm_smul, ha.le]
      rw [(hg w).2.2.1, hc, show 2 * sg * (h * x) ^ 2 / (3 * h) = 2 * sg * h * x ^ 2 / 3 by field_simp]
      --> ⊢ sg * h * (rr x (tt w) + rr x (-tt w) - 2 - 2 * x ^ 2 / 3) - coulomb / h * ((rr x (tt w))⁻¹ + (rr x (-tt w))⁻¹ - 2) ≤ V (pt (a, b) w) - (0.17 * (a + h) - coulomb / 2 / a - 2 * coulomb / h + 2 * sg * h * x ^ 2 / 3)
      simp only [V, s, Fin.sum_univ_three, r0, r1, r2]
      --> ⊢ … ≤ 0.17 * ((h * rr x (tt w) + h * rr x (-tt w) + 2 * a) / 2) - coulomb * ((h * rr x (tt w))⁻¹ + (h * rr x (-tt w))⁻¹ + (2 * a)⁻¹) - …
      linear_combination mul_le_mul_of_nonneg_left (hg w).2.1 (mul_nonneg (sub_nonneg.2 s1) h0.le)
  --> this : 0 ≤ I - c * (bM u) u + n * ((KM i) u) u + (p / h) ^ 2 / n * (bM u) u
  linarith

/-! ## The three channels of each sector -/

def SecM (v : ℕ) : Submodule ℝ Sm where
  carrier := {u | ∀ R, (v = 0 ∨ R = .neg ℝ) → ∀ w : M, u.1 (turnS R w.1, turnS R w.2) = (-1) ^ v * u.1 w}
  zero_mem' := by simp
  add_mem' a b R h w := by simp [a R h w, b R h w, mul_add]
  smul_mem' c _ a R h w := by simp [a R h w, mul_left_comm]

def wall (v c : ℕ) (a b : ℝ) : ℝ := if v = 0 then (c * (c + 1) : ℕ) * (a + b) else if c = 0 then 2 * a else if c = 1 then 2 * b else
  min (min (12 * a) (12 * b)) (min (2 * a + 6 * b) (6 * a + 2 * b))

lemma b_odd {f g : Sm} (R R') (h : ∀ w : M, f.1 (turnS R w.1, turnS R' w.2) * g.1 (turnS R w.1, turnS R' w.2) = -(f.1 w * g.1 w)) : bM f g = 0 := by
  have := IM_turn R R' fun w => f.1 w * g.1 w
  --> this : (IM fun w => ↑f ((turnS R) w.1, (turnS R') w.2) * ↑g ((turnS R) w.1, (turnS R') w.2)) = IM fun w => ↑f w * ↑g w
  simp only [h, IM, integral_neg, (hi_b f g).2] at this; /-> this : -(bM f) g = (bM f) g -/ linarith
lemma mon_val (n m w) : (mon n m).1 w = mon3 n (co false w) * mon3 m (co true w) := rfl

lemma odd_poincare {a b : ℝ} (ha : 0 < a) (hb : 0 < b) {u} (hu : u ∈ SecM 1) (h1 : ∀ j, bM u (mon (e3 j) 0) = 0) (h2 : ∀ j, bM u (mon 0 (e3 j)) = 0) :
    wall 1 2 a b * bM u u ≤ KK a b u u := by
  refine poincare ha hb (by simp only [wall, Nat.reduceEqDiff, reduceIte]; positivity) u fun n m l => ?_
  --> n m : ℕ × ℕ × ℕ;  l : lam a b (dg n) (dg m) < wall 1 2 a b  ⊢ (bM u) (mon n m) = 0
  rcases Nat.even_or_odd (dg n + dg m) with e | e
  --> e : Even (dg n + dg m)
  · refine b_odd (.neg ℝ) (.neg ℝ) fun w => ?_
    --> w : M
    --> ⊢ ↑u ((turnS (LinearIsometryEquiv.neg ℝ)) w.1, (turnS (LinearIsometryEquiv.neg ℝ)) w.2) * ↑(mon n m) ((turnS (LinearIsometryEquiv.neg ℝ)) w.1, (turnS (LinearIsometryEquiv.neg ℝ)) w.2) = -(↑u w * ↑(mon n m) w)
    have : (mon n m).1 (turnS (.neg ℝ) w.1, turnS (.neg ℝ) w.2) = (-1) ^ (dg n + dg m) * (mon n m).1 w := by
      simp [mon_val, mon3, co, turnS_val, dg]; /-> ⊢ (-(↑w.1).ofLp 0) ^ n.1 * (-(↑w.1).ofLp 1) ^ n.2.1 * (-(↑w.1).ofLp 2) ^ n.2.2 * ((-(↑w.2).ofLp 0) ^ m.1 * (-(↑w.2).ofLp 1) ^ m.2.1 * (-(↑w.2).ofLp 2) ^ m.2.2) = (-1) ^ (n.1 + n.2.1 + n.2.2 + (m.1 + m.2.1 + m.2.2)) * ((↑w.1).ofLp 0 ^ n.1 * (↑w.1).ofLp 1 ^ n.2.1 * (↑w.1).ofLp 2 ^ n.2.2 * ((↑w.2).ofLp 0 ^ m.1 * (↑w.2).ofLp 1 ^ m.2.1 * (↑w.2).ofLp 2 ^ m.2.2)) -/ ring
    rw [this, hu _ (.inr rfl), e.neg_one_pow]; /-> ⊢ (-1) ^ 1 * ↑u w * (1 * ↑(mon n m) w) = -(↑u w * ↑(mon n m) w) -/ ring
  --> e : Odd (dg n + dg m)
  have no (p q : ℕ) (h : wall 1 2 a b ≤ lam a b p q) : ¬(p ≤ dg n ∧ q ≤ dg m) := fun ⟨_, _⟩ => l.not_ge (h.trans (by unfold lam; /-> p q : ℕ;  h : wall 1 2 a b ≤ lam a b p q;  x✝ : p ≤ dg n ∧ q ≤ dg m;  left✝ : p ≤ dg n;  right✝ : q ≤ dg m  ⊢ a * (↑p * (↑p + 1)) + b * (↑q * (↑q + 1)) ≤ a * (↑(dg n) * (↑(dg n) + 1)) + b * (↑(dg m) * (↑(dg m) + 1)) -/ gcongr))
  have w := le_refl (wall 1 2 a b)
  --> w : wall 1 2 a b ≤ wall 1 2 a b
  conv_rhs at w => simp only [wall, Nat.reduceEqDiff, reduceIte]
  --> w : wall 1 2 a b ≤ min (min (12 * a) (12 * b)) (min (2 * a + 6 * b) (6 * a + 2 * b))
  simp only [le_min_iff] at w
  --> w : (wall 1 2 a b ≤ 12 * a ∧ wall 1 2 a b ≤ 12 * b) ∧ wall 1 2 a b ≤ 2 * a + 6 * b ∧ wall 1 2 a b ≤ 6 * a + 2 * b
  have := no 3 0 (by norm_num [lam]; linarith); have := no 0 3 (by norm_num [lam]; /-> this : ¬(3 ≤ dg n ∧ 0 ≤ dg m)  ⊢ wall 1 2 a b ≤ b * 12 -/ linarith)
  --> this✝ : ¬(3 ≤ dg n ∧ 0 ≤ dg m);  this : ¬(0 ≤ dg n ∧ 3 ≤ dg m)
  have := no 1 2 (by norm_num [lam]; linarith); have := no 2 1 (by norm_num [lam]; /-> this : ¬(1 ≤ dg n ∧ 2 ≤ dg m)  ⊢ wall 1 2 a b ≤ a * 6 + b * 2 -/ linarith)
  --> this✝ : ¬(1 ≤ dg n ∧ 2 ≤ dg m);  this : ¬(2 ≤ dg n ∧ 1 ≤ dg m)
  have z {n} (h : dg n = 0) : n = 0 := by simp [dg, Prod.ext_iff] at h ⊢; /-> h : (n.1 = 0 ∧ n.2.1 = 0) ∧ n.2.2 = 0  ⊢ n.1 = 0 ∧ n.2.1 = 0 ∧ n.2.2 = 0 -/ omega
  have o {n} (h : dg n = 1) : ∃ j, n = e3 j := by simp [dg, Prod.ext_iff, e3, Fin.exists_fin_succ] at h ⊢; /-> h : n.1 + n.2.1 + n.2.2 = 1  ⊢ n.1 = 1 ∧ n.2.1 = 0 ∧ n.2.2 = 0 ∨ n.1 = 0 ∧ n.2.1 = 1 ∧ n.2.2 = 0 ∨ n.1 = 0 ∧ n.2.1 = 0 ∧ n.2.2 = 1 -/ omega
  obtain ⟨p, q⟩ | ⟨p, q⟩ : dg n = 1 ∧ dg m = 0 ∨ dg m = 1 ∧ dg n = 0 := by rw [Nat.odd_iff] at e; /-> e : (dg n + dg m) % 2 = 1 -/ omega
  all_goals obtain ⟨j, rfl⟩ := o p; simp only [z q, h1, h2]

def tS : Sm := ∑ j, mon (e3 j) (e3 j)
lemma tS_val (w) : tS.1 w = tt w := by simp [tS, tt, mon_val]

lemma scalar_poincare {u} (hu : u ∈ SecM 0) (h1 : bM u (mon 0 0) = 0) (h2 : bM u tS = 0) (i) : 6 * bM u u ≤ KM i u u := by
  replace hu R (w : M) : u.1 (turnS R w.1, turnS R w.2) = u.1 w := by simpa using hu R (.inl rfl) w
  have j k w : J false k u.1 w = -J true k u.1 w := by
    have e t : u.1 (flow false k t w) = u.1 (flow true k (-t) w) := by
      rw [← hu (rot k (-t))]; refine congrArg u.1 ?_; simp [flow]; ext j
      --> j : Fin 3  ⊢ (↑((turnS (rot k (-t))) ((turnS (rot k t)) w.1))).ofLp j = (↑w.1).ofLp j
      have := Real.sin_sq_add_cos_sq t
      --> this : Real.sin t ^ 2 + Real.cos t ^ 2 = 1
      fin_cases j <;> fin_cases k <;> simp [turnS_val, rot_apply, gen] <;> grind
    simp only [J, e]; /-> ⊢ deriv (fun t => ↑u (flow true k (-t) w)) 0 = -deriv (fun t => ↑u (flow true k t w)) 0 -/ rw [deriv_comp_neg (f := fun t => u.1 (flow true k t w)), neg_zero]
  have e := (hi_K false u u).eq (hi_K true u u) fun w => by simp [j]
  --> e : ((KM false) u) u = ((KM true) u) u
  suffices 12 * bM u u ≤ KK 1 1 u u by rw [KK_apply] at this; /-> this : 12 * (bM u) u ≤ 1 * ((KM false) u) u + 1 * ((KM true) u) u -/ cases i <;> linarith
  refine poincare one_pos one_pos (by norm_num) u fun n m l => ?_
  --> n m : ℕ × ℕ × ℕ;  l : lam 1 1 (dg n) (dg m) < 12  ⊢ (bM u) (mon n m) = 0
  have d : dg n + dg m < 4 := by
    rify; unfold lam at l; /-> l : 1 * (↑(dg n) * (↑(dg n) + 1)) + 1 * (↑(dg m) * (↑(dg m) + 1)) < 12  ⊢ ↑(dg n) + ↑(dg m) < 4 -/ nlinarith only [l, sq_nonneg ((dg n : ℝ) - 2), sq_nonneg ((dg m : ℝ) - 2)]
  by_contra ne
  --> ne : ¬(bM u) (mon n m) = 0  ⊢ False
  have ev j : (ex n j + ex m j) % 2 = 0 := by
    rw [← Nat.even_iff, ← Nat.not_odd_iff_even]
    --> ⊢ ¬Odd (ex n j + ex m j)
    refine fun o => ne (b_odd (flipI j) (flipI j) fun w => ?_)
    --> o : Odd (ex n j + ex m j);  w : M
    --> ⊢ ↑u ((turnS (flipI j)) w.1, (turnS (flipI j)) w.2) * ↑(mon n m) ((turnS (flipI j)) w.1, (turnS (flipI j)) w.2) = -(↑u w * ↑(mon n m) w)
    have : (mon n m).1 (turnS (flipI j) w.1, turnS (flipI j) w.2) = (-1) ^ (ex n j + ex m j) * (mon n m).1 w := by
      fin_cases j <;> simp [mon_val, mon3, co, turnS_val, ex, flipI_apply] <;> ring
    rw [this, hu, o.neg_one_pow]; /-> ⊢ ↑u w * (-1 * ↑(mon n m) w) = -(↑u w * ↑(mon n m) w) -/ ring
  have dia i i' j : ¬∀ w, (mon n m).1 w = co i w j * co i' w j := fun h => ne (by
    --> i' : Bool;  j : Fin 3;  h : ∀ (w : M), ↑(mon n m) w = co i w j * co i' w j  ⊢ (bM u) (mon n m) = 0
    have c := sm_cont u
    --> c : Continuous ↑u
    have H j := hiM (f := fun w => u.1 w * (co i w j * co i' w j)) (by fun_prop)
    --> H : ∀ (j : Fin 3), HI (nu.prod nu) (fun w => ↑u w * (co i w j * co i' w j)) (IM fun w => ↑u w * (co i w j * co i' w j))
    have s k : IM (fun w => u.1 w * (co i w k * co i' w k)) = bM u (mon n m) := by
      rw [← IM_turn (swapI k j) (swapI k j), (hi_b _ _).eq (H j) fun w => by rw [h]]
      --> ⊢ (IM fun w => ↑u ((turnS (swapI k j)) w.1, (turnS (swapI k j)) w.2) * (co i ((turnS (swapI k j)) w.1, (turnS (swapI k j)) w.2) k * co i' ((turnS (swapI k j)) w.1, (turnS (swapI k j)) w.2) k)) = IM fun w => ↑u w * (co i w j * co i' w j)
      cases i <;> cases i' <;> simp only [hu, co, cond, turnS_val, swapI_apply, Equiv.swap_apply_left]
    have := (HI.sum Finset.univ fun j _ => H j).eq (hi_b u (if i = i' then mon 0 0 else tS)) fun w => by
      --> w : ↑S2 × ↑S2
      --> ⊢ ∑ i_1, ↑u w * (co i w i_1 * co i' w i_1) = ↑u w * ↑(if i = i' then mon 0 0 else tS) w
      rw [← Finset.mul_sum]; congr 1
      --> ⊢ ∑ i_1, co i w i_1 * co i' w i_1 = ↑(if i = i' then mon 0 0 else tS) w
      cases i <;> cases i' <;> simp [mon_val, tS_val, tt, Fin.sum_univ_three, ← sq, co_sq, mul_comm]
    --> this : (∑ i_1, IM fun w => ↑u w * (co i w i_1 * co i' w i_1)) = (bM u) (if i = i' then mon 0 0 else tS)
    split_ifs at this <;> simpa [s, h1, h2] using this)
  obtain ⟨n0, n1, n2⟩ := n; obtain ⟨m0, m1, m2⟩ := m
  --> n0 n1 n2 m0 m1 m2 : ℕ;  l : lam 1 1 (dg (n0, n1, n2)) (dg (m0, m1, m2)) < 12
  --> d : dg (n0, n1, n2) + dg (m0, m1, m2) < 4;  ne : ¬(bM u) (mon (n0, n1, n2) (m0, m1, m2)) = 0
  --> ev : ∀ (j : Fin 3), (ex (n0, n1, n2) j + ex (m0, m1, m2) j) % 2 = 0
  --> dia : ∀ (i i' : Bool) (j : Fin 3), ¬∀ (w : M), ↑(mon (n0, n1, n2) (m0, m1, m2)) w = co i w j * co i' w j
  have e0 : (n0 + m0) % 2 = 0 := ev 0; have e1 : (n1 + m1) % 2 = 0 := ev 1; have e2 : (n2 + m2) % 2 = 0 := ev 2
  simp only [dg] at d
  --> d : n0 + n1 + n2 + (m0 + m1 + m2) < 4
  have two j (p q : ℕ) (h : p + q = 2) : ¬∀ w, (mon (n0, n1, n2) (m0, m1, m2)).1 w = co false w j ^ p * co true w j ^ q := by
    obtain ⟨rfl, rfl⟩ | ⟨rfl, rfl⟩ | ⟨rfl, rfl⟩ : p = 2 ∧ q = 0 ∨ p = 1 ∧ q = 1 ∨ p = 0 ∧ q = 2 := by omega
    --> ⊢ ¬∀ (w : M), ↑(mon (n0, n1, n2) (m0, m1, m2)) w = co false w j ^ 2 * co true w j ^ 0
    exacts [by simpa [sq] using dia false false j, by simpa using dia false true j, by simpa [sq] using dia true true j]
  obtain ⟨rfl, rfl, rfl, rfl, rfl, rfl⟩ | ⟨h, z⟩ | ⟨h, z⟩ | ⟨h, z⟩ : (n0 = 0 ∧ n1 = 0 ∧ n2 = 0 ∧ m0 = 0 ∧ m1 = 0 ∧ m2 = 0) ∨
    (n0 + m0 = 2 ∧ n1 = 0 ∧ n2 = 0 ∧ m1 = 0 ∧ m2 = 0) ∨ (n1 + m1 = 2 ∧ n0 = 0 ∧ n2 = 0 ∧ m0 = 0 ∧ m2 = 0) ∨
    (n2 + m2 = 2 ∧ n0 = 0 ∧ n1 = 0 ∧ m0 = 0 ∧ m1 = 0) := by omega
  exacts [ne h1, two 0 _ _ h (by simp [mon_val, mon3, z]), two 1 _ _ h (by simp [mon_val, mon3, z]), two 2 _ _ h (by simp [mon_val, mon3, z])]

structure Waves (v : ℕ) where
  Y : Fin 2 × Fin (2 * v + 1) → Sm
  mem : ∀ p, Y p ∈ SecM v
  orth : ∀ p q, p ≠ q → bM (Y p) (Y q) = 0
  eig : ∀ a b u p, KK a b u (Y p) = wall v p.1 a b * bM u (Y p)
  gap : ∀ a b, 0 < a → 0 < b → ∀ u ∈ SecM v, (∀ p, bM u (Y p) = 0) → wall v 2 a b * bM u u ≤ KK a b u u

lemma exists_waves {v} (hv : v < 2) : Nonempty (Waves v) := by
  have d1 j : dg (e3 j) = 1 := by revert j; /-> ⊢ ∀ (j : Fin 3), dg (e3 j) = 1 -/ decide
  have d0 : dg 0 = 0 := rfl
  have x1 j k : (ex (e3 j) k).descFactorial 2 = 0 := by revert j k; /-> ⊢ ∀ (j k : Fin 3), (ex (e3 j) k).descFactorial 2 = 0 -/ decide
  have x0 k : (ex 0 k).descFactorial 2 = 0 := by revert k; /-> ⊢ ∀ (k : Fin 3), (ex 0 k).descFactorial 2 = 0 -/ decide
  interval_cases v
  --> hv : 0 < 2  ⊢ Nonempty (Waves 0)
  · have o : bM (mon 0 0) tS = 0 := b_odd (.neg ℝ) (.refl ℝ _) fun w => by simp [mon_val, tS_val, tt_inner, turnS_val]
    refine ⟨fun p => ![mon 0 0, tS] p.1, ?_, ?_, ?_, fun a b ha hb u hu h => ?_⟩
    --> ⊢ ∀ (p : Fin 2 × Fin (2 * 0 + 1)), ![mon 0 0, tS] p.1 ∈ SecM 0
    · rintro ⟨c, _⟩ R _ w; /-> c : Fin 2;  snd✝ : Fin (2 * 0 + 1);  R : Space ≃ₗᵢ[ℝ] Space;  a✝ : 0 = 0 ∨ R = LinearIsometryEquiv.neg ℝ;  w : M  ⊢ ↑(![mon 0 0, tS] (c, snd✝).1) ((turnS R) w.1, (turnS R) w.2) = (-1) ^ 0 * ↑(![mon 0 0, tS] (c, snd✝).1) w -/ fin_cases c <;> simp [mon_val, tS_val, tt_inner, turnS_val]
    --> ⊢ ∀ (p q : Fin 2 × Fin (2 * 0 + 1)), p ≠ q → (bM (![mon 0 0, tS] p.1)) (![mon 0 0, tS] q.1) = 0
    · rintro ⟨c, i⟩ ⟨d, j⟩; fin_cases i; fin_cases j; /-> c d : Fin 2  ⊢ (c, (fun i => i) ⟨0, ⋯⟩) ≠ (d, (fun i => i) ⟨0, ⋯⟩) → (bM (![mon 0 0, tS] (c, (fun i => i) ⟨0, ⋯⟩).1)) (![mon 0 0, tS] (d, (fun i => i) ⟨0, ⋯⟩).1) = 0 -/ fin_cases c <;> fin_cases d <;> simp [o, b_symm tS]
    --> ⊢ ∀ (a b : ℝ) (u : ↥Sm) (p : Fin 2 × Fin (2 * 0 + 1)), ((KK a b) u) (![mon 0 0, tS] p.1) = wall 0 (↑p.1) a b * (bM u) (![mon 0 0, tS] p.1)
    · rintro a b u ⟨c, _⟩
      --> a b : ℝ;  u : ↥Sm;  c : Fin 2;  snd✝ : Fin (2 * 0 + 1)
      --> ⊢ ((KK a b) u) (![mon 0 0, tS] (c, snd✝).1) = wall 0 (↑(c, snd✝).1) a b * (bM u) (![mon 0 0, tS] (c, snd✝).1)
      fin_cases c <;> simp [KK_apply, tS, K_left, K_right, d0, d1, x0, x1, wall, Fin.sum_univ_three, -Nat.descFactorial_succ]; /-> ⊢ a * ((1 + 1) * (bM u) (mon (e3 0) (e3 0)) + (1 + 1) * (bM u) (mon (e3 1) (e3 1)) + (1 + 1) * (bM u) (mon (e3 2) (e3 2))) + b * ((1 + 1) * (bM u) (mon (e3 0) (e3 0)) + (1 + 1) * (bM u) (mon (e3 1) (e3 1)) + (1 + 1) * (bM u) (mon (e3 2) (e3 2))) = 2 * (a + b) * ((bM u) (mon (e3 0) (e3 0)) + (bM u) (mon (e3 1) (e3 1)) + (bM u) (mon (e3 2) (e3 2))) -/ ring
    --> a b : ℝ;  ha : 0 < a;  hb : 0 < b;  u : ↥Sm;  hu : u ∈ SecM 0
    --> h : ∀ (p : Fin 2 × Fin (2 * 0 + 1)), (bM u) (![mon 0 0, tS] p.1) = 0
    --> ⊢ wall 0 2 a b * (bM u) u ≤ ((KK a b) u) u
    have := scalar_poincare hu (h (0, 0)) (h (1, 0))
    --> this : ∀ (i : Bool), 6 * (bM u) u ≤ ((KM i) u) u
    norm_num [wall, KK_apply]; /-> ⊢ 6 * (a + b) * (bM u) u ≤ a * ((KM false) u) u + b * ((KM true) u) u -/ nlinarith [this true, this false]
  --> hv : 1 < 2  ⊢ Nonempty (Waves 1)
  refine ⟨fun p : Fin 2 × Fin 3 => ![mon (e3 p.2) 0, mon 0 (e3 p.2)] p.1, ?_, ?_, ?_,
    fun a b ha hb u hu h => odd_poincare ha hb hu (fun j => h (0, j)) fun j => h (1, j)⟩
  --> ⊢ ∀ (p : Fin 2 × Fin (2 * 1 + 1)), ![mon (e3 p.2) 0, mon 0 (e3 p.2)] p.1 ∈ SecM 1
  · rintro ⟨c, _⟩ R (h | rfl) w; omega; /-> c : Fin 2;  snd✝ : Fin (2 * 1 + 1);  w : M  ⊢ ↑(![mon (e3 (c, snd✝).2) 0, mon 0 (e3 (c, snd✝).2)] (c, snd✝).1) ((turnS (LinearIsometryEquiv.neg ℝ)) w.1, (turnS (LinearIsometryEquiv.neg ℝ)) w.2) = (-1) ^ 1 * ↑(![mon (e3 (c, snd✝).2) 0, mon 0 (e3 (c, snd✝).2)] (c, snd✝).1) w -/ fin_cases c <;> simp [mon_val, co, turnS_val]
  --> ⊢ ∀ (p q : Fin 2 × Fin (2 * 1 + 1)), p ≠ q → (bM (![mon (e3 p.2) 0, mon 0 (e3 p.2)] p.1)) (![mon (e3 q.2) 0, mon 0 (e3 q.2)] q.1) = 0
  · rintro ⟨c, (i : Fin 3)⟩ ⟨d, (j : Fin 3)⟩ h
    --> c : Fin 2;  i : Fin 3;  d : Fin 2;  j : Fin 3;  h : (c, i) ≠ (d, j)
    --> ⊢ (bM (![mon (e3 (c, i).2) 0, mon 0 (e3 (c, i).2)] (c, i).1)) (![mon (e3 (d, j).2) 0, mon 0 (e3 (d, j).2)] (d, j).1) = 0
    by_cases e : c = d
    --> e : c = d
    · subst e
      --> h : (c, i) ≠ (c, j)  ⊢ … (![mon (e3 (c, j).2) 0, mon 0 (e3 (c, j).2)] (c, j).1) = 0
      have : i ≠ j := by simpa using h
      exact b_odd (flipI j) (flipI j) fun w => by fin_cases c <;> simp [mon_val, co, turnS_val, flipI_apply, this]
    --> e : ¬c = d
    · exact b_odd (.neg ℝ) (.refl ℝ _) fun w => by fin_cases c <;> fin_cases d <;> simp [mon_val, co, turnS_val] at e ⊢
  --> ⊢ ∀ (a b : ℝ) (u : ↥Sm) (p : Fin 2 × Fin (2 * 1 + 1)), ((KK a b) u) (![mon (e3 p.2) 0, mon 0 (e3 p.2)] p.1) = wall 1 (↑p.1) a b * (bM u) (![mon (e3 p.2) 0, mon 0 (e3 p.2)] p.1)
  · rintro a b u ⟨c, _⟩
    --> a b : ℝ;  u : ↥Sm;  c : Fin 2;  snd✝ : Fin (2 * 1 + 1)
    --> ⊢ ((KK a b) u) (![mon (e3 (c, snd✝).2) 0, mon 0 (e3 (c, snd✝).2)] (c, snd✝).1) = wall 1 (↑(c, snd✝).1) a b * (bM u) (![mon (e3 (c, snd✝).2) 0, mon 0 (e3 (c, snd✝).2)] (c, snd✝).1)
    fin_cases c <;> simp [KK_apply, K_left, K_right, d0, d1, x0, x1, wall, -Nat.descFactorial_succ] <;> ring

section
variable {v : ℕ} (W : Waves v)
def Waves.cf (p : Fin 2 × Fin (2 * v + 1)) (u : Sm) : ℝ := bM u (W.Y p) / bM (W.Y p) (W.Y p)
def Waves.part (c : Fin 2) (u : Sm) : Sm := ∑ i, W.cf (c, i) u • W.Y (c, i)
def Waves.P (c : Fin 3) (u : Sm) : Sm := ![W.part 0 u, W.part 1 u, u - (W.part 0 u + W.part 1 u)] c

lemma Waves.cf_mul (p u) : W.cf p u * bM (W.Y p) (W.Y p) = bM u (W.Y p) := by
  refine div_mul_cancel_of_imp fun z => ?_
  --> z : (bM (W.Y p)) (W.Y p) = 0  ⊢ (bM u) (W.Y p) = 0
  have := discrim_le_zero (a := 0) (b := 2 * bM u (W.Y p)) (c := bM u u) fun t => by
    --> t : ℝ  ⊢ 0 ≤ 0 * (t * t) + 2 * (bM u) (W.Y p) * t + (bM u) u
    have := b_nonneg (u + t • W.Y p); simp [z, b_symm (W.Y p) u] at this; /-> this : 0 ≤ (bM u) u + t * (bM u) (W.Y p) + t * (bM u) (W.Y p) -/ linarith
  --> this : discrim 0 (2 * (bM u) (W.Y p)) ((bM u) u) ≤ 0
  simpa [discrim] using this
lemma Waves.part_Y (c u d j) : bM (W.part c u) (W.Y (d, j)) = if c = d then bM u (W.Y (d, j)) else 0 := by
  simp only [part, map_sum, map_smul, LinearMap.sum_apply, LinearMap.smul_apply, smul_eq_mul]
  --> ⊢ ∑ x, W.cf (c, x) u * (bM (W.Y (c, x))) (W.Y (d, j)) = if c = d then (bM u) (W.Y (d, j)) else 0
  rw [Finset.sum_eq_single j (fun i _ h => by rw [W.orth _ _ (by simp [h]), mul_zero]) (by simp)]
  --> ⊢ W.cf (c, j) u * (bM (W.Y (c, j))) (W.Y (d, j)) = if c = d then (bM u) (W.Y (d, j)) else 0
  split_ifs with h
  --> h : c = d  ⊢ W.cf (c, j) u * (bM (W.Y (c, j))) (W.Y (d, j)) = (bM u) (W.Y (d, j))
  · rw [h, W.cf_mul]
  --> h : ¬c = d  ⊢ W.cf (c, j) u * (bM (W.Y (c, j))) (W.Y (d, j)) = 0
  · rw [W.orth _ _ (by simp [h]), mul_zero]
lemma Waves.rest_Y (u p) : bM (W.P 2 u) (W.Y p) = 0 := by obtain ⟨c, j⟩ := p; /-> c : Fin 2;  j : Fin (2 * v + 1)  ⊢ (bM (W.P 2 u)) (W.Y (c, j)) = 0 -/ fin_cases c <;> simp [P, W.part_Y]

lemma Waves.split (u) : bM u u = ∑ c, bM (W.P c u) (W.P c u) ∧ ∀ a b, 0 < a → 0 < b → u ∈ SecM v →
    ∑ c : Fin 3, wall v c a b * bM (W.P c u) (W.P c u) ≤ KK a b u u := by
  have o c : bM (W.P 2 u) (W.part c u) = 0 := by simp [part, W.rest_Y]
  have o' : bM (W.part 1 u) (W.part 0 u) = 0 := by rw [part.eq_1 W 0]; /-> ⊢ (bM (W.part 1 u)) (∑ i, W.cf (0, i) u • W.Y (0, i)) = 0 -/ simp [W.part_Y]
  have k a b f c : KK a b f (W.part c u) = wall v c a b * bM f (W.part c u) := by
    simp only [part, map_sum, map_smul, W.eig, Finset.mul_sum, smul_eq_mul, mul_left_comm]
  have e (F : LinearMap.BilinForm ℝ Sm) (s : ∀ f g, F f g = F g f) (h : ∀ c, F (W.P 2 u) (W.part c u) = 0) (h' : F (W.part 1 u) (W.part 0 u) = 0) :
      F u u = F (W.part 0 u) (W.part 0 u) + F (W.part 1 u) (W.part 1 u) + F (W.P 2 u) (W.P 2 u) := by
    conv_lhs => rw [show u = W.part 0 u + W.part 1 u + W.P 2 u by simp [P]]
    --> ⊢ (F (W.part 0 u + W.part 1 u + W.P 2 u)) (W.part 0 u + W.part 1 u + W.P 2 u) = …
    simp [h, h', s _ (W.P 2 u), s (W.part 0 u)]
  simp only [Fin.sum_univ_three]
  --> ⊢ (bM u) u = (bM (W.P 0 u)) (W.P 0 u) + (bM (W.P 1 u)) (W.P 1 u) + (bM (W.P 2 u)) (W.P 2 u) ∧ ∀ (a b : ℝ), 0 < a → 0 < b → u ∈ SecM v → wall v (↑0) a b * (bM (W.P 0 u)) (W.P 0 u) + wall v (↑1) a b * (bM (W.P 1 u)) (W.P 1 u) + wall v (↑2) a b * (bM (W.P 2 u)) (W.P 2 u) ≤ ((KK a b) u) u
  refine ⟨e bM b_symm o o', fun a b ha hb hu => ?_⟩
  --> a b : ℝ;  ha : 0 < a;  hb : 0 < b;  hu : u ∈ SecM v
  rw [e _ (KK_symm a b) (fun c => by rw [k, o, mul_zero]) (by rw [k, o', mul_zero]), k, k]
  --> ⊢ … ≤ wall v (↑0) a b * (bM (W.part 0 u)) (W.part 0 u) + wall v (↑1) a b * (bM (W.part 1 u)) (W.part 1 u) + ((KK a b) (W.P 2 u)) (W.P 2 u)
  have m c : W.part c u ∈ SecM v := sum_mem fun _ _ => Submodule.smul_mem _ _ (W.mem _)
  exact add_le_add le_rfl (W.gap a b ha hb (W.P 2 u) (sub_mem hu (add_mem (m 0) (m 1))) (W.rest_Y u))
end

/-! ## Finite volumes in the two radii -/

section
open Finset

/-- A finite measure of compact support. -/
class Nice {α : Type*} [MeasurableSpace α] [TopologicalSpace α] (μ : Measure α) : Prop extends IsFiniteMeasure μ where
  out : ∃ K, IsCompact K ∧ ∀ᵐ x ∂μ, x ∈ K
def seg (a b : ℝ) : Measure ℝ := volume.restrict (Set.Ioc a b)
instance (a b) : IsFiniteMeasure (seg a b) := by unfold seg; /-> ⊢ IsFiniteMeasure (volume.restrict (Set.Ioc a b)) -/ infer_instance
instance (a b) : Nice (seg a b) := ⟨⟨_, isCompact_Icc, (ae_restrict_mem measurableSet_Ioc).mono fun _ h => Set.Ioc_subset_Icc_self h⟩⟩
instance : Nice nu := ⟨⟨_, isCompact_univ, by simp⟩⟩
abbrev box (a0 a1 b0 b1 : ℝ) : Measure (ℝ × ℝ) := (seg a0 a1).prod (seg b0 b1)

section
variable {α β : Type*} [MeasurableSpace α] [TopologicalSpace α] [MeasurableSpace β] [TopologicalSpace β]
instance (μ : Measure α) (ν : Measure β) [a : Nice μ] [b : Nice ν] : Nice (μ.prod ν) := by
  have := a.1; have := b.1
  --> this✝ : IsFiniteMeasure μ;  this : IsFiniteMeasure ν
  obtain ⟨K, k, a⟩ := a.out; obtain ⟨L, l, b⟩ := b.out
  --> K : Set α;  k : IsCompact K;  a : ∀ᵐ (x : α) ∂μ, x ∈ K;  L : Set β;  l : IsCompact L
  --> b : ∀ᵐ (x : β) ∂ν, x ∈ L
  exact ⟨⟨_, k.prod l, (Measure.quasiMeasurePreserving_fst.ae a).and (Measure.quasiMeasurePreserving_snd.ae b)⟩⟩
variable [BorelSpace α] [T2Space α]
lemma hiC (μ : Measure α) [a : Nice μ] (f : α → ℝ) (h : Continuous f := by fun_prop) : HI μ f (∫ x, f x ∂μ) := by
  have := a.1
  --> this : IsFiniteMeasure μ
  obtain ⟨K, k, a⟩ := a.out
  --> K : Set α;  k : IsCompact K;  a : ∀ᵐ (x : α) ∂μ, x ∈ K
  exact ⟨by rw [← Measure.restrict_eq_self_of_ae_mem a]; exact h.continuousOn.integrableOn_compact k, rfl⟩
end
section
variable {α β : Type*} [MeasurableSpace α] [MeasurableSpace β] {μ : Measure α} {ν : Measure β} [SFinite μ] [SFinite ν] {f : α × β → ℝ} {I : ℝ}
lemma HI.left (h : HI (μ.prod ν) f I) : HI μ (fun x => ∫ y, f (x, y) ∂ν) I := ⟨h.1.integral_prod_left, by rw [← integral_prod _ h.1, h.2]⟩
lemma HI.right (h : HI (μ.prod ν) f I) : HI ν (fun y => ∫ x, f (x, y) ∂μ) I := ⟨h.1.integral_prod_right, by rw [← integral_prod_symm _ h.1, h.2]⟩
end

section
variable {a b : ℝ} {u u' : ℝ → ℝ}
lemma hi_ftc (h : a ≤ b) (d : ∀ x, HasDerivAt u (u' x) x) (c : Continuous u') : HI (seg a b) u' (u b - u a) :=
  ⟨(hiC _ _ c).1, by rw [seg, ← intervalIntegral.integral_of_le h, intervalIntegral.integral_eq_sub_of_hasDerivAt (fun x _ => d x) (c.intervalIntegrable _ _)]⟩
lemma hi_const (h : a ≤ b) (c : ℝ) : HI (seg a b) (fun _ => c) ((b - a) * c) := ⟨integrable_const _, by simp [seg, h]⟩
lemma hi_box {a' b'} (h : a ≤ b) (k : a' ≤ b') (c : ℝ) : HI (box a b a' b') (fun _ => c) ((b - a) * (b' - a') * c) :=
  ⟨integrable_const _, by rw [integral_prod _ (integrable_const _), (hi_const k c).2, (hi_const h _).2, mul_assoc]⟩
lemma schwarz (h : a ≤ b) (c : Continuous u) : (∫ x, u x ∂seg a b) ^ 2 ≤ (b - a) * ∫ x, u x ^ 2 ∂seg a b := by
  have := discrim_le_zero (a := b - a) (b := 2 * ∫ x, u x ∂seg a b) (c := ∫ x, u x ^ 2 ∂seg a b) fun t => by
    --> t : ℝ  ⊢ 0 ≤ (b - a) * (t * t) + (2 * ∫ (x : ℝ), u x ∂seg a b) * t + ∫ (x : ℝ), u x ^ 2 ∂seg a b
    linarith [HI.zero.le (((hi_const h (t * t)).add ((hiC _ u).smul (2 * t))).add (hiC _ fun x => u x ^ 2)) fun x => by linarith [sq_nonneg (t + u x)]]
  --> this : discrim (b - a) (2 * ∫ (x : ℝ), u x ∂seg a b) (∫ (x : ℝ), u x ^ 2 ∂seg a b) ≤ 0
  unfold discrim at this; /-> this : (2 * ∫ (x : ℝ), u x ∂seg a b) ^ 2 - 4 * (b - a) * ∫ (x : ℝ), u x ^ 2 ∂seg a b ≤ 0 -/ linarith
lemma seg_add {m} (h : a ≤ m) (k : m ≤ b) : seg a b = seg a m + seg m b := by
  rw [seg, ← Set.Ioc_union_Ioc_eq_Ioc h k, Measure.restrict_union (Set.Ioc_disjoint_Ioc_of_le le_rfl) measurableSet_Ioc]; /-> ⊢ volume.restrict (Set.Ioc a m) + volume.restrict (Set.Ioc m b) = seg a m + seg m b -/ rfl

lemma poincare1 (h : a ≤ b) (d : ∀ x, HasDerivAt u (u' x) x) (c : Continuous u') :
    ∫ x, (u x - u ((a + b) / 2)) ^ 2 ∂seg a b ≤ (b - a) ^ 2 / 8 * ∫ x, u' x ^ 2 ∂seg a b := by
  have cu : Continuous u := continuous_iff_continuousAt.2 fun x => (d x).continuousAt
  have key {p x y q} (h1 : p ≤ x) (h2 : x ≤ y) (h3 : y ≤ q) : (u y - u x) ^ 2 ≤ (y - x) * ∫ x, u' x ^ 2 ∂seg p q := by
    rw [← (hi_ftc h2 d c).2]
    --> ⊢ (∫ (x : ℝ), u' x ∂seg x y) ^ 2 ≤ (y - x) * ∫ (x : ℝ), u' x ^ 2 ∂seg p q
    exact (schwarz h2 c).trans (mul_le_mul_of_nonneg_left (integral_mono_measure (Measure.restrict_mono (Set.Ioc_subset_Ioc h1 h3) le_rfl)
      (.of_forall fun _ => sq_nonneg _) (hiC (seg p q) fun x => u' x ^ 2).1) (sub_nonneg.2 h2))
  generalize hm : (a + b) / 2 = m
  --> m : ℝ;  hm : (a + b) / 2 = m
  --> ⊢ ∫ (x : ℝ), (u x - u m) ^ 2 ∂seg a b ≤ (b - a) ^ 2 / 8 * ∫ (x : ℝ), u' x ^ 2 ∂seg a b
  have h1 : a ≤ m := by linarith
  have h2 : m ≤ b := by linarith
  have l {p q} (h : p ≤ q) := hi_ftc (u := fun x => (x - m) ^ 2 / 2) (u' := fun x => x - m) h
    (fun x => by simpa using (((hasDerivAt_id' x).sub_const m).pow 2).div_const 2) (by fun_prop)
  --> l : ∀ {p q : ℝ}, p ≤ q → HI (seg p q) (fun x => x - m) ((q - m) ^ 2 / 2 - (p - m) ^ 2 / 2)
  have i p q := hiC (seg p q) fun x => (u x - u m) ^ 2
  --> i : ∀ (p q : ℝ), HI (seg p q) (fun x => (u x - u m) ^ 2) (∫ (x : ℝ), (u x - u m) ^ 2 ∂seg p q)
  have j p q := hiC (seg p q) fun x => u' x ^ 2
  --> j : ∀ (p q : ℝ), HI (seg p q) (fun x => u' x ^ 2) (∫ (x : ℝ), u' x ^ 2 ∂seg p q)
  have e1 := (i a m).ae_le ((l h1).smul (-∫ x, u' x ^ 2 ∂seg a m)) ((ae_restrict_mem measurableSet_Ioc).mono fun x hx => by linarith [key hx.1.le hx.2 le_rfl])
  --> e1 : ∫ (x : ℝ), (u x - u m) ^ 2 ∂seg a m ≤ (-∫ (x : ℝ), u' x ^ 2 ∂seg a m) * ((m - m) ^ 2 / 2 - (a - m) ^ 2 / 2)
  have e2 := (i m b).ae_le ((l h2).smul (∫ x, u' x ^ 2 ∂seg m b)) ((ae_restrict_mem measurableSet_Ioc).mono fun x hx => by linarith [key le_rfl hx.1.le hx.2])
  --> e2 : ∫ (x : ℝ), (u x - u m) ^ 2 ∂seg m b ≤ (∫ (x : ℝ), u' x ^ 2 ∂seg m b) * ((b - m) ^ 2 / 2 - (m - m) ^ 2 / 2)
  rw [seg_add h1 h2, integral_add_measure (i _ _).1 (i _ _).1, integral_add_measure (j _ _).1 (j _ _).1]
  --> ⊢ ∫ (x : ℝ), (u x - u m) ^ 2 ∂seg a m + ∫ (x : ℝ), (u x - u m) ^ 2 ∂seg m b ≤ (b - a) ^ 2 / 8 * (∫ (x : ℝ), u' x ^ 2 ∂seg a m + ∫ (x : ℝ), u' x ^ 2 ∂seg m b)
  refine (add_le_add e1 e2).trans_eq ?_
  --> ⊢ (-∫ (x : ℝ), u' x ^ 2 ∂seg a m) * ((m - m) ^ 2 / 2 - (a - m) ^ 2 / 2) + (∫ (x : ℝ), u' x ^ 2 ∂seg m b) * ((b - m) ^ 2 / 2 - (m - m) ^ 2 / 2) = …
  generalize ∫ x, u' x ^ 2 ∂seg a m = p, ∫ x, u' x ^ 2 ∂seg m b = q
  --> p q : ℝ
  --> ⊢ -p * ((m - m) ^ 2 / 2 - (a - m) ^ 2 / 2) + q * ((b - m) ^ 2 / 2 - (m - m) ^ 2 / 2) = (b - a) ^ 2 / 8 * (p + q)
  rw [← hm]; /-> ⊢ -p * (((a + b) / 2 - (a + b) / 2) ^ 2 / 2 - (a - (a + b) / 2) ^ 2 / 2) + q * ((b - (a + b) / 2) ^ 2 / 2 - ((a + b) / 2 - (a + b) / 2) ^ 2 / 2) = (b - a) ^ 2 / 8 * (p + q) -/ ring

lemma flux1 (h : a < b) (d : ∀ x, HasDerivAt u (u' x) x) (c : Continuous u') (p q : ℝ) :
    2 * (q * u b - p * u a - (q - p) / (b - a) * ∫ x, u x ∂seg a b) ≤ ∫ x, u' x ^ 2 ∂seg a b + (b - a) / 2 * (p ^ 2 + q ^ 2) := by
  have cu : Continuous u := continuous_iff_continuousAt.2 fun x => (d x).continuousAt
  have h0 := sub_pos.2 h
  --> h0 : 0 < b - a
  obtain ⟨k, rfl⟩ : ∃ k, q = p + k * (b - a) := ⟨(q - p) / (b - a), by field_simp; /-> ⊢ q = p + (q - p) -/ ring⟩
  --> ⊢ 2 * ((p + k * (b - a)) * u b - p * u a - (p + k * (b - a) - p) / (b - a) * ∫ (x : ℝ), u x ∂seg a b) ≤ ∫ (x : ℝ), u' x ^ 2 ∂seg a b + (b - a) / 2 * (p ^ 2 + (p + k * (b - a)) ^ 2)
  have t x := (hasDerivAt_id' x).sub_const a
  --> t : ∀ (x : ℝ), HasDerivAt (fun x => x - a) 1 x
  have := (hi_ftc h.le (fun x => (((((t x).const_mul k).const_add p).fun_mul (d x)).const_mul 2).fun_sub
    ((t x).fun_mul (((t x).fun_mul (((t x).const_mul (k ^ 2 / 3)).const_add (p * k))).const_add (p ^ 2)))) (by fun_prop)).le
    ((hiC _ fun x => u' x ^ 2).add ((hiC _ u).smul (2 * k))) fun x => by linarith [sq_nonneg (u' x - p - k * (x - a))]
  --> this : 2 * ((p + k * (b - a)) * u b) - (b - a) * (p ^ 2 + (b - a) * (p * k + k ^ 2 / 3 * (b - a))) - (2 * ((p + k * (a - a)) * u a) - (a - a) * (p ^ 2 + (a - a) * (p * k + k ^ 2 / 3 * (a - a)))) ≤ ∫ (x : ℝ), u' x ^ 2 ∂seg a b + 2 * k * ∫ (x : ℝ), u x ∂seg a b
  rw [add_sub_cancel_left, mul_div_cancel_right₀ _ h0.ne']
  --> ⊢ 2 * ((p + k * (b - a)) * u b - p * u a - k * ∫ (x : ℝ), u x ∂seg a b) ≤ …
  linarith [show 0 ≤ k ^ 2 * (b - a) ^ 3 by positivity]
end

/-- `u` is continuously differentiable, with the given partial derivatives. -/
structure C2 (u ua ub : ℝ × ℝ → ℝ) : Prop where
  c : Continuous u
  ca : Continuous ua
  cb : Continuous ub
  da : ∀ b a, HasDerivAt (fun a => u (a, b)) (ua (a, b)) a
  db : ∀ a b, HasDerivAt (fun b => u (a, b)) (ub (a, b)) b

section
variable {u ua ub : ℝ × ℝ → ℝ} {a0 a1 b0 b1 m : ℝ}
lemma C2.fluxA (H : C2 u ua ub) (h : a0 < a1) (k : b0 < b1) (hm : ∫ p, u p ∂box a0 a1 b0 b1 = (a1 - a0) * (b1 - b0) * m) :
    2 * (b1 - b0) / (a1 - a0) * ((m - (∫ b, u (a0, b) ∂seg b0 b1) / (b1 - b0)) ^ 2 + ((∫ b, u (a1, b) ∂seg b0 b1) / (b1 - b0) - m) ^ 2) ≤
      ∫ p, ua p ^ 2 ∂box a0 a1 b0 b1 := by
  obtain ⟨c, ca, -, da, -⟩ := H
  --> c : Continuous u;  ca : Continuous ua;  da : ∀ (b a : ℝ), HasDerivAt (fun a => u (a, b)) (ua (a, b)) a
  have e a := hiC (seg b0 b1) fun b => u (a, b)
  --> e : ∀ (a : ℝ), HI (seg b0 b1) (fun b => u (a, b)) (∫ (x : ℝ), u (a, x) ∂seg b0 b1)
  have f p q := (((((e a1).smul q).sub ((e a0).smul p)).sub ((hiC (box a0 a1 b0 b1) u).right.smul _)).smul 2).le
    ((hiC (box a0 a1 b0 b1) fun p => ua p ^ 2).right.add (hi_const k.le _)) fun b => flux1 h (da b) (by fun_prop) p q
  --> f : ∀ (p q : ℝ), 2 * (q * ∫ (x : ℝ), u (a1, x) ∂seg b0 b1 - p * ∫ (x : ℝ), u (a0, x) ∂seg b0 b1 - (q - p) / (a1 - a0) * ∫ (x : ℝ × ℝ), u x ∂box a0 a1 b0 b1) ≤ ∫ (x : ℝ × ℝ), ua x ^ 2 ∂box a0 a1 b0 b1 + (b1 - b0) * ((a1 - a0) / 2 * (p ^ 2 + q ^ 2))
  rw [hm] at f
  --> f : ∀ (p q : ℝ), 2 * (… - (q - p) / (a1 - a0) * ((a1 - a0) * (b1 - b0) * m)) ≤ …
  have h := sub_pos.2 h; have k := sub_pos.2 k
  --> h : 0 < a1 - a0;  k : 0 < b1 - b0
  generalize ∫ b, u (a0, b) ∂seg b0 b1 = e0, ∫ b, u (a1, b) ∂seg b0 b1 = e1, a1 - a0 = x, b1 - b0 = y at *
  --> e0 e1 x y : ℝ;  hm : ∫ (p : ℝ × ℝ), u p ∂box a0 a1 b0 b1 = x * y * m
  --> f : ∀ (p q : ℝ), 2 * (q * e1 - p * e0 - (q - p) / x * (x * y * m)) ≤ … + y * (x / 2 * (p ^ 2 + q ^ 2))
  --> h : 0 < x;  k : 0 < y
  --> ⊢ 2 * y / x * ((m - e0 / y) ^ 2 + (e1 / y - m) ^ 2) ≤ ∫ (p : ℝ × ℝ), ua p ^ 2 ∂box a0 a1 b0 b1
  exact le_trans (le_of_eq (by field_simp; ring)) (sub_le_iff_le_add.2 (f (2 * (m - e0 / y) / x) (2 * (e1 / y - m) / x)))

lemma C2.fluxB (H : C2 u ua ub) (h : a0 < a1) (k : b0 < b1) (hm : ∫ p, u p ∂box a0 a1 b0 b1 = (a1 - a0) * (b1 - b0) * m) :
    2 * (a1 - a0) / (b1 - b0) * ((m - (∫ a, u (a, b0) ∂seg a0 a1) / (a1 - a0)) ^ 2 + ((∫ a, u (a, b1) ∂seg a0 a1) / (a1 - a0) - m) ^ 2) ≤
      ∫ p, ub p ^ 2 ∂box a0 a1 b0 b1 := by
  have S : C2 (fun p => u p.swap) (fun p => ub p.swap) fun p => ua p.swap :=
    ⟨H.c.comp continuous_swap, H.cb.comp continuous_swap, H.ca.comp continuous_swap, H.db, H.da⟩
  exact (S.fluxA (m := m) k h (by rw [integral_prod_swap, hm]; ring)).trans_eq (integral_prod_swap fun p => ub p ^ 2)

lemma C2.variance (H : C2 u ua ub) (h : a0 < a1) (k : b0 < b1) (hm : ∫ p, u p ∂box a0 a1 b0 b1 = (a1 - a0) * (b1 - b0) * m) :
    ∫ p, u p ^ 2 ∂box a0 a1 b0 b1 ≤ (a1 - a0) * (b1 - b0) * m ^ 2 + (a1 - a0) ^ 2 / 8 * ∫ p, ua p ^ 2 ∂box a0 a1 b0 b1 +
      (b1 - b0) ^ 2 / 8 * ∫ p, ub p ^ 2 ∂box a0 a1 b0 b1 := by
  obtain ⟨c, ca, cb, da, db⟩ := H
  --> c : Continuous u;  ca : Continuous ua;  cb : Continuous ub
  --> da : ∀ (b a : ℝ), HasDerivAt (fun a => u (a, b)) (ua (a, b)) a
  --> db : ∀ (a b : ℝ), HasDerivAt (fun b => u (a, b)) (ub (a, b)) b
  have d := hiC (box a0 a1 b0 b1) fun p => (u p - u (p.1, (b0 + b1) / 2)) ^ 2
  --> d : HI (box a0 a1 b0 b1) (fun p => (u p - u (p.1, (b0 + b1) / 2)) ^ 2) (∫ (x : ℝ × ℝ), (u x - u (x.1, (b0 + b1) / 2)) ^ 2 ∂box a0 a1 b0 b1)
  have e1 := d.left.le ((hiC (box a0 a1 b0 b1) fun p => ub p ^ 2).left.smul _) fun a => poincare1 k.le (db a) (by fun_prop)
  --> e1 : ∫ (x : ℝ × ℝ), (u x - u (x.1, (b0 + b1) / 2)) ^ 2 ∂box a0 a1 b0 b1 ≤ (b1 - b0) ^ 2 / 8 * ∫ (x : ℝ × ℝ), ub x ^ 2 ∂box a0 a1 b0 b1
  generalize (b0 + b1) / 2 = y at *
  --> y : ℝ
  --> d : HI (box a0 a1 b0 b1) (fun p => (u p - u (p.1, y)) ^ 2) (∫ (x : ℝ × ℝ), (u x - u (x.1, y)) ^ 2 ∂box a0 a1 b0 b1)
  --> e1 : ∫ (x : ℝ × ℝ), (u x - u (x.1, y)) ^ 2 ∂box a0 a1 b0 b1 ≤ …
  have h0 := sub_pos.2 h
  --> h0 : 0 < a1 - a0
  have mean b : ∃ t, HI (seg a0 a1) (fun a => u (a, b)) ((a1 - a0) * t) := ⟨_, (hiC _ fun a => u (a, b)).cast (fun _ => rfl) (mul_div_cancel₀ _ h0.ne').symm⟩
  choose t ht using mean
  --> t : ℝ → ℝ;  ht : ∀ (b : ℝ), HI (seg a0 a1) (fun a => u (a, b)) ((a1 - a0) * t b)
  have e2 := (((hiC (box a0 a1 b0 b1) fun p => u p ^ 2).right.sub ((hiC (box a0 a1 b0 b1) u).right.smul (2 * t y))).add (hi_const k.le ((a1 - a0) * t y ^ 2))).le
    (((hiC (box a0 a1 b0 b1) fun p => ua p ^ 2).right.smul ((a1 - a0) ^ 2 / 8)).add d.right) fun b => by
      --> b : ℝ
      --> ⊢ ∫ (x : ℝ), u (x, b) ^ 2 ∂seg a0 a1 - 2 * t y * ∫ (x : ℝ), u (x, b) ∂seg a0 a1 + (a1 - a0) * t y ^ 2 ≤ (a1 - a0) ^ 2 / 8 * ∫ (x : ℝ), ua (x, b) ^ 2 ∂seg a0 a1 + ∫ (x : ℝ), (u (x, b) - u ((x, b).1, y)) ^ 2 ∂seg a0 a1
      have p := poincare1 h.le (da b) (by fun_prop)
      --> p : ∫ (x : ℝ), (u (x, b) - u ((a0 + a1) / 2, b)) ^ 2 ∂seg a0 a1 ≤ (a1 - a0) ^ 2 / 8 * ∫ (x : ℝ), ua (x, b) ^ 2 ∂seg a0 a1
      generalize u ((a0 + a1) / 2, b) = z at p
      --> z : ℝ
      --> p : ∫ (x : ℝ), (u (x, b) - z) ^ 2 ∂seg a0 a1 ≤ (a1 - a0) ^ 2 / 8 * ∫ (x : ℝ), ua (x, b) ^ 2 ∂seg a0 a1
      rw [(hiC _ fun a => (u (a, b) - z) ^ 2).eq (((hiC _ fun a => u (a, b) ^ 2).sub ((ht b).smul (2 * z))).add (hi_const h.le (z ^ 2))) fun _ => by ring] at p
      --> p : ∫ (x : ℝ), u (x, b) ^ 2 ∂seg a0 a1 - 2 * z * ((a1 - a0) * t b) + (a1 - a0) * z ^ 2 ≤ …
      have q := schwarz h.le (u := fun a => u (a, b) - u (a, y)) (by fun_prop)
      --> q : (∫ (x : ℝ), u (x, b) - u (x, y) ∂seg a0 a1) ^ 2 ≤ (a1 - a0) * ∫ (x : ℝ), (u (x, b) - u (x, y)) ^ 2 ∂seg a0 a1
      rw [((ht b).sub (ht y)).2, ← mul_sub, mul_pow, sq, mul_assoc] at q
      --> q : (a1 - a0) * ((a1 - a0) * (t b - t y) ^ 2) ≤ (a1 - a0) * ∫ (x : ℝ), (u (x, b) - u (x, y)) ^ 2 ∂seg a0 a1
      rw [(ht b).2]
      --> ⊢ ∫ (x : ℝ), u (x, b) ^ 2 ∂seg a0 a1 - 2 * t y * ((a1 - a0) * t b) + (a1 - a0) * t y ^ 2 ≤ …
      linarith [le_of_mul_le_mul_left q h0, mul_nonneg h0.le (sq_nonneg (t b - z))]
  --> e2 : ∫ (x : ℝ × ℝ), u x ^ 2 ∂box a0 a1 b0 b1 - 2 * t y * ∫ (x : ℝ × ℝ), u x ∂box a0 a1 b0 b1 + (b1 - b0) * ((a1 - a0) * t y ^ 2) ≤ (a1 - a0) ^ 2 / 8 * ∫ (x : ℝ × ℝ), ua x ^ 2 ∂box a0 a1 b0 b1 + ∫ (x : ℝ × ℝ), (u x - u (x.1, y)) ^ 2 ∂box a0 a1 b0 b1
  rw [hm] at e2
  --> e2 : … - 2 * t y * ((a1 - a0) * (b1 - b0) * m) + (b1 - b0) * ((a1 - a0) * t y ^ 2) ≤ …
  linarith [mul_nonneg (mul_nonneg h0.le (sub_pos.2 k).le) (sq_nonneg (m - t y))]
end

def Inc (g : ℕ → ℝ) (n : ℕ) : Prop := ∀ i < n, g i < g (i + 1)
lemma Inc.lt {g n} (h : Inc g n) {i j} (a : i < j) (b : j ≤ n) : g i < g j := by
  induction j, a using Nat.le_induction with
  --> b : i.succ ≤ n  ⊢ g i < g i.succ
  | base => exact h i b
  --> hmn✝ : i.succ ≤ j;  ih : j ≤ n → g i < g j;  b : j + 1 ≤ n  ⊢ g i < g (j + 1)
  | succ j _ ih => exact (ih (by omega)).trans (h j b)
lemma Inc.le {g n} (h : Inc g n) {i j} (a : i ≤ j) (b : j ≤ n) : g i ≤ g j := by
  rcases a.eq_or_lt with rfl | a; exacts [le_rfl, (h.lt a b).le]
lemma Inc.coarse {g n F} (h : Inc g (n * F)) (f : 0 < F) : Inc (fun i => g (i * F)) n := fun i hi => h.lt (by nlinarith) (by nlinarith)
lemma Inc.sub {g n F i} (h : Inc g (n * F)) (hi : i < n) : Inc (fun p => g (i * F + p)) F := fun p hp => h _ (by nlinarith)
lemma Inc.sum {g n} (h : Inc g n) : seg (g 0) (g n) = ∑ i ∈ range n, seg (g i) (g (i + 1)) := by
  induction n with
  --> h : Inc g 0  ⊢ seg (g 0) (g 0) = ∑ i ∈ range 0, seg (g i) (g (i + 1))
  | zero => simp [seg]
  --> ih : Inc g n → seg (g 0) (g n) = ∑ i ∈ range n, seg (g i) (g (i + 1));  h : Inc g (n + 1)
  --> ⊢ seg (g 0) (g (n + 1)) = ∑ i ∈ range (n + 1), seg (g i) (g (i + 1))
  | succ n ih => rw [sum_range_succ, ← ih fun i hi => h i (by omega), ← seg_add (h.le (by omega) (by omega)) (h n (by omega)).le]
lemma grid_sum {g g' n} (h : Inc g n) (k : Inc g' n) {f : ℝ × ℝ → ℝ} (hf : Integrable f (box (g 0) (g n) (g' 0) (g' n))) :
    (∀ i ∈ range n, ∀ j ∈ range n, Integrable f (box (g i) (g (i + 1)) (g' j) (g' (j + 1)))) ∧
    ∫ p, f p ∂box (g 0) (g n) (g' 0) (g' n) = ∑ i ∈ range n, ∑ j ∈ range n, ∫ p, f p ∂box (g i) (g (i + 1)) (g' j) (g' (j + 1)) := by
  have e : box (g 0) (g n) (g' 0) (g' n) = ∑ p ∈ range n ×ˢ range n, box (g p.1) (g (p.1 + 1)) (g' p.2) (g' (p.2 + 1)) := by
    rw [box, h.sum, k.sum, sum_product]; simp only [sum_range]
    --> ⊢ (∑ i, seg (g ↑i) (g (↑i + 1))).prod (∑ i, seg (g' ↑i) (g' (↑i + 1))) = ∑ i, ∑ i_1, box (g ↑i) (g (↑i + 1)) (g' ↑i_1) (g' (↑i_1 + 1))
    rw [← Measure.sum_fintype, ← Measure.sum_fintype, Measure.prod_sum, Measure.sum_fintype, Fintype.sum_prod_type]
  rw [e, integrable_finsetSum_measure] at hf
  --> hf : ∀ i ∈ range n ×ˢ range n, Integrable f (box (g i.1) (g (i.1 + 1)) (g' i.2) (g' (i.2 + 1)))
  exact ⟨fun i a j b => hf (i, j) (mk_mem_product a b), by rw [e, integral_finsetSum_measure hf, sum_product]⟩

open Numerics

lemma chain {n : ℕ} {g m e K : ℕ → ℝ} (e0 : e 0 = 0) (hg : ∀ i < n, 0 < g i) (h : ∀ i < n, g i * ((m i - e i) ^ 2 + (e (i + 1) - m i) ^ 2) ≤ K i) :
    ∑ i ∈ range n, series i (g i) (g (i - 1)) * (m i - if i = 0 then 0 else m (i - 1)) ^ 2 ≤ ∑ i ∈ range n, K i := by
  have key k (hk : k < n) : ∑ i ∈ range (k + 1), series i (g i) (g (i - 1)) * (m i - if i = 0 then 0 else m (i - 1)) ^ 2 +
      g k * (e (k + 1) - m k) ^ 2 ≤ ∑ i ∈ range (k + 1), K i := by
    induction k with
    --> hk : 0 < n  ⊢ ∑ i ∈ range (0 + 1), … + g 0 * (e (0 + 1) - m 0) ^ 2 ≤ ∑ i ∈ range (0 + 1), K i
    | zero => simpa [series, e0, mul_add] using h 0 hk
    | succ k ih =>
      --> ih : k < n → ∑ i ∈ range (k + 1), series i (g i) (g (i - 1)) * (m i - if i = 0 then 0 else m (i - 1)) ^ 2 + g k * (e (k + 1) - m k) ^ 2 ≤ ∑ i ∈ range (k + 1), K i
      --> hk : k + 1 < n
      --> ⊢ ∑ i ∈ range (k + 1 + 1), … + g (k + 1) * (e (k + 1 + 1) - m (k + 1)) ^ 2 ≤ ∑ i ∈ range (k + 1 + 1), K i
      have a := hg k (by omega); have b := hg _ hk
      --> a : 0 < g k;  b : 0 < g (k + 1)
      have : series (k + 1) (g (k + 1)) (g k) * (m (k + 1) - m k) ^ 2 ≤ g k * (e (k + 1) - m k) ^ 2 + g (k + 1) * (m (k + 1) - e (k + 1)) ^ 2 := by
        rw [series, if_neg (by omega), div_mul_eq_mul_div, div_le_iff₀ (by positivity)]
        --> ⊢ g (k + 1) * g k * (m (k + 1) - m k) ^ 2 ≤ (g k * (e (k + 1) - m k) ^ 2 + …) * (g (k + 1) + g k)
        linarith [sq_nonneg (g k * (e (k + 1) - m k) - g (k + 1) * (m (k + 1) - e (k + 1)))]
      rw [sum_range_succ, sum_range_succ K, if_neg (by omega), Nat.add_sub_cancel]
      --> ⊢ ∑ x ∈ range (k + 1), series x (g x) (g (x - 1)) * (m x - if x = 0 then 0 else m (x - 1)) ^ 2 + series (k + 1) (g (k + 1)) (g k) * (m (k + 1) - m k) ^ 2 + … ≤ ∑ x ∈ range (k + 1), K x + K (k + 1)
      linarith [ih (by omega), h _ hk]
  rcases n with _ | n; /-> hg : ∀ i < 0, 0 < g i;  h : ∀ i < 0, g i * ((m i - e i) ^ 2 + (e (i + 1) - m i) ^ 2) ≤ K i;  key : ∀ k < 0, ∑ i ∈ range (k + 1), series i (g i) (g (i - 1)) * (m i - if i = 0 then 0 else m (i - 1)) ^ 2 + g k * (e (k + 1) - m k) ^ 2 ≤ ∑ i ∈ range (k + 1), K i  ⊢ ∑ i ∈ range 0, series i (g i) (g (i - 1)) * (m i - if i = 0 then 0 else m (i - 1)) ^ 2 ≤ ∑ i ∈ range 0, K i -/ simp
  --> hg : ∀ i < n + 1, 0 < g i;  h : ∀ i < n + 1, g i * ((m i - e i) ^ 2 + (e (i + 1) - m i) ^ 2) ≤ K i
  --> key : ∀ k < n + 1, …  ⊢ ∑ i ∈ range (n + 1), … ≤ ∑ i ∈ range (n + 1), K i
  exact (le_add_of_nonneg_right (mul_nonneg (hg n (by omega)).le (sq_nonneg _))).trans (key n (by omega))

lemma sum_flat (f : ℕ → ℝ) (n m : ℕ) : ∑ p ∈ range (n * m), f p = ∑ i ∈ range n, ∑ j ∈ range m, f (i * m + j) := by
  induction n with
  | zero => simp
  | succ n ih => rw [add_one_mul, sum_range_add, ih, sum_range_succ]

lemma lattice_form {v c} (h : psd (cells * cells) fun p q => lattice v c p q) (m : ℕ → ℕ → ℝ)
    (z : ∀ n < count v c, ∑ p ∈ range (cells * cells), ell v c n p * m (p / cells) (p % cells) = 0) :
    0 ≤ ∑ i ∈ range cells, ∑ j ∈ range cells, (site v c i j * m i j ^ 2 + edgeA v c i j * (m i j - if i = 0 then 0 else m (i - 1) j) ^ 2 +
      edgeB v c i j * (m i j - if j = 0 then 0 else m i (j - 1)) ^ 2) := by
  obtain ⟨x, hx⟩ : ∃ x : ℕ → ℝ, ∀ p, m (p / cells) (p % cells) = x p := ⟨_, fun _ => rfl⟩
  simp only [hx] at z
  --> z : ∀ n < count v c, ∑ x_1 ∈ range (cells * cells), ell v c n x_1 * x x_1 = 0
  refine (h x).trans_eq ?_
  --> ⊢ ∑ i ∈ range (cells * cells), ∑ j ∈ range (cells * cells), x i * (fun p q => lattice v c p q) i j * x j = …
  trans ∑ p ∈ range (cells * cells), (alone v c (p / cells) (p % cells) * x p ^ 2 + ∑ q ∈ range (cells * cells), link v c p q * (x p - x q) ^ 2)
  --> ⊢ … = ∑ p ∈ range (cells * cells), (alone v c (p / cells) (p % cells) * x p ^ 2 + ∑ q ∈ range (cells * cells), link v c p q * (x p - x q) ^ 2)
  · have e p (hp : p ∈ range (cells * cells)) : ∑ q ∈ range (cells * cells), x p * lattice v c p q * x q =
        alone v c (p / cells) (p % cells) * x p ^ 2 + ∑ q ∈ range (cells * cells), (link v c p q * (x p - x q) ^ 2 + (link v c q p * x p ^ 2 - link v c p q * x q ^ 2)) := by
      have : ∑ q ∈ range (cells * cells), x p * (∑ n ∈ range (count v c), ell v c n p * ell v c n q) * x q = 0 := by
        simp only [mul_sum, sum_mul]; rw [sum_comm]
        --> ⊢ ∑ y ∈ range (count v c), ∑ x_1 ∈ range (cells * cells), x p * (ell v c y p * ell v c y x_1) * x x_1 = 0
        exact sum_eq_zero fun n hn => by simp only [mul_assoc, ← mul_sum, z n (mem_range.1 hn), mul_zero]
      simp only [lattice, mul_add (x p), mul_sub (x p), add_mul _ _ (x _), sub_mul _ _ (x _)]
      --> ⊢ ∑ x_1 ∈ range (cells * cells), ((x p * if p = x_1 then alone v c (p / cells) (p % cells) + ∑ r ∈ range (cells * cells), (link v c p r + link v c r p) else 0) * x x_1 - x p * (2 * link v c p x_1) * x x_1 + (x p * ∑ n ∈ range (count v c), ell v c n p * ell v c n x_1) * x x_1) = …
      rw [sum_add_distrib, this, sum_sub_distrib]
      --> ⊢ ∑ x_1 ∈ range (cells * cells), … - ∑ x_1 ∈ range (cells * cells), x p * (2 * link v c p x_1) * x x_1 + 0 = …
      simp only [mul_ite, ite_mul, mul_zero, zero_mul, sum_ite_eq, hp, if_true, add_zero]
      --> ⊢ x p * (alone v c (p / cells) (p % cells) + …) * x p - … = …
      rw [mul_add, add_mul, add_sub_assoc, mul_sum, sum_mul, ← sum_sub_distrib]
      --> ⊢ x p * alone v c (p / cells) (p % cells) * x p + ∑ x_1 ∈ range (cells * cells), (x p * (link v c p x_1 + link v c x_1 p) * x p - x p * (2 * link v c p x_1) * x x_1) = …
      exact congr_arg₂ _ (by ring) (sum_congr rfl fun _ _ => by ring)
    rw [sum_congr rfl e]; simp only [sum_add_distrib, sum_sub_distrib]
    rw [sum_comm (f := fun p q => link v c q p * x p ^ 2)]; ring
  --> ⊢ ∑ p ∈ range (cells * cells), (alone v c (p / cells) (p % cells) * x p ^ 2 + ∑ q ∈ range (cells * cells), link v c p q * (x p - x q) ^ 2) = …
  rw [sum_flat]
  --> ⊢ ∑ i ∈ range cells, ∑ j ∈ range cells, (alone v c ((i * cells + j) / cells) ((i * cells + j) % cells) * x (i * cells + j) ^ 2 + ∑ q ∈ range (cells * cells), link v c (i * cells + j) q * (x (i * cells + j) - x q) ^ 2) = …
  refine sum_congr rfl fun i hi => sum_congr rfl fun j hj => ?_
  --> i : ℕ;  hi : i ∈ range cells;  j : ℕ;  hj : j ∈ range cells
  --> ⊢ alone v c ((i * cells + j) / cells) ((i * cells + j) % cells) * x (i * cells + j) ^ 2 + ∑ q ∈ range (cells * cells), link v c (i * cells + j) q * (x (i * cells + j) - x q) ^ 2 = site v c i j * m i j ^ 2 + edgeA v c i j * (m i j - if i = 0 then 0 else m (i - 1) j) ^ 2 + edgeB v c i j * (m i j - if j = 0 then 0 else m i (j - 1)) ^ 2
  rw [mem_range] at hi hj
  --> hi : i < cells;  hj : j < cells
  have dm i {j} (hj : j < cells) : (i * cells + j) / cells = i ∧ (i * cells + j) % cells = j :=
    (Nat.div_mod_unique (by omega)).2 ⟨by ring, hj⟩
  have xm i {j} (hj : j < cells) : x (i * cells + j) = m i j := by simp only [← hx, dm i hj]
  have lt k : i * cells + j - k < cells * cells := (Nat.sub_le _ _).trans_lt (by nlinarith)
  have xa (h : i ≠ 0) : x (i * cells + j - cells) = m (i - 1) j := by
    rw [← xm _ hj]; obtain ⟨i, rfl⟩ := Nat.exists_eq_succ_of_ne_zero h; congr 1; simp [add_mul]; /-> hi : i.succ < cells;  lt : ∀ (k : ℕ), i.succ * cells + j - k < cells * cells;  h : i.succ ≠ 0  ⊢ i * cells + cells + j - cells = i * cells + j -/ omega
  have xb (h : j ≠ 0) : x (i * cells + j - 1) = m i (j - 1) := by rw [← xm _ (by omega)]; congr 1; /-> ⊢ i * cells + j - 1 = i * cells + (j - 1) -/ omega
  simp only [alone, link, dm i hj, xm i hj, add_mul, sum_add_distrib, and_comm (a := _ ≠ _), ite_and, ite_mul, zero_mul, sum_ite_eq', mem_range, lt, if_true]
  --> ⊢ ((site v c i j * m i j ^ 2 + if i = 0 then edgeA v c i j * m i j ^ 2 else 0) + if j = 0 then edgeB v c i j * m i j ^ 2 else 0) + ((if i ≠ 0 then edgeA v c i j * (m i j - x (i * cells + j - cells)) ^ 2 else 0) + if j ≠ 0 then edgeB v c i j * (m i j - x (i * cells + j - 1)) ^ 2 else 0) = …
  split_ifs <;> first | omega | (simp (disch := assumption) only [xa, xb]; ring) | ring

structure Grid (v : ℕ) : Prop where
  cells0 : 0 < cells
  fine0 : 0 < fine
  a0 : ga 0 = 0
  b0 : gb 0 = 0
  ia : Inc ga (cells * fine)
  ib : Inc gb (cells * fine)
  th : ∀ j < cells, 0 < hardy j
  none : count v 2 = 0
  far : rho v + kap ^ 2 / (kA + kB) < min (0.34 * endA - 5 * kap / 2 / endA) (0.17 * endB - 2 * kap / endB - kap ^ 2 / (4 * kA))
  pos : ∀ c < 3, ∀ i < cells, ∀ j < cells, 0 < mu v c i j ∧ 0 < leftA v c i j ∧ 0 < leftB v c i j ∧ ∀ p < fine, ∀ q < fine, 0 < Numerics.harmonic v c i j p q
  form : ∀ c < 3, psd (cells * cells) fun p q => lattice v c p q

abbrev cell (i j : ℕ) := box (ga (i * fine)) (ga ((i + 1) * fine)) (gb (j * fine)) (gb ((j + 1) * fine))
abbrev subcell (i j p q : ℕ) := box (ga (i * fine + p)) (ga (i * fine + p + 1)) (gb (j * fine + q)) (gb (j * fine + q + 1))
def pot (v c i j p q : ℕ) : ℝ := cellBound v c (hardy j) (ga (i * fine + p)) (ga (i * fine + p + 1)) (gb (j * fine + q)) (gb (j * fine + q + 1))

lemma Grid.subcells {v} (G : Grid v) {i j} (hi : i < cells) (hj : j < cells) {f : ℝ × ℝ → ℝ} (hf : Integrable f (cell i j)) :
    (∀ p ∈ range fine, ∀ q ∈ range fine, Integrable f (subcell i j p q)) ∧
    ∫ x, f x ∂cell i j = ∑ p ∈ range fine, ∑ q ∈ range fine, ∫ x, f x ∂subcell i j p q := by
  simp only [cell, add_one_mul] at hf ⊢
  --> hf : Integrable f (box (ga (i * fine)) (ga (i * fine + fine)) (gb (j * fine)) (gb (j * fine + fine)))
  --> ⊢ … ∧ ∫ (x : ℝ × ℝ), f x ∂box (ga (i * fine)) (ga (i * fine + fine)) (gb (j * fine)) (gb (j * fine + fine)) = …
  exact grid_sum (G.ia.sub hi) (G.ib.sub hj) hf

def cond2 (v c n : ℕ) (u : ℝ × ℝ → ℝ) : ℝ :=
  ∑ p ∈ range (cells * cells), ell v c n p * ((∫ x, u x ∂cell (p / cells) (p % cells)) / (ha (p / cells) * hb (p % cells)))

theorem Grid.plane {v c} (G : Grid v) (hc : c < 3) {u ua ub} (H : C2 u ua ub) (za : ∀ b, u (0, b) = 0) (zb : ∀ a, u (a, 0) = 0)
    (z : ∀ n < count v c, cond2 v c n u = 0) :
    0 ≤ ∑ i ∈ range cells, ∑ j ∈ range cells, (kA * (1 - hardy j) * ∫ x, ua x ^ 2 ∂cell i j + kB * ∫ x, ub x ^ 2 ∂cell i j +
      ∑ p ∈ range fine, ∑ q ∈ range fine, pot v c i j p q * ∫ x, u x ^ 2 ∂subcell i j p q) := by
  let m i j := (∫ x, u x ∂cell i j) / (ha i * hb j)
  have la := G.ia.coarse G.fine0; have lb := G.ib.coarse G.fine0
  --> la : Inc (fun i => ga (i * fine)) cells;  lb : Inc (fun i => gb (i * fine)) cells
  have pa {i} (h : i < cells) : 0 < ha i := sub_pos.2 (la i h)
  have pb {j} (h : j < cells) : 0 < hb j := sub_pos.2 (lb j h)
  have hm {i j} (a : i < cells) (b : j < cells) : ∫ x, u x ∂cell i j = ha i * hb j * m i j := (mul_div_cancel₀ _ (mul_pos (pa a) (pb b)).ne').symm
  have e0 := lattice_form (G.form c hc) m z
  --> e0 : 0 ≤ ∑ i ∈ range cells, ∑ j ∈ range cells, (site v c i j * m i j ^ 2 + edgeA v c i j * (m i j - if i = 0 then 0 else m (i - 1) j) ^ 2 + edgeB v c i j * (m i j - if j = 0 then 0 else m i (j - 1)) ^ 2)
  clear_value m
  have P := G.pos c hc
  --> P : ∀ i < cells, ∀ j < cells, 0 < mu v c i j ∧ 0 < leftA v c i j ∧ 0 < leftB v c i j ∧ ∀ p < fine, ∀ q < fine, 0 < Numerics.harmonic v c i j p q
  have e1 : ∑ j ∈ range cells, ∑ i ∈ range cells, edgeA v c i j * (m i j - if i = 0 then 0 else m (i - 1) j) ^ 2 ≤
      ∑ j ∈ range cells, ∑ i ∈ range cells, leftA v c i j * ∫ x, ua x ^ 2 ∂cell i j := sum_le_sum fun j hj => by
    --> j : ℕ;  hj : j ∈ range cells
    --> ⊢ ∑ i ∈ range cells, edgeA v c i j * (m i j - if i = 0 then 0 else m (i - 1) j) ^ 2 ≤ ∑ i ∈ range cells, leftA v c i j * ∫ (x : ℝ × ℝ), ua x ^ 2 ∂cell i j
    rw [mem_range] at hj
    --> hj : j < cells
    refine chain (g := fun i => 2 * leftA v c i j * hb j / ha i) (m := fun i => m i j)
      (e := fun i => (∫ b, u (ga (i * fine), b) ∂seg (gb (j * fine)) (gb ((j + 1) * fine))) / hb j) (by simp [G.a0, za])
      (fun i hi => by have := (P i hi j hj).2.1; have := pa hi; have := pb hj; positivity) fun i hi =>
      le_trans (le_of_eq (by simp only [ha, hb]; ring)) (mul_le_mul_of_nonneg_left (H.fluxA (la i hi) (lb j hj) (hm hi hj)) (P i hi j hj).2.1.le)
  have e2 : ∑ i ∈ range cells, ∑ j ∈ range cells, edgeB v c i j * (m i j - if j = 0 then 0 else m i (j - 1)) ^ 2 ≤
      ∑ i ∈ range cells, ∑ j ∈ range cells, leftB v c i j * ∫ x, ub x ^ 2 ∂cell i j := sum_le_sum fun i hi => by
    --> i : ℕ;  hi : i ∈ range cells
    --> ⊢ ∑ j ∈ range cells, edgeB v c i j * (m i j - if j = 0 then 0 else m i (j - 1)) ^ 2 ≤ ∑ j ∈ range cells, leftB v c i j * ∫ (x : ℝ × ℝ), ub x ^ 2 ∂cell i j
    rw [mem_range] at hi
    --> hi : i < cells
    refine chain (g := fun j => 2 * leftB v c i j * ha i / hb j) (m := fun j => m i j)
      (e := fun j => (∫ a, u (a, gb (j * fine)) ∂seg (ga (i * fine)) (ga ((i + 1) * fine))) / ha i) (by simp [G.b0, zb])
      (fun j hj => by have := (P i hi j hj).2.2.1; have := pa hi; have := pb hj; positivity) fun j hj =>
      le_trans (le_of_eq (by simp only [ha, hb]; ring)) (mul_le_mul_of_nonneg_left (H.fluxB (la i hi) (lb j hj) (hm hi hj)) (P i hi j hj).2.2.1.le)
  rw [sum_comm, sum_comm (f := fun j i => leftA v c i j * _)] at e1
  --> e1 : ∑ y ∈ range cells, ∑ x ∈ range cells, edgeA v c y x * (m y x - if y = 0 then 0 else m (y - 1) x) ^ 2 ≤ ∑ y ∈ range cells, ∑ x ∈ range cells, leftA v c y x * ∫ (x : ℝ × ℝ), ua x ^ 2 ∂cell y x
  trans ∑ i ∈ range cells, ∑ j ∈ range cells, (site v c i j * m i j ^ 2 + leftA v c i j * ∫ x, ua x ^ 2 ∂cell i j + leftB v c i j * ∫ x, ub x ^ 2 ∂cell i j)
  --> ⊢ 0 ≤ ∑ i ∈ range cells, ∑ j ∈ range cells, (site v c i j * m i j ^ 2 + leftA v c i j * ∫ (x : ℝ × ℝ), ua x ^ 2 ∂cell i j + leftB v c i j * ∫ (x : ℝ × ℝ), ub x ^ 2 ∂cell i j)
  · simp only [sum_add_distrib] at e0 ⊢; linarith
  --> ⊢ ∑ i ∈ range cells, ∑ j ∈ range cells, (site v c i j * m i j ^ 2 + leftA v c i j * ∫ (x : ℝ × ℝ), ua x ^ 2 ∂cell i j + leftB v c i j * ∫ (x : ℝ × ℝ), ub x ^ 2 ∂cell i j) ≤ …
  clear e0 e1 e2
  refine sum_le_sum fun i hi => sum_le_sum fun j hj => ?_
  --> i : ℕ;  hi : i ∈ range cells;  j : ℕ;  hj : j ∈ range cells
  --> ⊢ site v c i j * m i j ^ 2 + leftA v c i j * ∫ (x : ℝ × ℝ), ua x ^ 2 ∂cell i j + leftB v c i j * ∫ (x : ℝ × ℝ), ub x ^ 2 ∂cell i j ≤ kA * (1 - hardy j) * ∫ (x : ℝ × ℝ), ua x ^ 2 ∂cell i j + kB * ∫ (x : ℝ × ℝ), ub x ^ 2 ∂cell i j + ∑ p ∈ range fine, ∑ q ∈ range fine, pot v c i j p q * ∫ (x : ℝ × ℝ), u x ^ 2 ∂subcell i j p q
  rw [mem_range] at hi hj
  --> hi : i < cells;  hj : j < cells
  have cu := H.c
  --> cu : Continuous u
  have var := mul_le_mul_of_nonneg_left (H.variance (la i hi) (lb j hj) (hm hi hj)) (P i hi j hj).1.le
  unfold site
  --> ⊢ ((ha i * hb j) ^ 2 / ∑ p ∈ range fine, ∑ q ∈ range fine, (ga (i * fine + p + 1) - ga (i * fine + p)) * (gb (j * fine + q + 1) - gb (j * fine + q)) / Numerics.harmonic v c i j p q - mu v c i j * (ha i * hb j)) * m i j ^ 2 + … + … ≤ …
  generalize hS : ∑ p ∈ range fine, ∑ q ∈ range fine, _ / Numerics.harmonic v c i j p q = S
  --> S : ℝ
  --> hS : ∑ p ∈ range fine, ∑ q ∈ range fine, (ga (i * fine + p + 1) - ga (i * fine + p)) * (gb (j * fine + q + 1) - gb (j * fine + q)) / Numerics.harmonic v c i j p q = S
  --> ⊢ ((ha i * hb j) ^ 2 / S - mu v c i j * (ha i * hb j)) * m i j ^ 2 + … + … ≤ …
  have f (t : ℝ) : 2 * t * ∫ x, u x ∂cell i j ≤ t ^ 2 * S + mu v c i j * ∫ x, u x ^ 2 ∂cell i j +
      ∑ p ∈ range fine, ∑ q ∈ range fine, pot v c i j p q * ∫ x, u x ^ 2 ∂subcell i j p q := by
    rw [← hS, (G.subcells hi hj (hiC _ u).1).2, (G.subcells hi hj (hiC _ fun x => u x ^ 2).1).2]
    --> ⊢ 2 * t * ∑ p ∈ range fine, ∑ q ∈ range fine, ∫ (x : ℝ × ℝ), u x ∂subcell i j p q ≤ t ^ 2 * ∑ p ∈ range fine, ∑ q ∈ range fine, (ga (i * fine + p + 1) - ga (i * fine + p)) * (gb (j * fine + q + 1) - gb (j * fine + q)) / Numerics.harmonic v c i j p q + mu v c i j * ∑ p ∈ range fine, ∑ q ∈ range fine, … + ∑ p ∈ range fine, ∑ q ∈ range fine, pot v c i j p q * ∫ (x : ℝ × ℝ), u x ^ 2 ∂subcell i j p q
    simp only [mul_sum, ← sum_add_distrib]
    --> ⊢ ∑ x ∈ range fine, ∑ i_1 ∈ range fine, 2 * t * ∫ (x : ℝ × ℝ), u x ∂subcell i j x i_1 ≤ ∑ x ∈ range fine, ∑ x_1 ∈ range fine, (t ^ 2 * ((ga (i * fine + x + 1) - ga (i * fine + x)) * (gb (j * fine + x_1 + 1) - gb (j * fine + x_1)) / Numerics.harmonic v c i j x x_1) + mu v c i j * ∫ (x : ℝ × ℝ), u x ^ 2 ∂subcell i j x x_1 + pot v c i j x x_1 * ∫ (x : ℝ × ℝ), u x ^ 2 ∂subcell i j x x_1)
    refine sum_le_sum fun p hp => sum_le_sum fun q hq => ?_
    --> p : ℕ;  hp : p ∈ range fine;  q : ℕ;  hq : q ∈ range fine
    --> ⊢ 2 * t * ∫ (x : ℝ × ℝ), u x ∂subcell i j p q ≤ t ^ 2 * ((ga (i * fine + p + 1) - ga (i * fine + p)) * (gb (j * fine + q + 1) - gb (j * fine + q)) / Numerics.harmonic v c i j p q) + mu v c i j * ∫ (x : ℝ × ℝ), u x ^ 2 ∂subcell i j p q + pot v c i j p q * ∫ (x : ℝ × ℝ), u x ^ 2 ∂subcell i j p q
    rw [mem_range] at hp hq
    --> hp : p < fine;  hq : q < fine
    have w := (P i hi j hj).2.2.2 p hp q hq
    --> w : 0 < Numerics.harmonic v c i j p q
    rw [add_assoc, ← add_mul, show mu v c i j + pot v c i j p q = Numerics.harmonic v c i j p q from add_comm _ _]
    --> ⊢ … ≤ … + Numerics.harmonic v c i j p q * …
    generalize Numerics.harmonic v c i j p q = W at w
    --> W : ℝ;  w : 0 < W  ⊢ … ≤ t ^ 2 * (… / W) + W * …
    refine (((hiC (subcell i j p q) u).smul (2 * t)).le ((hi_box (G.ia.sub hi p hp).le (G.ib.sub hj q hq).le (t ^ 2 / W)).add
      ((hiC (subcell i j p q) fun x => u x ^ 2).smul W)) fun x => ?_).trans_eq (by simp only [← add_assoc]; /-> ⊢ … * (t ^ 2 / W) + … = t ^ 2 * ((ga (i * fine + p + 1) - ga (i * fine + p)) * (gb (j * fine + q + 1) - gb (j * fine + q)) / W) + W * ∫ (x : ℝ × ℝ), u x ^ 2 ∂subcell i j p q -/ ring)
    --> x : ℝ × ℝ  ⊢ 2 * t * u x ≤ t ^ 2 / W + W * u x ^ 2
    rw [← sub_nonneg]; /-> ⊢ 0 ≤ t ^ 2 / W + W * u x ^ 2 - 2 * t * u x -/ exact (show 0 ≤ (t - W * u x) ^ 2 / W by positivity).trans_eq (by field_simp; /-> ⊢ (t - W * u x) ^ 2 = t ^ 2 + W ^ 2 * u x ^ 2 - t * W * u x * 2 -/ ring)
  have f := f (ha i * hb j * m i j / S)
  --> f : 2 * (ha i * hb j * m i j / S) * ∫ (x : ℝ × ℝ), u x ∂cell i j ≤ (ha i * hb j * m i j / S) ^ 2 * S + … + …
  rw [hm hi hj, show (ha i * hb j * m i j / S) ^ 2 * S = (ha i * hb j * m i j) ^ 2 / S by field_simp] at f
  --> f : 2 * (ha i * hb j * m i j / S) * (ha i * hb j * m i j) ≤ (ha i * hb j * m i j) ^ 2 / S + … + …
  simp only [leftA, leftB, ha, hb, cell] at f var ⊢
  --> f : 2 * ((ga ((i + 1) * fine) - ga (i * fine)) * (gb ((j + 1) * fine) - gb (j * fine)) * m i j / S) * ((ga ((i + 1) * fine) - ga (i * fine)) * (gb ((j + 1) * fine) - gb (j * fine)) * m i j) ≤ ((ga ((i + 1) * fine) - ga (i * fine)) * (gb ((j + 1) * fine) - gb (j * fine)) * m i j) ^ 2 / S + mu v c i j * ∫ (x : ℝ × ℝ), u x ^ 2 ∂box (ga (i * fine)) (ga ((i + 1) * fine)) (gb (j * fine)) (gb ((j + 1) * fine)) + …
  --> ⊢ (long)
  linear_combination f + var
end

/-! ## The a priori count of levels -/

section
open Finset Numerics

lemma kA_eq : kA = A := by norm_num [kA, A, pairMass]
lemma kB_eq : kB = B := by norm_num [kB, kA, B, A, pairMass, thirdMass]
lemma kap_eq : kap = coulomb := by norm_num [kap, coulomb]

lemma polar {f : E → ℝ} {I} (h : HI volume f I) :
    HI ((volume.restrict (Set.Ioi 0)).prod (volume.restrict (Set.Ioi 0))) (fun p : ℝ × ℝ => (p.1 * p.2) ^ 2 * IM fun w => f (pt p w)) I := by
  let ra : Measure ℝ := (volume.restrict (Set.Ioi 0)).withDensity fun r => .ofReal (r ^ 2)
  have m0 : MeasurePreserving Subtype.val (Measure.volumeIoiPow 2) ra := ⟨measurable_subtype_coe, Measure.ext fun t ht => by
    --> t : Set ℝ;  ht : MeasurableSet t  ⊢ (Measure.map Subtype.val (Measure.volumeIoiPow 2)) t = ra t
    rw [Measure.map_apply measurable_subtype_coe ht, Measure.volumeIoiPow, withDensity_apply _ ht, withDensity_apply _ (measurable_subtype_coe ht)]
    --> ⊢ ∫⁻ (a : { x // x ∈ Set.Ioi 0 }) in Subtype.val ⁻¹' t, ENNReal.ofReal (↑a ^ 2) ∂Measure.comap Subtype.val volume = ∫⁻ (a : ℝ) in t, ENNReal.ofReal (a ^ 2) ∂volume.restrict (Set.Ioi 0)
    exact (measurePreserving_subtype_coe measurableSet_Ioi).setLIntegral_comp_preimage ht (f := fun r => .ofReal (r ^ 2)) (by fun_prop)⟩
  have m1 : MeasurePreserving (fun p : ℝ × S2 => p.1 • p.2.1) (ra.prod nu) volume := by
    have a := (measurePreserving_subtype_coe (measurableSet_singleton (0 : Space)).compl).comp
      ((volume : Measure Space).measurePreserving_homeomorphUnitSphereProd.symm (homeomorphUnitSphereProd Space).toMeasurableEquiv)
    --> a : MeasurePreserving (Subtype.val ∘ ⇑(homeomorphUnitSphereProd Space).toMeasurableEquiv.symm) (volume.toSphere.prod (Measure.volumeIoiPow (Module.finrank ℝ Space - 1))) (volume.restrict {0}ᶜ)
    rw [restrict_compl_singleton, finrank_euclideanSpace_fin] at a
    --> a : MeasurePreserving … (volume.toSphere.prod (Measure.volumeIoiPow (3 - 1))) volume
    have b := Measure.measurePreserving_swap.comp ((MeasurePreserving.id nu).prod m0)
    --> b : MeasurePreserving (Prod.swap ∘ Prod.map id Subtype.val) (nu.prod (Measure.volumeIoiPow 2)) (ra.prod nu)
    refine ⟨by fun_prop, ?_⟩
    --> ⊢ Measure.map (fun p => p.1 • ↑p.2) (ra.prod nu) = volume
    rw [← b.map_eq, Measure.map_map (by fun_prop) b.measurable]; /-> ⊢ Measure.map ((fun p => p.1 • ↑p.2) ∘ Prod.swap ∘ Prod.map id Subtype.val) (nu.prod (Measure.volumeIoiPow 2)) = volume -/ exact a.map_eq
  have m2 : MeasurePreserving (fun q : (ℝ × ℝ) × M => pt q.1 q.2) ((ra.prod ra).prod (nu.prod nu)) volume :=
    (m1.prod m1).comp (((measurePreserving_prodAssoc ra nu (ra.prod nu)).symm _).comp (((MeasurePreserving.id ra).prod
      ((measurePreserving_prodAssoc nu ra nu).comp ((Measure.measurePreserving_swap.prod (.id nu)).comp
        ((measurePreserving_prodAssoc ra nu nu).symm _)))).comp (measurePreserving_prodAssoc ra ra (nu.prod nu))))
  have k : HI ((ra.prod ra).prod (nu.prod nu)) (fun q => f (pt q.1 q.2)) I := ⟨m2.integrable_comp_of_integrable h.1, by
    --> ⊢ ∫ (x : (ℝ × ℝ) × ↑S2 × ↑S2), (fun q => f (pt q.1 q.2)) x ∂(ra.prod ra).prod (nu.prod nu) = I
    rw [← integral_map m2.aemeasurable (m2.map_eq.symm ▸ h.1.1), m2.map_eq, h.2]⟩
  have k := k.left
  --> k : HI (ra.prod ra) (fun x => ∫ (y : ↑S2 × ↑S2), f (pt (x, y).1 (x, y).2) ∂nu.prod nu) I
  rw [HI, prod_withDensity (by fun_prop) (by fun_prop), integrable_withDensity_iff_integrable_smul' (by fun_prop) (.of_forall fun _ => by finiteness),
    integral_withDensity_eq_integral_toReal_smul (by fun_prop) (.of_forall fun _ => by finiteness)] at k
  --> k : Integrable (fun x => (ENNReal.ofReal (x.1 ^ 2) * ENNReal.ofReal (x.2 ^ 2)).toReal • …) ((volume.restrict (Set.Ioi 0)).prod (volume.restrict (Set.Ioi 0))) ∧ ∫ (x : ℝ × ℝ), (ENNReal.ofReal (x.1 ^ 2) * ENNReal.ofReal (x.2 ^ 2)).toReal • ∫ (y : ↑S2 × ↑S2), f (pt (x, y).1 (x, y).2) ∂nu.prod nu ∂(volume.restrict (Set.Ioi 0)).prod (volume.restrict (Set.Ioi 0)) = I
  exact HI.cast k (fun p => by simp only [ENNReal.toReal_mul, ENNReal.toReal_ofReal (sq_nonneg _), mul_pow]; rfl) rfl

/-- A continuous family of functions on the spheres. -/
def CF {T : Type} [TopologicalSpace T] (f : T → Sm) : Prop := Continuous fun q : T × M => (f q.1).1 q.2
def PD (f f' : ℝ → Sm) : Prop := CF f ∧ CF f' ∧ ∀ w t, HasDerivAt (fun t => (f t).1 w) ((f' t).1 w) t

section
variable {T : Type} [MetricSpace T] {f g : T → Sm}
lemma CF.const (u : Sm) : CF fun _ : T => u := (sm_cont u).comp continuous_snd
lemma CF.add (a : CF f) (b : CF g) : CF fun t => f t + g t := Continuous.add a b
lemma CF.sub (a : CF f) (b : CF g) : CF fun t => f t - g t := Continuous.sub a b
lemma CF.smul (a : CF f) {c : T → ℝ} (h : Continuous c) : CF fun t => c t • f t := (h.comp continuous_fst).mul a
lemma CF.comp (a : CF f) (c : ℝ → T) (h : Continuous c := by fun_prop) : CF fun t => f (c t) := Continuous.comp a (h.prodMap continuous_id)
lemma CF.at (a : CF f) (w) : Continuous fun t => (f t).1 w := Continuous.comp a (continuous_id.prodMk continuous_const)
variable [ProperSpace T]
lemma CF.b (a : CF f) (b : CF g) : Continuous fun t => bM (f t) (g t) := by
  have := continuous_parametric_integral_of_continuous (μ := nu.prod nu) (f := fun t w => (f t).1 w * (g t).1 w) (Continuous.mul a b) isCompact_univ
  --> this : Continuous[PseudoMetricSpace.toUniformSpace.toTopologicalSpace, _] fun x => ∫ (y : ↑S2 × ↑S2) in Set.univ, ↑(f x) y * ↑(g x) y ∂nu.prod nu
  simpa only [Measure.restrict_univ, (hi_b _ _).2] using this
lemma part_val {v} (W : Waves v) (c u w) : (W.part c u).1 w = ∑ i, W.cf (c, i) u * (W.Y (c, i)).1 w := by simp [Waves.part]
lemma CF.P (a : CF f) {v} (W : Waves v) (c) : CF fun t => W.P c (f t) := by
  have p c : CF fun t => W.part c (f t) := by
    simp only [CF, part_val]; /-> ⊢ Continuous[instTopologicalSpaceProd, _] fun q => ∑ i, W.cf (c, i) (f q.1) * ↑(W.Y (c, i)) q.2 -/ exact continuous_finsetSum _ fun i _ => (CF.const _).smul ((a.b (.const _)).div_const _)
  fin_cases c; /-> ⊢ CF fun t => W.P ((fun i => i) ⟨0, ⋯⟩) (f t) -/ exacts [p 0, p 1, a.sub ((p 0).add (p 1))]
end

lemma PD.b {f f' g g'} (a : PD f f') (b : PD g g') (t) : HasDerivAt (fun t => bM (f t) (g t)) (bM (f' t) (g t) + bM (f t) (g' t)) t := by
  have i t := (hi_b (f' t) (g t)).add (hi_b (f t) (g' t))
  --> i : ∀ (t : ℝ), HI (nu.prod nu) (fun x => ↑(f' t) x * ↑(g t) x + ↑(f t) x * ↑(g' t) x) ((bM (f' t)) (g t) + (bM (f t)) (g' t))
  obtain ⟨C, hC⟩ := ((isCompact_closedBall t 1).prod isCompact_univ).exists_bound_of_continuousOn
    ((Continuous.mul a.2.1 b.1).add (Continuous.mul a.1 b.2.1)).continuousOn
  --> C : ℝ
  --> hC : ∀ x ∈ Metric.closedBall t 1 ×ˢ Set.univ, ‖(((fun q => ↑(f' q.1) q.2) * fun q => ↑(g q.1) q.2) + (fun q => ↑(f q.1) q.2) * fun q => ↑(g' q.1) q.2) x‖ ≤ C
  rw [← (i t).2]
  --> ⊢ HasDerivAt (fun t => (bM (f t)) (g t)) (∫ (x : ↑S2 × ↑S2), (fun x => ↑(f' t) x * ↑(g t) x + ↑(f t) x * ↑(g' t) x) x ∂nu.prod nu) t
  exact (hasDerivAt_integral_of_dominated_loc_of_deriv_le (F := fun t w => (f t).1 w * (g t).1 w)
    (F' := fun t w => (f' t).1 w * (g t).1 w + (f t).1 w * (g' t).1 w) (Metric.closedBall_mem_nhds t one_pos)
    (.of_forall fun t => (hi_b (f t) (g t)).1.1) (hi_b (f t) (g t)).1 (i t).1.1
    (.of_forall fun w x hx => hC (x, w) ⟨hx, trivial⟩) (integrable_const C) (.of_forall fun w t _ => (a.2.2 w t).mul (b.2.2 w t))).2

lemma PD.P {f f'} (a : PD f f') {v} (W : Waves v) (c w t) : HasDerivAt (fun t => (W.P c (f t)).1 w) ((W.P c (f' t)).1 w) t := by
  have k u : HasDerivAt (fun t => bM (f t) u) (bM (f' t) u) t := by
    simpa using a.b (g := fun _ => u) (g' := fun _ => 0) ⟨.const _, .const _, fun _ _ => hasDerivAt_const _ _⟩ t
  have p c : HasDerivAt (fun t => (W.part c (f t)).1 w) ((W.part c (f' t)).1 w) t := by
    simp only [part_val]; /-> ⊢ HasDerivAt (fun t => ∑ i, W.cf (c, i) (f t) * ↑(W.Y (c, i)) w) (∑ i, W.cf (c, i) (f' t) * ↑(W.Y (c, i)) w) t -/ exact .fun_sum fun i _ => ((k _).div_const _).mul_const _
  fin_cases c; /-> ⊢ HasDerivAt (fun t => ↑(W.P ((fun i => i) ⟨0, ⋯⟩) (f t)) w) (↑(W.P ((fun i => i) ⟨0, ⋯⟩) (f' t)) w) t -/ exacts [p 0, p 1, (a.2.2 w t).sub ((p 0).add (p 1))]

def dir (i : Bool) (j : Fin 3) : E := bif i then ez j else ey j
lemma along {ψ} (h : Test ψ) {c : ℝ → E} {t} (i : Bool) (d : Fin 3 → ℝ) (h1 : ∀ j, HasDerivAt (fun t => (bif i then (c t).2 else (c t).1) j) (d j) t)
    (h2 : ∀ j, HasDerivAt (fun t => (bif i then (c t).1 else (c t).2) j) 0 t) : HasDerivAt (fun t => ψ (c t)) (∑ j, d j * D (dir i j) ψ (c t)) t := by
  have : HasDerivAt c _ t := (HasDerivAt.fun_sum (u := univ) fun j _ => ((h1 j).smul_const (dir i j)).fun_add ((h2 j).smul_const (dir (!i) j))).congr_of_eventuallyEq
    (.of_forall fun t => by cases i <;> ext j <;> fin_cases j <;> simp [dir, ey, ez, un, Fin.sum_univ_three])
  --> this : HasDerivAt c (∑ i_1, (d i_1 • dir i i_1 + 0 • dir (!i) i_1)) t
  exact ((h.1.differentiable (by simp) _).hasFDerivAt.comp_hasDerivAt t this).congr_deriv (by simp [D])

lemma cont_pt {ψ} (h : Test ψ) : Continuous fun q : (ℝ × ℝ) × M => ψ (pt q.1 q.2) := h.1.continuous.comp (by unfold pt; /-> ⊢ Continuous fun q => (q.1.1 • ↑q.2.1, q.1.2 • ↑q.2.2) -/ fun_prop)
lemma der_pt {ψ} (h : Test ψ) (p : ℝ × ℝ) (i k) : Der i k (fun w => ψ (pt p w))
    fun w => ∑ j, (bif i then p.2 else p.1) * gen k (co i w) j * D (dir i j) ψ (pt p w) := by
  have c {ψ} (h : Test ψ) : Continuous fun w => ψ (pt p w) := h.1.continuous.comp (by unfold pt; /-> h✝ : Test ψ✝  ⊢ Continuous fun w => (p.1 • ↑w.1, p.2 • ↑w.2) -/ fun_prop)
  refine ⟨c h, continuous_finsetSum _ fun j _ => ((der_same i k j).smul _).c'.mul (c (h.diff _)), fun w t => along h i _ (fun j => ?_) fun j => ?_⟩
  --> w : M;  t : ℝ;  j : Fin 3
  --> ⊢ HasDerivAt (fun t => (bif i then (pt p (flow i k t w)).2 else (pt p (flow i k t w)).1).ofLp j) ((bif i then p.2 else p.1) * gen k (co i (flow i k t w)) j) t
  · have := ((der_same i k j).smul (bif i then p.2 else p.1)).d w t; /-> this : HasDerivAt (fun t => (bif i then p.2 else p.1) * co i (flow i k t w) j) ((bif i then p.2 else p.1) * gen k (co i (flow i k t w)) j) t -/ cases i <;> exact this
  --> w : M;  t : ℝ;  j : Fin 3
  --> ⊢ HasDerivAt (fun t => (bif i then (pt p (flow i k t w)).1 else (pt p (flow i k t w)).2).ofLp j) 0 t
  · have := (der_other i k (fun y => (bif i then p.1 else p.2) * y j) (by fun_prop)).d w t; /-> this : HasDerivAt (fun t => (bif i then p.1 else p.2) * co (!i) (flow i k t w) j) 0 t -/ cases i <;> exact this

section
variable {ψ : E → ℝ} (h : Test ψ)
def zz (p : ℝ × ℝ) : Sm := ⟨fun w => ψ (pt p w), fun i k => (der_pt h p i k).self⟩
def zr (i : Bool) (p : ℝ × ℝ) : Sm := ∑ j, mulS (bif i then mon 0 (e3 j) else mon (e3 j) 0) (zz (h.diff (dir i j)) p)
lemma zz_val (p) : (zz h p).1 = fun w => ψ (pt p w) := rfl
lemma zr_val (i p w) : (zr h i p).1 w = ∑ j, co i w j * D (dir i j) ψ (pt p w) := by cases i <;> simp [zr, mulS, mon_val, zz]
lemma cf_zz : CF (zz h) := cont_pt h
lemma cf_zr (i) : CF (zr h i) := by
  simp only [CF, zr_val]; /-> ⊢ Continuous fun q => ∑ j, co i q.2 j * D (dir i j) ψ (pt q.1 q.2) -/ exact continuous_finsetSum _ fun j _ => ((cont_co i j).comp continuous_snd).mul (cont_pt (h.diff _))
lemma pd_a (b) : PD (fun a => zz h (a, b)) fun a => zr h false (a, b) := ⟨(cf_zz h).comp _, (cf_zr h _).comp _, fun w t => by
  --> ⊢ HasDerivAt (fun t => ↑((fun a => zz h (a, b)) t) w) (↑((fun a => zr h false (a, b)) t) w) t
  rw [zr_val]; /-> ⊢ HasDerivAt (fun t => ↑((fun a => zz h (a, b)) t) w) (∑ j, co false w j * D (dir false j) ψ (pt (t, b) w)) t -/ exact along h false _ (fun j => hasDerivAt_mul_const _) fun j => hasDerivAt_const t (b * w.2.1 j)⟩
lemma pd_b (a) : PD (fun b => zz h (a, b)) fun b => zr h true (a, b) := ⟨(cf_zz h).comp _, (cf_zr h _).comp _, fun w t => by
  --> ⊢ HasDerivAt (fun t => ↑((fun b => zz h (a, b)) t) w) (↑((fun b => zr h true (a, b)) t) w) t
  rw [zr_val]; /-> ⊢ HasDerivAt (fun t => ↑((fun b => zz h (a, b)) t) w) (∑ j, co true w j * D (dir true j) ψ (pt (a, t) w)) t -/ exact along h true _ (fun j => hasDerivAt_mul_const _) fun j => hasDerivAt_const t (a * w.1.1 j)⟩
def uu (p : ℝ × ℝ) : Sm := (p.1 * p.2) • zz h p
def ua (p : ℝ × ℝ) : Sm := p.2 • zz h p + (p.1 * p.2) • zr h false p
def ub (p : ℝ × ℝ) : Sm := p.1 • zz h p + (p.1 * p.2) • zr h true p
lemma cf_uu : CF (uu h) := (cf_zz h).smul continuous_mul
lemma cf_ua : CF (ua h) := ((cf_zz h).smul continuous_snd).add ((cf_zr h _).smul continuous_mul)
lemma cf_ub : CF (ub h) := ((cf_zz h).smul continuous_fst).add ((cf_zr h _).smul continuous_mul)

lemma channel_c2 {v} (W : Waves v) (c w) : C2 (fun p => (W.P c (uu h p)).1 w) (fun p => (W.P c (ua h p)).1 w) fun p => (W.P c (ub h p)).1 w :=
  ⟨((cf_uu h).P W c).at w, ((cf_ua h).P W c).at w, ((cf_ub h).P W c).at w,
    fun b => PD.P (f := fun a => uu h (a, b)) (f' := fun a => ua h (a, b))
      ⟨(cf_uu h).comp _, (cf_ua h).comp _, fun w t => (hasDerivAt_mul_const b).mul ((pd_a h b).2.2 w t)⟩ W c w,
    fun a => PD.P (f := fun b => uu h (a, b)) (f' := fun b => ub h (a, b))
      ⟨(cf_uu h).comp _, (cf_ub h).comp _, fun w t => (hasDerivAt_const_mul a).mul ((pd_b h a).2.2 w t)⟩ W c w⟩

/-- The energy density in the two radii, in terms of the reduced wavefunction `uu`. -/
def ee (e : ℝ) (p : ℝ × ℝ) : ℝ := (p.1 * p.2) ^ 2 * IM (fun w => dens e ψ ψ (pt p w)) +
  A * (p.2 ^ 2 * (bM (zz h p) (zz h p) + 2 * p.1 * bM (zz h p) (zr h false p))) +
  B * (p.1 ^ 2 * (bM (zz h p) (zz h p) + 2 * p.2 * bM (zz h p) (zr h true p)))

lemma PD.sq {f f'} (a : PD f f') (R : ℝ) (hR : 0 ≤ R) : HI (seg 0 R) (fun t => bM (f t) (f t) + 2 * t * bM (f t) (f' t)) (R * bM (f R) (f R)) :=
  (hi_ftc hR (fun t => ((hasDerivAt_id' t).fun_mul (a.b a t)).congr_deriv (by rw [b_symm (f' t)]; /-> ⊢ 1 * (bM (f t)) (f t) + t * ((bM (f t)) (f' t) + (bM (f t)) (f' t)) = (bM (f t)) (f t) + 2 * t * (bM (f t)) (f' t) -/ ring))
    ((a.1.b a.1).fun_add ((continuous_const_mul 2).fun_mul (a.1.b a.2.1)))).cast (fun _ => rfl) (by ring)

lemma hi_ee (e) : ∀ᶠ R in atTop, HI (box 0 R 0 R) (ee h e) (Q e ψ ψ) := by
  obtain ⟨R0, R0p, hR0⟩ := h.2.isBounded.subset_ball_lt 0 0
  --> R0 : ℝ;  R0p : 0 < R0;  hR0 : tsupport ψ ⊆ Metric.ball 0 R0
  filter_upwards [eventually_ge_atTop R0] with R hR
  --> R : ℝ;  hR : R0 ≤ R
  have R1 : 0 ≤ R := by linarith
  have out (p : ℝ × ℝ) (hp : R ≤ p.1 ∨ R ≤ p.2) w : pt p w ∉ tsupport ψ := fun m => by
    --> p : ℝ × ℝ;  hp : R ≤ p.1 ∨ R ≤ p.2;  w : M;  m : pt p w ∈ tsupport ψ  ⊢ False
    have := hR0 m
    --> this : pt p w ∈ Metric.ball 0 R0
    simp [pt, norm_smul] at this
    --> this : |p.1| < R0 ∧ |p.2| < R0
    rcases hp with hp | hp <;> linarith [le_abs_self p.1, le_abs_self p.2]
  have z p hp : zz h p = 0 := Subtype.ext (funext fun w => image_eq_zero_of_notMem_tsupport (f := ψ) (out p hp w))
  have k := polar (hi_Q (.test h) (.test h) e)
  --> k : HI ((volume.restrict (Set.Ioi 0)).prod (volume.restrict (Set.Ioi 0))) (fun p => (p.1 * p.2) ^ 2 * IM fun w => dens e ψ ψ (pt p w)) (Q e ψ ψ)
  have sub : Set.Ioc 0 R ×ˢ Set.Ioc 0 R ⊆ Set.Ioi (0 : ℝ) ×ˢ Set.Ioi (0 : ℝ) := fun _ h => ⟨h.1.1, h.2.1⟩
  rw [Measure.prod_restrict] at k
  --> k : HI ((volume.prod volume).restrict (Set.Ioi 0 ×ˢ Set.Ioi 0)) … (Q e ψ ψ)
  have k0 : HI (box 0 R 0 R) (fun p => (p.1 * p.2) ^ 2 * IM fun w => dens e ψ ψ (pt p w)) (Q e ψ ψ) := by
    rw [box, seg, Measure.prod_restrict, ← k.2]
    --> ⊢ HI ((volume.prod volume).restrict (Set.Ioc 0 R ×ˢ Set.Ioc 0 R)) … (∫ (x : ℝ × ℝ) in Set.Ioi 0 ×ˢ Set.Ioi 0, (fun p => (p.1 * p.2) ^ 2 * IM fun w => dens e ψ ψ (pt p w)) x ∂volume.prod volume)
    refine ⟨IntegrableOn.mono_set k.1 sub, (setIntegral_eq_of_subset_of_forall_sdiff_eq_zero (measurableSet_Ioi.prod measurableSet_Ioi) sub fun p hp => ?_).symm⟩
    --> p : ℝ × ℝ;  hp : p ∈ Set.Ioi 0 ×ˢ Set.Ioi 0 \ Set.Ioc 0 R ×ˢ Set.Ioc 0 R
    --> ⊢ ((p.1 * p.2) ^ 2 * IM fun w => dens e ψ ψ (pt p w)) = 0
    have o := out p (by by_contra! c; /-> c : p.1 < R ∧ p.2 < R  ⊢ False -/ exact hp.2 ⟨⟨hp.1.1, c.1.le⟩, hp.1.2, c.2.le⟩)
    --> o : ∀ (w : M), pt p w ∉ tsupport ψ
    simp [dens, D, IM, image_eq_zero_of_notMem_tsupport (o _), fderiv_of_notMem_tsupport ℝ (o _)]
  have c0 := (cf_zz h).b (cf_zz h); have c1 := (cf_zz h).b (cf_zr h false); have c2 := (cf_zz h).b (cf_zr h true)
  --> c0 : Continuous fun t => (bM (zz h t)) (zz h t)
  --> c1 : Continuous fun t => (bM (zz h t)) (zr h false t)
  --> c2 : Continuous fun t => (bM (zz h t)) (zr h true t)
  have k1 := hiC (box 0 R 0 R) _ ((continuous_snd.fun_pow 2).fun_mul (c0.fun_add ((continuous_fst.const_mul 2).fun_mul c1)))
  --> k1 : HI (box 0 R 0 R) (fun i => i.2 ^ 2 * ((bM (zz h i)) (zz h i) + 2 * i.1 * (bM (zz h i)) (zr h false i))) (∫ (x : ℝ × ℝ), x.2 ^ 2 * ((bM (zz h x)) (zz h x) + 2 * x.1 * (bM (zz h x)) (zr h false x)) ∂box 0 R 0 R)
  have k2 := hiC (box 0 R 0 R) _ ((continuous_fst.fun_pow 2).fun_mul (c0.fun_add ((continuous_snd.const_mul 2).fun_mul c2)))
  --> k2 : HI (box 0 R 0 R) (fun i => i.1 ^ 2 * ((bM (zz h i)) (zz h i) + 2 * i.2 * (bM (zz h i)) (zr h true i))) (∫ (x : ℝ × ℝ), x.1 ^ 2 * ((bM (zz h x)) (zz h x) + 2 * x.2 * (bM (zz h x)) (zr h true x)) ∂box 0 R 0 R)
  refine ((k0.add (k1.smul A)).add (k2.smul B)).cast (fun _ => rfl) ?_
  --> ⊢ Q e ψ ψ + A * ∫ (x : ℝ × ℝ), x.2 ^ 2 * ((bM (zz h x)) (zz h x) + 2 * x.1 * (bM (zz h x)) (zr h false x)) ∂box 0 R 0 R + B * ∫ (x : ℝ × ℝ), x.1 ^ 2 * ((bM (zz h x)) (zz h x) + 2 * x.2 * (bM (zz h x)) (zr h true x)) ∂box 0 R 0 R = Q e ψ ψ
  rw [k1.right.eq .zero fun b => (((pd_a h b).sq R R1).smul (b ^ 2)).2.trans (by simp [z (R, b) (.inl le_rfl)]),
    k2.left.eq .zero fun a => (((pd_b h a).sq R R1).smul (a ^ 2)).2.trans (by simp [z (a, R) (.inr le_rfl)])]
  --> ⊢ Q e ψ ψ + A * 0 + B * 0 = Q e ψ ψ
  ring

def hrem (p : ℝ × ℝ) : ℝ := bM (ua h p) (ua h p) - p.2 ^ 2 / 4 * bM (zz h p) (zz h p)
lemma cont_hrem : Continuous (hrem h) := ((cf_ua h).b (cf_ua h)).sub (((continuous_snd.pow 2).div_const 4).mul ((cf_zz h).b (cf_zz h)))
lemma hrem_nonneg (b) {R} (hR : 0 ≤ R) : 0 ≤ ∫ a, hrem h (a, b) ∂seg 0 R := by
  have := cont_hrem h; have := b_nonneg (zz h (R, b))
  --> this✝ : Continuous (hrem h);  this : 0 ≤ (bM (zz h (R, b))) (zz h (R, b))
  refine le_trans (by positivity) ((((pd_a h b).sq R hR).smul (b ^ 2 / 2)).le (hiC _ fun a => hrem h (a, b)) fun a => ?_)
  --> a : ℝ
  --> ⊢ b ^ 2 / 2 * ((bM (zz h (a, b))) (zz h (a, b)) + 2 * a * (bM (zz h (a, b))) (zr h false (a, b))) ≤ hrem h (a, b)
  have := b_nonneg ((b / 2) • zz h (a, b) + (a * b) • zr h false (a, b))
  --> this : 0 ≤ (bM ((b / 2) • zz h (a, b) + (a * b) • zr h false (a, b))) ((b / 2) • zz h (a, b) + (a * b) • zr h false (a, b))
  simp only [hrem, ua, map_add, map_smul, LinearMap.add_apply, LinearMap.smul_apply, smul_eq_mul, b_symm (zr h _ _) (zz h _)] at this ⊢
  --> this : 0 ≤ b / 2 * (b / 2 * (bM (zz h (a, b))) (zz h (a, b)) + a * b * (bM (zz h (a, b))) (zr h false (a, b))) + a * b * (b / 2 * (bM (zz h (a, b))) (zr h false (a, b)) + a * b * (bM (zr h false (a, b))) (zr h false (a, b)))
  --> ⊢ … ≤ b * (b * (bM (zz h (a, b))) (zz h (a, b)) + a * b * (bM (zz h (a, b))) (zr h false (a, b))) + a * b * (b * (bM (zz h (a, b))) (zr h false (a, b)) + a * b * (bM (zr h false (a, b))) (zr h false (a, b))) - b ^ 2 / 4 * (bM (zz h (a, b))) (zz h (a, b))
  linarith

def base (a b sg p e : ℝ) : ℝ := 0.17 * (a + max a b) - coulomb / 2 / a - 2 * coulomb / max a b + 2 * sg * min a b ^ 2 / (3 * max a b) -
  p ^ 2 / (e * (A * (max a b / a) ^ 2 + B * (max a b / b) ^ 2))

lemma ee_bound {a b sg p t : ℝ} (a0 : 0 < a) (b0 : 0 < b) (ne : a ≠ b) (s0 : 0 ≤ sg) (s1 : sg ≤ 0.085) (t0 : 0 < t)
    (hp : field sg (max a b) (min a b / max a b) ≤ p) (e) :
    A * bM (ua h (a, b)) (ua h (a, b)) + B * bM (ub h (a, b)) (ub h (a, b)) + (1 - t) * KK (A / a ^ 2) (B / b ^ 2) (uu h (a, b)) (uu h (a, b)) +
      (base a b sg p t - e) * bM (uu h (a, b)) (uu h (a, b)) ≤ ee h e (a, b) := by
  have := A_pos; have := B_pos
  --> this✝ : 0 < A;  this : 0 < B
  have h0 : 0 < max a b := by positivity
  have cV : Continuous fun w => V (pt (a, b) w) := by
    refine continuous_iff_continuousAt.2 fun w => (cl_V.smooth fun k => (r_nonneg _ _).lt_of_ne' fun z => ?_).continuousAt.comp (by unfold pt; /-> w : M  ⊢ ContinuousAt (fun w => ((a, b).1 • ↑w.1, (a, b).2 • ↑w.2)) w -/ fun_prop)
    --> w : M;  k : Fin 3;  z : r k (pt (a, b) w) = 0  ⊢ False
    have := congrArg norm (eq_neg_of_add_eq_zero_left ((L_apply _ _).symm.trans (norm_eq_zero.1 z)))
    --> this : ‖cy k • (pt (a, b) w).1‖ = ‖-(cz k • (pt (a, b) w).2)‖
    fin_cases k <;> simp [cy, cz, pt, norm_smul, abs_of_pos a0, abs_of_pos b0, ne, a0.ne'] at this
  set z := zz h (a, b) with hz
  have iV := hiM (cV.fun_mul ((sm_cont z).fun_mul (sm_cont z)))
  --> iV : HI (nu.prod nu) (fun i => V (pt (a, b) i) * (↑z i * ↑z i)) (IM fun i => V (pt (a, b) i) * (↑z i * ↑z i))
  have pb i := potential_bound (n := t * (A / a ^ 2 + B / b ^ 2)) (p := p) (b := b) a0 h0 (x := min a b / max a b) (by positivity)
    ((div_lt_one h0).2 (min_lt_max.2 ne)) (by rw [mul_div_cancel₀ _ h0.ne']; rcases le_total a b with l | l <;> simp [l]) s0 s1 (by positivity)
    (by rwa [field, kap_eq] at hp) z i iV
  --> pb : ∀ (i : Bool), (0.17 * (a + max a b) - coulomb / 2 / a - 2 * coulomb / max a b + 2 * sg * (max a b * (min a b / max a b)) ^ 2 / (3 * max a b) - (p / max a b) ^ 2 / (t * (A / a ^ 2 + B / b ^ 2))) * (bM z) z ≤ (IM fun i => V (pt (a, b) i) * (↑z i * ↑z i)) + t * (A / a ^ 2 + B / b ^ 2) * ((KM i) z) z
  rw [mul_div_cancel₀ _ h0.ne', show (p / max a b) ^ 2 / (t * (A / a ^ 2 + B / b ^ 2)) = p ^ 2 / (t * (A * (max a b / a) ^ 2 + B * (max a b / b) ^ 2)) by
    field_simp, ← base] at pb
  --> pb : ∀ (i : Bool), base a b sg p t * (bM z) z ≤ …
  have gr i w : ∑ k, J i k z.1 w * J i k z.1 w = (bif i then b else a) ^ 2 * (∑ j, D (dir i j) ψ (pt (a, b) w) ^ 2 - (zr h i (a, b)).1 w ^ 2) := by
    rw [← mul_one (∑ j, D _ _ _ ^ 2), ← co_sq i w]
    --> ⊢ ∑ k, J i k (↑z) w * J i k (↑z) w = (bif i then b else a) ^ 2 * ((∑ j, D (dir i j) ψ (pt (a, b) w) ^ 2) * (co i w 0 ^ 2 + co i w 1 ^ 2 + co i w 2 ^ 2) - ↑(zr h i (a, b)) w ^ 2)
    simp only [hz, zz_val, (der_pt h _ _ _).eq, zr_val]; simp [Fin.sum_univ_three, gen]; ring
  have en := (((((((hi_b (zr h false (a, b)) (zr h false (a, b))).smul A).add ((hi_b (zr h true (a, b)) (zr h true (a, b))).smul B)).add
    (((hi_K false z z).smul (A / a ^ 2)).add ((hi_K true z z).smul (B / b ^ 2)))).add iV).sub ((hi_b z z).smul e)).cast
    (g := fun w => dens e ψ ψ (pt (a, b) w)) (fun w => by
      --> w : M
      --> ⊢ A * (↑(zr h false (a, b)) w * ↑(zr h false (a, b)) w) + B * (↑(zr h true (a, b)) w * ↑(zr h true (a, b)) w) + (A / a ^ 2 * ∑ k, J false k (↑z) w * J false k (↑z) w + B / b ^ 2 * ∑ k, J true k (↑z) w * J true k (↑z) w) + V (pt (a, b) w) * (↑z w * ↑z w) - e * (↑z w * ↑z w) = dens e ψ ψ (pt (a, b) w)
      rw [gr, gr]; simp only [dens, Fin.sum_univ_three, dir, cond, hz, zz_val]; field_simp; ring) rfl).2
  --> en : ∫ (x : M), (fun w => dens e ψ ψ (pt (a, b) w)) x ∂nu.prod nu = (A * (bM (zr h false (a, b))) (zr h false (a, b)) + B * (bM (zr h true (a, b))) (zr h true (a, b)) + (A / a ^ 2 * ((KM false) z) z + B / b ^ 2 * ((KM true) z) z) + IM fun i => V (pt (a, b) i) * (↑z i * ↑z i)) - e * (bM z) z
  rw [ee, IM, en]
  simp only [ua, ub, uu, ← hz, map_add, map_smul, LinearMap.add_apply, LinearMap.smul_apply, smul_eq_mul, b_symm (zr h _ _) z, KK_apply]
  linear_combination mul_le_mul_of_nonneg_left (pb false) (show 0 ≤ (a * b) ^ 2 * (A / a ^ 2) / (A / a ^ 2 + B / b ^ 2) by positivity) +
    mul_le_mul_of_nonneg_left (pb true) (show 0 ≤ (a * b) ^ 2 * (B / b ^ 2) / (A / a ^ 2 + B / b ^ 2) by positivity) +
    (a * b) ^ 2 * ((IM fun w => V (pt (a, b) w) * (z.1 w * z.1 w)) + t * (A / a ^ 2 * KM false z z + B / b ^ 2 * KM true z z) - base a b sg p t * bM z z) *
      div_self (show A / a ^ 2 + B / b ^ 2 ≠ 0 by positivity)

lemma hrem_eq {a} (a0 : 0 < a) (b) : hrem h (a, b) = bM (ua h (a, b)) (ua h (a, b)) - bM (uu h (a, b)) (uu h (a, b)) / (4 * a ^ 2) := by
  simp only [hrem, uu, map_smul, LinearMap.smul_apply, smul_eq_mul]; /-> ⊢ (bM (ua h (a, b))) (ua h (a, b)) - b ^ 2 / 4 * (bM (zz h (a, b))) (zz h (a, b)) = (bM (ua h (a, b))) (ua h (a, b)) - a * b * (a * b * (bM (zz h (a, b))) (zz h (a, b))) / (4 * a ^ 2) -/ field_simp
end

lemma well_le {t k a0 a : ℝ} (t0 : 0 < t) (h0 : 0 ≤ a0) (h : a0 < a) : well t k a0 ≤ t / (4 * a ^ 2) - k / a := by
  have p := h0.trans_lt h
  --> p : 0 < a
  unfold well; split_ifs with c <;> rw [← sub_nonneg]
  --> c : t < 2 * k * a0  ⊢ 0 ≤ t / (4 * a ^ 2) - k / a - (t / (4 * a0 ^ 2) - k / a0)
  · have q : 0 < a0 := h0.lt_of_ne (by rintro rfl; /-> h0 : 0 ≤ 0;  h : 0 < a;  c : t < 2 * k * 0  ⊢ False -/ linarith)
    have := sub_pos.2 c; have := sub_pos.2 h
    --> this✝ : 0 < 2 * k * a0 - t;  this : 0 < a - a0
    exact (show 0 ≤ (a - a0) * (2 * a * (2 * k * a0 - t) + t * (a - a0)) / (4 * a ^ 2 * a0 ^ 2) by positivity).trans_eq (by field_simp; /-> ⊢ (a - a0) * (a * 2 * (a0 * 2 * k - t) + (a - a0) * t) = a0 ^ 2 * (t - a * k * 4) - a ^ 2 * (t - a0 * k * 4) -/ ring)
  --> c : ¬t < 2 * k * a0  ⊢ 0 ≤ t / (4 * a ^ 2) - k / a - -(k ^ 2 / t)
  · exact (show 0 ≤ (t - 2 * k * a) ^ 2 / (4 * t * a ^ 2) by positivity).trans_eq (by field_simp; /-> ⊢ (t - 2 * k * a) ^ 2 = t * (t - k * a * 4) - -(k ^ 2 * a ^ 2 * 4) -/ ring)

lemma cellBound_le {th a0 a1 b0 b1 a b : ℝ} (v) (t0 : 0 < th) (a00 : 0 ≤ a0) (b00 : 0 ≤ b0) (ma : a ∈ Set.Ioc a0 a1) (mb : b ∈ Set.Ioc b0 b1) :
    ∃ sg p t, 0 ≤ sg ∧ sg ≤ 0.085 ∧ 0 < t ∧ t ≤ 1 ∧ field sg (max a b) (min a b / max a b) ≤ p ∧
      ∀ c, cellBound v c th a0 a1 b0 b1 ≤ th * A / (4 * a ^ 2) + base a b sg p t + (1 - t) * wall v c (A / a ^ 2) (B / b ^ 2) - rho v := by
  obtain ⟨la, ra⟩ := ma; obtain ⟨lb, rb⟩ := mb
  --> la : a0 < a;  ra : a ≤ a1;  lb : b0 < b;  rb : b ≤ b1
  have := A_pos; have := B_pos; have := k_nonneg
  --> this✝¹ : 0 < A;  this✝ : 0 < B;  this : 0 ≤ coulomb
  have pa := a00.trans_lt la; have pb := b00.trans_lt lb; have := pa.trans_le ra; have := pb.trans_le rb
  --> pa : 0 < a;  pb : 0 < b;  this✝ : 0 < a1;  this : 0 < b1
  unfold cellBound
  extract_lets p q lm h0 h1 sg phi eps near
  --> p q lm h0 h1 sg phi eps near : ℝ
  --> ⊢ ∃ sg_1 p t, 0 ≤ sg_1 ∧ sg_1 ≤ 85e-3 ∧ 0 < t ∧ t ≤ 1 ∧ field sg_1 (max a b) (min a b / max a b) ≤ p ∧ ∀ (c : ℕ), near + 0.17 * (a0 + h0) + 2 * sg * min a0 b0 ^ 2 / (3 * h1) - phi ^ 2 / (eps * lm) + (1 - eps) * barrier v c (kA / a1 ^ 2) (kB / b1 ^ 2) - rho v ≤ th * A / (4 * a ^ 2) + base a b sg_1 p t + … - rho v
  have p1 : 1 ≤ p := le_max_left _ _; have q1 : 1 ≤ q := le_max_left _ _
  have pl : p ≤ max a b / a := max_le ((one_le_div pa).2 (le_max_left _ _)) (by gcongr; /-> ⊢ b0 ≤ max a b -/ exact le_max_of_le_right lb.le)
  have ql : q ≤ max a b / b := max_le ((one_le_div pb).2 (le_max_right _ _)) (by gcongr; /-> ⊢ a0 ≤ max a b -/ exact le_max_of_le_left la.le)
  have hl : lm = A * p ^ 2 + B * q ^ 2 := by rw [← kA_eq, ← kB_eq]
  have l0 : 0 < lm := by rw [hl]; /-> ⊢ 0 < A * p ^ 2 + B * q ^ 2 -/ positivity
  have hh0 : h0 ≤ max a b := max_le_max la.le lb.le
  have hh1 : max a b ≤ h1 := max_le_max ra rb
  have s0 : 0 ≤ sg := by positivity
  have e0 : 0 < eps := by positivity
  have e1 : eps ≤ 1 := div_le_one_of_le₀ (by rw [add_assoc]; exact le_add_of_nonneg_right (by positivity)) (by positivity)
  refine ⟨sg, phi, eps, s0, min_le_left _ _, e0, e1, ?_, fun c => ?_⟩
  --> ⊢ field sg (max a b) (min a b / max a b) ≤ phi
  · have x1 : min a b / max a b ≤ 1 / (p * q) := le_trans (b := 1 / (max a b / a * (max a b / b)))
      (le_of_eq (by field_simp; exact min_mul_max a b)) (by gcongr)
    have x2 : (min a b / max a b) ^ 2 ≤ (1 / (p * q)) ^ 2 := pow_le_pow_left₀ (by positivity) x1 2
    have x3 : (1 / (p * q)) ^ 2 ≤ 1 := pow_le_one₀ (by positivity) (div_le_one_of_le₀ (one_le_mul_of_one_le_of_one_le p1 q1) (by positivity))
    have x0 : 0 ≤ (min a b / max a b) ^ 2 := sq_nonneg _
    simp only [phi, field, kap_eq]
    --> ⊢ coulomb * (1 - √(1 - (min a b / max a b) ^ 2)) + sg * max a b ^ 2 * ((min a b / max a b) ^ 2 * (1 - (min a b / max a b) ^ 2 / 5)) / 6 ≤ coulomb * (1 - √(1 - (1 / (p * q)) ^ 2)) + sg * h1 ^ 2 * ((1 / (p * q)) ^ 2 * (1 - (1 / (p * q)) ^ 2 / 5)) / 6
    generalize (min a b / max a b) ^ 2 = x, (1 / (p * q)) ^ 2 = y at x0 x2 x3
    --> x y : ℝ;  x0 : 0 ≤ x;  x2 : x ≤ y;  x3 : y ≤ 1
    --> ⊢ coulomb * (1 - √(1 - x)) + sg * max a b ^ 2 * (x * (1 - x / 5)) / 6 ≤ coulomb * (1 - √(1 - y)) + sg * h1 ^ 2 * (y * (1 - y / 5)) / 6
    have : 0 ≤ 1 - x / 5 := by linarith only [x2, x3]
    gcongr _ * (1 - √(1 - ?_)) + sg * ?_ ^ 2 * ?_ / 6 <;> nlinarith only [x0, x2, x3, x2.trans x3]
  --> c : ℕ
  --> ⊢ … ≤ th * A / (4 * a ^ 2) + base a b sg phi eps + (1 - eps) * wall v c (A / a ^ 2) (B / b ^ 2) - rho v
  have n : near ≤ th * A / (4 * a ^ 2) - coulomb / 2 / a - 2 * coulomb / max a b := by
    have w k := well_le (k := k) (mul_pos t0 A_pos) a00 la
    --> w : ∀ (k : ℝ), well (th * A) k a0 ≤ th * A / (4 * a ^ 2) - k / a
    have k : 2 * coulomb / max a b ≤ 2 * coulomb / a := by gcongr; /-> ⊢ a ≤ max a b -/ exact le_max_left _ _
    simp only [near, kA_eq, kap_eq]; split_ifs
    --> h✝ : 0 < h0
    --> ⊢ max (well (th * A) (coulomb / 2) a0 - 2 * coulomb / h0) (well (th * A) (5 * coulomb / 2) a0) ≤ …
    refine max_le (sub_le_sub (w _) (by gcongr)) ?_
    --> ⊢ well (th * A) (5 * coulomb / 2) a0 ≤ th * A / (4 * a ^ 2) - coulomb / 2 / a - 2 * coulomb / max a b
    all_goals linear_combination w (5 * coulomb / 2) + k
  have m : 2 * sg * min a0 b0 ^ 2 / (3 * h1) ≤ 2 * sg * min a b ^ 2 / (3 * max a b) := by gcongr
  have f : phi ^ 2 / (eps * (A * (max a b / a) ^ 2 + B * (max a b / b) ^ 2)) ≤ phi ^ 2 / (eps * lm) := by rw [hl]; /-> ⊢ phi ^ 2 / (eps * (A * (max a b / a) ^ 2 + B * (max a b / b) ^ 2)) ≤ phi ^ 2 / (eps * (A * p ^ 2 + B * q ^ 2)) -/ gcongr
  have w : barrier v c (kA / a1 ^ 2) (kB / b1 ^ 2) ≤ wall v c (A / a ^ 2) (B / b ^ 2) := by
    rw [barrier, wall, kA_eq, kB_eq]; split_ifs <;> gcongr
  unfold base
  --> ⊢ … ≤ th * A / (4 * a ^ 2) + (0.17 * (a + max a b) - coulomb / 2 / a - 2 * coulomb / max a b + 2 * sg * min a b ^ 2 / (3 * max a b) - phi ^ 2 / (eps * (A * (max a b / a) ^ 2 + B * (max a b / b) ^ 2))) + … - rho v
  linear_combination n + m + f + 0.17 * hh0 + 0.17 * la.le + mul_le_mul_of_nonneg_left w (sub_nonneg.2 e1)

lemma ae_box (a0 a1 b0 b1) : ∀ᵐ p ∂box a0 a1 b0 b1, p.1 ∈ Set.Ioc a0 a1 ∧ p.2 ∈ Set.Ioc b0 b1 ∧ p.1 ≠ p.2 :=
  (Measure.quasiMeasurePreserving_fst.ae (ae_restrict_mem measurableSet_Ioc)).and
    ((Measure.quasiMeasurePreserving_snd.ae (ae_restrict_mem measurableSet_Ioc)).and
      ((Measure.ae_prod_iff_ae_ae (measurableSet_eq_fun measurable_fst measurable_snd).compl).2
        (.of_forall fun a => ae_restrict_of_ae ((volume.ae_ne a).mono fun _ h => h.symm))))

variable {ψ : E → ℝ} {v : ℕ}

lemma Grid.inside (G : Grid v) (W : Waves v) (h : Test ψ) (hs : Sec v ψ) (hi : Integrable (ee h (rho v)) (box 0 endA 0 endB))
    (z : ∀ (c : Fin 2) i, ∀ n < count v c, cond2 v c n (fun p => W.cf (c, i) (uu h p)) = 0) : 0 ≤ ∫ p, ee h (rho v) p ∂box 0 endA 0 endB := by
  obtain ⟨ci, cs⟩ := grid_sum (G.ia.coarse G.fine0) (G.ib.coarse G.fine0) (f := ee h (rho v)) (by simp only [zero_mul, G.a0, G.b0]; /-> ⊢ Integrable (ee h (rho v)) (box 0 (ga (cells * fine)) 0 (gb (cells * fine))) -/ exact hi)
  --> ci : ∀ i ∈ range cells, ∀ j ∈ range cells, Integrable (ee h (rho v)) (box (ga (i * fine)) (ga ((i + 1) * fine)) (gb (j * fine)) (gb ((j + 1) * fine)))
  --> cs : ∫ (p : ℝ × ℝ), ee h (rho v) p ∂box (ga (0 * fine)) (ga (cells * fine)) (gb (0 * fine)) (gb (cells * fine)) = ∑ i ∈ range cells, ∑ j ∈ range cells, ∫ (p : ℝ × ℝ), ee h (rho v) p ∂box (ga (i * fine)) (ga ((i + 1) * fine)) (gb (j * fine)) (gb ((j + 1) * fine))
  simp only [zero_mul, G.a0, G.b0] at cs
  --> cs : ∫ (p : ℝ × ℝ), ee h (rho v) p ∂box 0 (ga (cells * fine)) 0 (gb (cells * fine)) = …
  have N {f : ℝ × ℝ → Sm} (c : CF f) {a b a' b'} := hiC (box a b a' b') _ (c.b c)
  --> N : ∀ {f : ℝ × ℝ → ↥Sm}, CF f → ∀ {a b a' b' : ℝ}, HI (box a b a' b') (fun t => (bM (f t)) (f t)) (∫ (x : ℝ × ℝ), (bM (f x)) (f x) ∂box a b a' b')
  have S {f : ℝ × ℝ → Sm} (c : CF f) {a b a' b'} : HI (nu.prod nu) (fun w => ∫ p, (f p).1 w ^ 2 ∂box a b a' b') (∫ p, bM (f p) (f p) ∂box a b a' b') := by
    have := hiC ((box a b a' b').prod (nu.prod nu)) _ (Continuous.fun_mul c c)
    --> this : HI ((box a b a' b').prod (nu.prod nu)) (fun i => ↑(f i.1) i.2 * ↑(f i.1) i.2) (∫ (x : (ℝ × ℝ) × ↑S2 × ↑S2), ↑(f x.1) x.2 * ↑(f x.1) x.2 ∂(box a b a' b').prod (nu.prod nu))
    exact this.right.cast (fun _ => by simp only [sq]) this.left.2.symm
  have pl (c : Fin 3) : 0 ≤ ∑ i ∈ range cells, ∑ j ∈ range cells, (kA * (1 - hardy j) * ∫ x, bM (W.P c (ua h x)) (W.P c (ua h x)) ∂cell i j +
      kB * ∫ x, bM (W.P c (ub h x)) (W.P c (ub h x)) ∂cell i j +
      ∑ p ∈ range fine, ∑ q ∈ range fine, pot v c i j p q * ∫ x, bM (W.P c (uu h x)) (W.P c (uu h x)) ∂subcell i j p q) := by
    refine HI.zero.le (HI.sum _ fun i _ => HI.sum _ fun j _ => (((S ((cf_ua h).P W c)).smul _).add ((S ((cf_ub h).P W c)).smul _)).add
      (HI.sum _ fun p _ => HI.sum _ fun q _ => (S ((cf_uu h).P W c)).smul _)) fun w => ?_
    --> w : ↑S2 × ↑S2  ⊢ (long)
    have p0 : W.P c 0 = 0 := by fin_cases c <;> simp [Waves.P, Waves.part, Waves.cf]
    refine G.plane c.2 (channel_c2 h W c w) (by simp [uu, p0]) (by simp [uu, p0]) ?_
    --> ⊢ ∀ n < count v ↑c, (cond2 v (↑c) n fun p => ↑(W.P c (uu h p)) w) = 0
    have k (c : Fin 2) n (hn : n < count v c) : cond2 v c n (fun p => (W.part c (uu h p)).1 w) = 0 := by
      have e a b : HI (cell a b) (fun p => ∑ i, (W.Y (c, i)).1 w * W.cf (c, i) (uu h p)) _ :=
        HI.sum _ fun i _ => (hiC _ (fun p => W.cf (c, i) (uu h p)) (((cf_uu h).b (.const _)).div_const _)).smul _
      --> e : ∀ (a b : ℕ), HI (cell a b) (fun p => ∑ i, ↑(W.Y (c, i)) w * W.cf (c, i) (uu h p)) (∑ i, ↑(W.Y (c, i)) w * ∫ (x : ℝ × ℝ), W.cf (c, i) (uu h x) ∂cell a b)
      trans ∑ i, (W.Y (c, i)).1 w * cond2 v c n fun p => W.cf (c, i) (uu h p); swap; /-> ⊢ (∑ i, ↑(W.Y (c, i)) w * cond2 v (↑c) n fun p => W.cf (c, i) (uu h p)) = 0 -/ simp [z c _ n hn]
      --> ⊢ … = ∑ i, ↑(W.Y (c, i)) w * cond2 v (↑c) n fun p => W.cf (c, i) (uu h p)
      simp only [cond2, part_val, mul_comm (W.cf _ _), (e _ _).2, mul_sum, sum_div]
      --> ⊢ ∑ x ∈ range (cells * cells), ∑ i, ell v (↑c) n x * ((↑(W.Y (c, i)) w * ∫ (x : ℝ × ℝ), W.cf (c, i) (uu h x) ∂cell (x / cells) (x % cells)) / (ha (x / cells) * hb (x % cells))) = ∑ x, ∑ i ∈ range (cells * cells), ↑(W.Y (c, x)) w * (ell v (↑c) n i * ((∫ (x_1 : ℝ × ℝ), W.cf (c, x) (uu h x_1) ∂cell (i / cells) (i % cells)) / (ha (i / cells) * hb (i % cells))))
      rw [sum_comm]; /-> ⊢ ∑ y, ∑ x ∈ range (cells * cells), ell v (↑c) n x * ((↑(W.Y (c, y)) w * ∫ (x : ℝ × ℝ), W.cf (c, y) (uu h x) ∂cell (x / cells) (x % cells)) / (ha (x / cells) * hb (x % cells))) = … -/ exact sum_congr rfl fun _ _ => sum_congr rfl fun _ _ => by ring
    fin_cases c; /-> p0 : W.P ((fun i => i) ⟨0, ⋯⟩) 0 = 0  ⊢ ∀ n < count v ↑((fun i => i) ⟨0, ⋯⟩), (cond2 v (↑((fun i => i) ⟨0, ⋯⟩)) n fun p => ↑(W.P ((fun i => i) ⟨0, ⋯⟩) (uu h p)) w) = 0 -/ exacts [k 0, k 1, by simp [G.none]]
  have hZ {a b a' b'} := hiC (box a b a' b') _ (cont_hrem h)
  --> hZ : ∀ {a b a' b' : ℝ}, HI (box a b a' b') (hrem h) (∫ (x : ℝ × ℝ), hrem h x ∂box a b a' b')
  have Z : 0 ≤ ∑ j ∈ range cells, ∑ i ∈ range cells, hardy j * A * ∫ x, hrem h x ∂cell i j := sum_nonneg fun j hj => by
    --> j : ℕ;  hj : j ∈ range cells
    --> ⊢ 0 ≤ ∑ i ∈ range cells, hardy j * A * ∫ (x : ℝ × ℝ), hrem h x ∂cell i j
    rw [← mul_sum]
    --> ⊢ 0 ≤ hardy j * A * ∑ i ∈ range cells, ∫ (x : ℝ × ℝ), hrem h x ∂cell i j
    refine mul_nonneg (mul_pos (G.th j (mem_range.1 hj)) A_pos).le (HI.zero.le (HI.sum _ fun i _ => hZ.right) fun b => ?_)
    --> b : ℝ  ⊢ 0 ≤ ∑ i ∈ range cells, ∫ (x : ℝ), hrem h (x, b) ∂seg (ga (i * fine)) (ga ((i + 1) * fine))
    have := cont_hrem h
    --> this : Continuous (hrem h)
    rw [← integral_finsetSum_measure fun i _ => (hiC _ fun a => hrem h (a, b)).1, ← (G.ia.coarse G.fine0).sum, zero_mul, G.a0]
    --> ⊢ 0 ≤ ∫ (a : ℝ), hrem h (a, b) ∂seg 0 (ga (cells * fine))
    exact hrem_nonneg h b (G.a0 ▸ G.ia.le (Nat.zero_le _) le_rfl)
  refine (add_nonneg (sum_nonneg (s := univ) fun c _ => pl c) Z).trans (le_of_le_of_eq ?_ cs.symm)
  clear pl cs Z
  rw [sum_comm (f := fun j i => hardy j * A * _), sum_comm, ← sum_add_distrib]; refine sum_le_sum fun i hi => ?_
  --> i : ℕ;  hi : i ∈ range cells  ⊢ (long)
  rw [sum_comm, ← sum_add_distrib]; refine sum_le_sum fun j hj => ?_
  --> j : ℕ;  hj : j ∈ range cells  ⊢ (long)
  have ci := ci i hi j hj
  --> ci : Integrable (ee h (rho v)) (box (ga (i * fine)) (ga ((i + 1) * fine)) (gb (j * fine)) (gb ((j + 1) * fine)))
  --> ⊢ (long)
  rw [mem_range] at hi hj
  --> hi : i < cells;  hj : j < cells  ⊢ (long)
  obtain ⟨si, ss⟩ := G.subcells hi hj ci
  --> si : ∀ p ∈ range fine, ∀ q ∈ range fine, Integrable (ee h (rho v)) (subcell i j p q)
  --> ss : ∫ (x : ℝ × ℝ), ee h (rho v) x ∂cell i j = ∑ p ∈ range fine, ∑ q ∈ range fine, ∫ (x : ℝ × ℝ), ee h (rho v) x ∂subcell i j p q
  --> ⊢ (long)
  refine le_of_le_of_eq ?_ ss.symm
  simp only [(G.subcells hi hj hZ.1).2, fun c => (G.subcells hi hj (N ((cf_ua h).P W c)).1).2,
    fun c => (G.subcells hi hj (N ((cf_ub h).P W c)).1).2, mul_sum, ← sum_add_distrib]
  rw [sum_comm, ← sum_add_distrib]; refine sum_le_sum fun p hp => ?_
  --> p : ℕ;  hp : p ∈ range fine  ⊢ (long)
  rw [sum_comm, ← sum_add_distrib]; refine sum_le_sum fun q hq => ?_
  --> q : ℕ;  hq : q ∈ range fine
  --> ⊢ ∑ x, (kA * (1 - hardy j) * ∫ (x_1 : ℝ × ℝ), (bM (W.P x (ua h x_1))) (W.P x (ua h x_1)) ∂subcell i j p q + kB * ∫ (x_1 : ℝ × ℝ), (bM (W.P x (ub h x_1))) (W.P x (ub h x_1)) ∂subcell i j p q + pot v (↑x) i j p q * ∫ (x_1 : ℝ × ℝ), (bM (W.P x (uu h x_1))) (W.P x (uu h x_1)) ∂subcell i j p q) + hardy j * A * ∫ (x : ℝ × ℝ), hrem h x ∂subcell i j p q ≤ ∫ (x : ℝ × ℝ), ee h (rho v) x ∂subcell i j p q
  refine ((HI.sum _ fun c _ => (((N ((cf_ua h).P W c)).smul _).add ((N ((cf_ub h).P W c)).smul _)).add
    ((N ((cf_uu h).P W c)).smul _)).add (hZ.smul _)).ae_le ⟨si p hp q hq, rfl⟩ ((ae_box _ _ _ _).mono ?_)
  --> ⊢ ∀ (x : ℝ × ℝ), x.1 ∈ Set.Ioc (ga (i * fine + p)) (ga (i * fine + p + 1)) ∧ x.2 ∈ Set.Ioc (gb (j * fine + q)) (gb (j * fine + q + 1)) ∧ x.1 ≠ x.2 → ∑ i_1, (kA * (1 - hardy j) * (bM (W.P i_1 (ua h x))) (W.P i_1 (ua h x)) + kB * (bM (W.P i_1 (ub h x))) (W.P i_1 (ub h x)) + pot v (↑i_1) i j p q * (bM (W.P i_1 (uu h x))) (W.P i_1 (uu h x))) + hardy j * A * hrem h x ≤ ee h (rho v) x
  rintro ⟨a, b⟩ ⟨ma, mb, ne⟩
  --> a b : ℝ;  ma : (a, b).1 ∈ Set.Ioc (ga (i * fine + p)) (ga (i * fine + p + 1))
  --> mb : (a, b).2 ∈ Set.Ioc (gb (j * fine + q)) (gb (j * fine + q + 1));  ne : (a, b).1 ≠ (a, b).2
  --> ⊢ ∑ i_1, (kA * (1 - hardy j) * (bM (W.P i_1 (ua h (a, b)))) (W.P i_1 (ua h (a, b))) + kB * (bM (W.P i_1 (ub h (a, b)))) (W.P i_1 (ub h (a, b))) + pot v (↑i_1) i j p q * (bM (W.P i_1 (uu h (a, b)))) (W.P i_1 (uu h (a, b)))) + hardy j * A * hrem h (a, b) ≤ ee h (rho v) (a, b)
  rw [mem_range] at hp hq
  --> hp : p < fine;  hq : q < fine
  have a0 : 0 ≤ ga (i * fine + p) := G.a0 ▸ G.ia.le (Nat.zero_le _) (by nlinarith only [hi, hp])
  have b0 : 0 ≤ gb (j * fine + q) := G.b0 ▸ G.ib.le (Nat.zero_le _) (by nlinarith only [hj, hq])
  have pa : 0 < a := a0.trans_lt ma.1; have pb : 0 < b := b0.trans_lt mb.1
  obtain ⟨sg, f, t, s0, s1, t0, t1, hf, cb⟩ := cellBound_le (a := a) (b := b) v (G.th j hj) a0 b0 ma mb
  --> sg f t : ℝ;  s0 : 0 ≤ sg;  s1 : sg ≤ 85e-3;  t0 : 0 < t;  t1 : t ≤ 1
  --> hf : field sg (max a b) (min a b / max a b) ≤ f
  --> cb : ∀ (c : ℕ), cellBound v c (hardy j) (ga (i * fine + p)) (ga (i * fine + p + 1)) (gb (j * fine + q)) (gb (j * fine + q + 1)) ≤ hardy j * A / (4 * a ^ 2) + base a b sg f t + (1 - t) * wall v c (A / a ^ 2) (B / b ^ 2) - rho v
  have e1 := ee_bound h pa pb ne s0 s1 t0 hf (rho v)
  --> e1 : A * (bM (ua h (a, b))) (ua h (a, b)) + B * (bM (ub h (a, b))) (ub h (a, b)) + (1 - t) * ((KK (A / a ^ 2) (B / b ^ 2)) (uu h (a, b))) (uu h (a, b)) + (base a b sg f t - rho v) * (bM (uu h (a, b))) (uu h (a, b)) ≤ ee h (rho v) (a, b)
  have e2 := mul_le_mul_of_nonneg_left ((W.split (uu h (a, b))).2 _ _ (div_pos A_pos (pow_pos pa 2)) (div_pos B_pos (pow_pos pb 2))
    (Submodule.smul_mem _ _ fun R hR w => by simpa [zz_val, pt, act, turnS_val] using hs R hR (pt (a, b) w))) (sub_nonneg.2 t1)
  --> e2 : (1 - t) * ∑ c, wall v (↑c) (A / a ^ 2) (B / b ^ 2) * (bM (W.P c (uu h (a, b)))) (W.P c (uu h (a, b))) ≤ (1 - t) * ((KK (A / a ^ 2) (B / b ^ 2)) (uu h (a, b))) (uu h (a, b))
  have e3 (c : Fin 3) := mul_le_mul_of_nonneg_right (cb c) (b_nonneg (W.P c (uu h (a, b))))
  --> e3 : ∀ (c : Fin 3), cellBound v (↑c) (hardy j) (ga (i * fine + p)) (ga (i * fine + p + 1)) (gb (j * fine + q)) (gb (j * fine + q + 1)) * (bM (W.P c (uu h (a, b)))) (W.P c (uu h (a, b))) ≤ (hardy j * A / (4 * a ^ 2) + base a b sg f t + (1 - t) * wall v (↑c) (A / a ^ 2) (B / b ^ 2) - rho v) * (bM (W.P c (uu h (a, b)))) (W.P c (uu h (a, b)))
  rw [hrem_eq h pa, (W.split (uu h _)).1, (W.split (ua h _)).1]
  --> ⊢ … + hardy j * A * (∑ c, (bM (W.P c (ua h (a, b)))) (W.P c (ua h (a, b))) - (∑ c, (bM (W.P c (uu h (a, b)))) (W.P c (uu h (a, b)))) / (4 * a ^ 2)) ≤ ee h (rho v) (a, b)
  rw [(W.split (uu h _)).1, (W.split (ua h _)).1, (W.split (ub h _)).1] at e1
  --> e1 : A * ∑ c, (bM (W.P c (ua h (a, b)))) (W.P c (ua h (a, b))) + B * ∑ c, (bM (W.P c (ub h (a, b)))) (W.P c (ub h (a, b))) + … + (base a b sg f t - rho v) * ∑ c, (bM (W.P c (uu h (a, b)))) (W.P c (uu h (a, b))) ≤ ee h (rho v) (a, b)
  simp only [Fin.sum_univ_three, pot, kA_eq, kB_eq] at e1 e2 ⊢
  --> e2 : (1 - t) * (wall v (↑0) (A / a ^ 2) (B / b ^ 2) * (bM (W.P 0 (uu h (a, b)))) (W.P 0 (uu h (a, b))) + wall v (↑1) (A / a ^ 2) (B / b ^ 2) * (bM (W.P 1 (uu h (a, b)))) (W.P 1 (uu h (a, b))) + wall v (↑2) (A / a ^ 2) (B / b ^ 2) * (bM (W.P 2 (uu h (a, b)))) (W.P 2 (uu h (a, b)))) ≤ …
  --> ⊢ (long)
  linear_combination e1 + e2 + e3 0 + e3 1 + e3 2

lemma Grid.nonneg (G : Grid v) (W : Waves v) (h : Test ψ) (hs : Sec v ψ)
    (z : ∀ (c : Fin 2) i, ∀ n < count v c, cond2 v c n (fun p => W.cf (c, i) (uu h p)) = 0) : 0 ≤ Q (rho v) ψ ψ := by
  obtain ⟨R, ⟨hi, he⟩, Ra, Rb⟩ := ((hi_ee h (rho v)).and ((eventually_ge_atTop endA).and (eventually_ge_atTop endB))).exists
  --> R : ℝ;  hi : Integrable (ee h (rho v)) (box 0 R 0 R)
  --> he : ∫ (x : ℝ × ℝ), ee h (rho v) x ∂box 0 R 0 R = Q (rho v) ψ ψ;  Ra : endA ≤ R;  Rb : endB ≤ R
  have a0 : 0 < endA := G.a0 ▸ G.ia.lt (mul_pos G.cells0 G.fine0) le_rfl
  have b0 : 0 < endB := G.b0 ▸ G.ib.lt (mul_pos G.cells0 G.fine0) le_rfl
  have sp : box 0 R 0 R = box 0 endA 0 endB + box 0 endA endB R + box endA R 0 R := by
    rw [← Measure.prod_add, ← seg_add b0.le Rb, ← Measure.add_prod, ← seg_add a0.le Ra]
  rw [sp] at hi he
  --> hi : Integrable (ee h (rho v)) (box 0 endA 0 endB + box 0 endA endB R + box endA R 0 R)
  --> he : ∫ (x : ℝ × ℝ), ee h (rho v) x ∂(box 0 endA 0 endB + box 0 endA endB R + box endA R 0 R) = Q (rho v) ψ ψ
  obtain ⟨i12, i3⟩ := integrable_add_measure.1 hi
  --> i12 : Integrable (ee h (rho v)) (box 0 endA 0 endB + box 0 endA endB R)
  --> i3 : Integrable (ee h (rho v)) (box endA R 0 R)
  obtain ⟨i1, i2⟩ := integrable_add_measure.1 i12
  --> i1 : Integrable (ee h (rho v)) (box 0 endA 0 endB)
  --> i2 : Integrable (ee h (rho v)) (box 0 endA endB R)
  rw [← he, integral_add_measure i12 i3, integral_add_measure i1 i2]
  --> ⊢ 0 ≤ ∫ (x : ℝ × ℝ), ee h (rho v) x ∂box 0 endA 0 endB + ∫ (x : ℝ × ℝ), ee h (rho v) x ∂box 0 endA endB R + ∫ (x : ℝ × ℝ), ee h (rho v) x ∂box endA R 0 R
  have := A_pos; have := B_pos; have := k_nonneg
  --> this✝¹ : 0 < A;  this✝ : 0 < B;  this : 0 ≤ coulomb
  have far := G.far
  --> far : rho v + kap ^ 2 / (kA + kB) < min (0.34 * endA - 5 * kap / 2 / endA) (0.17 * endB - 2 * kap / endB - kap ^ 2 / (4 * kA))
  rw [kA_eq, kB_eq, kap_eq, lt_min_iff] at far
  --> far : rho v + coulomb ^ 2 / (A + B) < 0.34 * endA - 5 * coulomb / 2 / endA ∧ rho v + coulomb ^ 2 / (A + B) < 0.17 * endB - 2 * coulomb / endB - coulomb ^ 2 / (4 * A)
  have low {a b c} (pa : 0 < a) (pb : 0 < b) (ne : a ≠ b)
      (hc : c ≤ 0.17 * (a + max a b) - coulomb / 2 / a - 2 * coulomb / max a b - coulomb ^ 2 / (A + B) - rho v) :
      A * bM (ua h (a, b)) (ua h (a, b)) + c * bM (uu h (a, b)) (uu h (a, b)) ≤ ee h (rho v) (a, b) := by
    have e := ee_bound h (p := coulomb) pa pb ne le_rfl (by norm_num) one_pos
      (by simp [field, kap_eq, mul_sub]; positivity) (rho v)
    --> e : A * (bM (ua h (a, b))) (ua h (a, b)) + B * (bM (ub h (a, b))) (ub h (a, b)) + (1 - 1) * ((KK (A / a ^ 2) (B / b ^ 2)) (uu h (a, b))) (uu h (a, b)) + (base a b 0 coulomb 1 - rho v) * (bM (uu h (a, b))) (uu h (a, b)) ≤ ee h (rho v) (a, b)
    have : coulomb ^ 2 / (1 * (A * (max a b / a) ^ 2 + B * (max a b / b) ^ 2)) ≤ coulomb ^ 2 / (1 * (A * 1 ^ 2 + B * 1 ^ 2)) := by
      gcongr; /-> ⊢ 1 ≤ max a b / a -/ exacts [(one_le_div pa).2 (le_max_left _ _), (one_le_div pb).2 (le_max_right _ _)]
    have : c ≤ base a b 0 coulomb 1 - rho v := by unfold base; /-> ⊢ c ≤ 0.17 * (a + max a b) - coulomb / 2 / a - 2 * coulomb / max a b + 2 * 0 * min a b ^ 2 / (3 * max a b) - coulomb ^ 2 / (1 * (A * (max a b / a) ^ 2 + B * (max a b / b) ^ 2)) - rho v -/ linear_combination hc + this
    linear_combination e + mul_le_mul_of_nonneg_right this (b_nonneg (uu h (a, b))) + mul_nonneg B_pos.le (b_nonneg (ub h (a, b)))
  refine add_nonneg (add_nonneg (G.inside W h hs i1 z) ?_) (integral_nonneg_of_ae ((ae_box _ _ _ _).mono ?_))
  --> ⊢ 0 ≤ ∫ (x : ℝ × ℝ), ee h (rho v) x ∂box 0 endA endB R
  · have hZ := hiC (box 0 endA endB R) _ (cont_hrem h)
    --> hZ : HI (box 0 endA endB R) (hrem h) (∫ (x : ℝ × ℝ), hrem h x ∂box 0 endA endB R)
    refine (mul_nonneg A_pos.le (HI.zero.le hZ.right fun b => hrem_nonneg h b a0.le)).trans ((hZ.smul A).ae_le ⟨i2, rfl⟩ ((ae_box _ _ _ _).mono ?_))
    --> ⊢ ∀ (x : ℝ × ℝ), x.1 ∈ Set.Ioc 0 endA ∧ x.2 ∈ Set.Ioc endB R ∧ x.1 ≠ x.2 → A * hrem h x ≤ ee h (rho v) x
    rintro ⟨a, b⟩ ⟨⟨pa : 0 < a, -⟩, ⟨lb : endB < b, -⟩, ne⟩
    --> a b : ℝ;  pa : 0 < a;  ne : (a, b).1 ≠ (a, b).2;  lb : endB < b
    --> ⊢ A * hrem h (a, b) ≤ ee h (rho v) (a, b)
    have m : endB ≤ max a b := le_max_of_le_right lb.le
    have k : 2 * coulomb / max a b ≤ 2 * coulomb / endB := by gcongr
    have w := well_le (k := coulomb / 2) A_pos le_rfl pa
    --> w : well A (coulomb / 2) 0 ≤ A / (4 * a ^ 2) - coulomb / 2 / a
    rw [well, if_neg (by linarith)] at w
    --> w : -((coulomb / 2) ^ 2 / A) ≤ A / (4 * a ^ 2) - coulomb / 2 / a
    rw [hrem_eq h pa]
    --> ⊢ A * ((bM (ua h (a, b))) (ua h (a, b)) - (bM (uu h (a, b))) (uu h (a, b)) / (4 * a ^ 2)) ≤ ee h (rho v) (a, b)
    linear_combination low (c := -(A / (4 * a ^ 2))) pa (b0.trans lb) ne
      (by linear_combination far.2.le + w + 0.17 * m + 0.17 * pa.le + k)
  --> ⊢ ∀ (x : ℝ × ℝ), x.1 ∈ Set.Ioc endA R ∧ x.2 ∈ Set.Ioc 0 R ∧ x.1 ≠ x.2 → 0 x ≤ ee h (rho v) x
  · rintro ⟨a, b⟩ ⟨⟨la : endA < a, -⟩, ⟨pb : 0 < b, -⟩, ne⟩
    --> a b : ℝ;  la : endA < a;  ne : (a, b).1 ≠ (a, b).2;  pb : 0 < b  ⊢ 0 (a, b) ≤ ee h (rho v) (a, b)
    have m : endA ≤ max a b := le_max_of_le_left la.le
    refine le_trans (by simpa using mul_nonneg A_pos.le (b_nonneg _)) (low (c := 0) (a0.trans la) pb ne ?_)
    --> ⊢ 0 ≤ 0.17 * (a + max a b) - coulomb / 2 / a - 2 * coulomb / max a b - coulomb ^ 2 / (A + B) - rho v
    have k : 2 * coulomb / max a b + coulomb / 2 / a ≤ 2 * coulomb / endA + coulomb / 2 / endA := by gcongr
    linear_combination far.1.le + 0.17 * m + 0.17 * la.le + k

/-- At most `(count v 0 + count v 1) * (2 * v + 1)` levels of the sector lie below `rho v`. -/
theorem Grid.count_le (G : Grid v) (hv : v < 2) {ι : Type} [Fintype ι] (hb : Below Test v ι (rho v)) :
    Fintype.card ι ≤ (count v 0 + count v 1) * (2 * v + 1) := by
  obtain ⟨W⟩ := exists_waves hv
  --> W : Waves v
  obtain ⟨φ, h, hs, neg⟩ := hb
  --> φ : ι → E → ℝ;  h : ∀ (i : ι), Test (φ i);  hs : ∀ (i : ι), Sec v (φ i)
  --> neg : ∀ (c : ι → ℝ), c ≠ 0 → Q (rho v) (comb c φ) (comb c φ) < 0
  by_contra! lt
  --> lt : (count v 0 + count v 1) * (2 * v + 1) < Fintype.card ι  ⊢ False
  let T : Matrix ((Σ c : Fin 2, Fin (count v c)) × Fin (2 * v + 1)) ι ℝ := fun k i => cond2 v k.1.1 k.1.2 fun p => W.cf (k.1.1, k.2) (uu (h i) p)
  obtain ⟨x, hx, x0⟩ := Submodule.exists_mem_ne_zero_of_ne_bot (LinearMap.ker_ne_bot_of_finrank_lt (f := T.mulVecLin) (by simpa using lt))
  --> x : ι → ℝ;  hx : x ∈ T.mulVecLin.ker;  x0 : x ≠ 0
  refine (neg x x0).not_ge (G.nonneg W (test_comb h x) (sec_comb hs x) fun c j n hn => ?_)
  --> c : Fin 2;  j : Fin (2 * v + 1);  n : ℕ;  hn : n < count v ↑c
  --> ⊢ (cond2 v (↑c) n fun p => W.cf (c, j) (uu ⋯ p)) = 0
  refine Eq.trans ?_ (show ∑ i, T (⟨c, n, hn⟩, j) i * x i = 0 from congrFun (LinearMap.mem_ker.1 hx) _)
  --> ⊢ (cond2 v (↑c) n fun p => W.cf (c, j) (uu ⋯ p)) = ∑ i, T (⟨c, ⟨n, hn⟩⟩, j) i * x i
  have l p : W.cf (c, j) (uu (test_comb h x) p) = ∑ i, x i * W.cf (c, j) (uu (h i) p) := by
    rw [show uu (test_comb h x) p = ∑ i, x i • uu (h i) p by ext w; /-> w : M  ⊢ ↑(uu ⋯ p) w = ↑(∑ i, x i • uu ⋯ p) w -/ simp [uu, zz_val, comb, mul_sum, mul_left_comm]]
    --> ⊢ W.cf (c, j) (∑ i, x i • uu ⋯ p) = ∑ i, x i * W.cf (c, j) (uu ⋯ p)
    simp [Waves.cf, sum_div, mul_div_assoc]
  have e a b : HI (cell a b) (fun p => ∑ i, x i * W.cf (c, j) (uu (h i) p)) _ :=
    HI.sum _ fun i _ => (hiC _ (fun p => W.cf (c, j) (uu (h i) p)) (((cf_uu _).b (.const _)).div_const _)).smul _
  --> e : ∀ (a b : ℕ), HI (cell a b) (fun p => ∑ i, x i * W.cf (c, j) (uu ⋯ p)) (∑ i, x i * ∫ (x : ℝ × ℝ), W.cf (c, j) (uu ⋯ x) ∂cell a b)
  simp only [T, cond2, l, (e _ _).2, mul_sum, sum_div, sum_mul]
  --> ⊢ ∑ x_1 ∈ range (cells * cells), ∑ i, ell v (↑c) n x_1 * ((x i * ∫ (x : ℝ × ℝ), W.cf (c, j) (uu ⋯ x) ∂cell (x_1 / cells) (x_1 % cells)) / (ha (x_1 / cells) * hb (x_1 % cells))) = ∑ x_1, ∑ i ∈ range (cells * cells), ell v (↑c) n i * ((∫ (x : ℝ × ℝ), W.cf (c, j) (uu ⋯ x) ∂cell (i / cells) (i % cells)) / (ha (i / cells) * hb (i % cells))) * x x_1
  rw [sum_comm]; /-> ⊢ ∑ y, ∑ x_1 ∈ range (cells * cells), ell v (↑c) n x_1 * ((x y * …) / …) = … -/ exact sum_congr rfl fun _ _ => sum_congr rfl fun _ _ => by ring
end

/-! ## The sums of `numerics.py` are the integrals of the trial functions -/

section
open Finset Numerics

lemma reindex {n n' : ℕ} {m m' : ℕ → ℕ} {f g : ℕ → ℕ → ℝ} (p q p' q' : ℕ → ℕ → ℕ)
    (h : ∀ i < n, ∀ j < m i, f i j ≠ 0 → (p i j < n' ∧ q i j < m' (p i j) ∧ p' (p i j) (q i j) = i ∧ q' (p i j) (q i j) = j) ∧ f i j = g (p i j) (q i j))
    (k : ∀ i < n', ∀ j < m' i, g i j ≠ 0 → (p' i j < n ∧ q' i j < m (p' i j) ∧ p (p' i j) (q' i j) = i ∧ q (p' i j) (q' i j) = j) ∧ f (p' i j) (q' i j) = g i j) :
    ∑ i ∈ range n, ∑ j ∈ range (m i), f i j = ∑ i ∈ range n', ∑ j ∈ range (m' i), g i j := by
  rw [sum_sigma', sum_sigma', ← sum_filter_ne_zero, ← sum_filter_ne_zero (Finset.sigma _ _)]
  --> ⊢ ∑ x ∈ (range n).sigma fun i => range (m i) with f x.fst x.snd ≠ 0, f x.fst x.snd = ∑ x ∈ (range n').sigma fun i => range (m' i) with g x.fst x.snd ≠ 0, g x.fst x.snd
  refine sum_nbij' (fun x => ⟨p x.1 x.2, q x.1 x.2⟩) (fun x => ⟨p' x.1 x.2, q' x.1 x.2⟩) ?_ ?_ ?_ ?_ ?_ <;>
    simp only [mem_filter, mem_sigma, mem_range] <;> rintro ⟨i, j⟩ ⟨⟨a, b⟩, c⟩
  --> i j : ℕ;  c : f ⟨i, j⟩.fst ⟨i, j⟩.snd ≠ 0;  a : ⟨i, j⟩.fst < n;  b : ⟨i, j⟩.snd < m ⟨i, j⟩.fst
  --> ⊢ (p ⟨i, j⟩.fst ⟨i, j⟩.snd < n' ∧ q ⟨i, j⟩.fst ⟨i, j⟩.snd < m' (p ⟨i, j⟩.fst ⟨i, j⟩.snd)) ∧ g (p ⟨i, j⟩.fst ⟨i, j⟩.snd) (q ⟨i, j⟩.fst ⟨i, j⟩.snd) ≠ 0
  · have := h i a j b c; /-> this : (p i j < n' ∧ q i j < m' (p i j) ∧ p' (p i j) (q i j) = i ∧ q' (p i j) (q i j) = j) ∧ f i j = g (p i j) (q i j) -/ exact ⟨⟨this.1.1, this.1.2.1⟩, this.2 ▸ c⟩
  --> i j : ℕ;  c : g ⟨i, j⟩.fst ⟨i, j⟩.snd ≠ 0;  a : ⟨i, j⟩.fst < n';  b : ⟨i, j⟩.snd < m' ⟨i, j⟩.fst
  --> ⊢ (p' ⟨i, j⟩.fst ⟨i, j⟩.snd < n ∧ q' ⟨i, j⟩.fst ⟨i, j⟩.snd < m (p' ⟨i, j⟩.fst ⟨i, j⟩.snd)) ∧ f (p' ⟨i, j⟩.fst ⟨i, j⟩.snd) (q' ⟨i, j⟩.fst ⟨i, j⟩.snd) ≠ 0
  · have := k i a j b c; /-> this : (p' i j < n ∧ q' i j < m (p' i j) ∧ p (p' i j) (q' i j) = i ∧ q (p' i j) (q' i j) = j) ∧ f (p' i j) (q' i j) = g i j -/ exact ⟨⟨this.1.1, this.1.2.1⟩, this.2 ▸ c⟩
  --> i j : ℕ;  c : f ⟨i, j⟩.fst ⟨i, j⟩.snd ≠ 0;  a : ⟨i, j⟩.fst < n;  b : ⟨i, j⟩.snd < m ⟨i, j⟩.fst
  --> ⊢ ⟨p' (p ⟨i, j⟩.fst ⟨i, j⟩.snd) (q ⟨i, j⟩.fst ⟨i, j⟩.snd), q' (p ⟨i, j⟩.fst ⟨i, j⟩.snd) (q ⟨i, j⟩.fst ⟨i, j⟩.snd)⟩ = ⟨i, j⟩
  · simp only [(h i a j b c).1]
  --> i j : ℕ;  c : g ⟨i, j⟩.fst ⟨i, j⟩.snd ≠ 0;  a : ⟨i, j⟩.fst < n';  b : ⟨i, j⟩.snd < m' ⟨i, j⟩.fst
  --> ⊢ ⟨p (p' ⟨i, j⟩.fst ⟨i, j⟩.snd) (q' ⟨i, j⟩.fst ⟨i, j⟩.snd), q (p' ⟨i, j⟩.fst ⟨i, j⟩.snd) (q' ⟨i, j⟩.fst ⟨i, j⟩.snd)⟩ = ⟨i, j⟩
  · simp only [(k i a j b c).1]
  --> i j : ℕ;  c : f ⟨i, j⟩.fst ⟨i, j⟩.snd ≠ 0;  a : ⟨i, j⟩.fst < n;  b : ⟨i, j⟩.snd < m ⟨i, j⟩.fst
  --> ⊢ f ⟨i, j⟩.fst ⟨i, j⟩.snd = g (p ⟨i, j⟩.fst ⟨i, j⟩.snd) (q ⟨i, j⟩.fst ⟨i, j⟩.snd)
  · exact (h i a j b c).2

/-- `c` has the coefficients of the polynomial `F`, of degree below `N` and parity `e`. -/
structure Rep (N e : ℕ) (c : ℕ → ℕ → ℝ) (F : E → ℝ) : Prop where
  supp : ∀ i j, ¬(i + j < N ∧ j % 2 = e % 2) → c i j = 0
  val : ∀ x, F x = ∑ i ∈ range N, ∑ j ∈ range N, c i j * (X x ^ i * Y x ^ j)

section
variable {N e : ℕ} {c d : ℕ → ℕ → ℝ} {F G : E → ℝ}
lemma Rep.add (h : Rep N e c F) (k : Rep N e d G) : Rep N e (fun i j => c i j + d i j) fun x => F x + G x :=
  ⟨fun i j n => by simp [h.1 i j n, k.1 i j n], fun x => by simp [h.2, k.2, add_mul, sum_add_distrib]⟩
lemma Rep.smul (h : Rep N e c F) (t : ℝ) : Rep N e (fun i j => t * c i j) fun x => t * F x :=
  ⟨fun i j n => by simp [h.1 i j n], fun x => by simp [h.2, mul_sum, mul_assoc]⟩
lemma Rep.neg (h : Rep N e c F) : Rep N e (fun i j => -c i j) fun x => -F x := by simpa using h.smul (-1)
lemma Rep.sub (h : Rep N e c F) (k : Rep N e d G) : Rep N e (fun i j => c i j - d i j) fun x => F x - G x := h.add k.neg
lemma Rep.div (h : Rep N e c F) (t : ℝ) : Rep N e (fun i j => c i j / t) fun x => F x / t := by simpa only [inv_mul_eq_div] using h.smul t⁻¹
lemma Rep.cl (h : Rep N e c F) : Cl false 0 F :=
  funext h.2 ▸ .sum _ fun i _ => .sum _ fun j _ => ((cl_X.pow i).lmul (cl_Y.pow j)).smul _
lemma Rep.ne (h : Rep N e c F) {i j} (n : c i j ≠ 0) : i + j < N ∧ j % 2 = e % 2 := not_imp_comm.1 (h.1 i j) n
end

def PP (g c p q : ℕ) (x : E) : ℝ :=
  ∑ i ∈ range (degree (owner g)), ∑ j ∈ range (degree (owner g)), coefA g c i j * (dpow i p (X x) * dpow j q (Y x))
lemma ad_PP (g c) : AD (PP g c) := fun p q => ⟨.sum _ fun i _ => .sum _ fun j _ => (ad_mono i j p q).1.smul _, fun x hx =>
  (Gr.sum _ fun i _ => Gr.sum _ fun j _ => ((ad_mono i j p q).2 x hx).smul _).to fun k => by
    --> ⊢ ∑ i ∈ range (degree (owner g)), ∑ i_1 ∈ range (degree (owner g)), coefA g c i i_1 * (((cx k - 2⁻¹ * X x) * (fun p q x => dpow i p (X x) * dpow i_1 q (Y x)) (p + 1) q x + (cz k - 2⁻¹ * Y x) * (fun p q x => dpow i p (X x) * dpow i_1 q (Y x)) p (q + 1) x) / s x) = ((cx k - 2⁻¹ * X x) * PP g c (p + 1) q x + (cz k - 2⁻¹ * Y x) * PP g c p (q + 1) x) / s x
    simp only [PP, mul_sum, ← sum_add_distrib, sum_div]; exact sum_congr rfl fun _ _ => sum_congr rfl fun _ _ => by ring⟩

lemma rep_sten {g c a b p q e : ℕ} (h : a + b ≤ p + q + 3 ∧ (c + b + q) % 2 = e % 2) :
    Rep (degree (owner g) + 3) (parity (owner g) + e) (fun i j => sten g c a b p q i j) fun x => X x ^ a * Y x ^ b * PP g c p q x := by
  have nz {i j} (n : coefA g c i j ≠ 0) := (ite_ne_right_iff.1 n).1
  --> nz : ∀ {i j : ℕ}, coefA g c i j ≠ 0 → i + j < degree (owner g) ∧ j % 2 = (parity (owner g) + c) % 2
  have nz' {i j} (n : sten g c a b p q i j ≠ 0) := And.imp_right (fun h => nz (right_ne_zero_of_mul h)) (ite_ne_right_iff.1 n)
  --> nz' : ∀ {i j : ℕ}, sten g c a b p q i j ≠ 0 → (a ≤ i ∧ b ≤ j) ∧ i - a + p + (j - b + q) < degree (owner g) ∧ (j - b + q) % 2 = (parity (owner g) + c) % 2
  refine ⟨fun i j => not_imp_comm.1 fun n => by have := nz' n; omega, fun x => ?_⟩
  --> x : E
  --> ⊢ X x ^ a * Y x ^ b * PP g c p q x = ∑ i ∈ range (degree (owner g) + 3), ∑ j ∈ range (degree (owner g) + 3), sten g c a b p q i j * (X x ^ i * Y x ^ j)
  simp only [PP, mul_sum]
  --> ⊢ ∑ x_1 ∈ range (degree (owner g)), ∑ i ∈ range (degree (owner g)), X x ^ a * Y x ^ b * (coefA g c x_1 i * (dpow x_1 p (X x) * dpow i q (Y x))) = …
  have key i j (hi : p ≤ i) (hj : q ≤ j) : X x ^ a * Y x ^ b * (coefA g c i j * (dpow i p (X x) * dpow j q (Y x))) =
      sten g c a b p q (i - p + a) (j - q + b) * (X x ^ (i - p + a) * Y x ^ (j - q + b)) := by
    rw [sten, if_pos (by omega)]
    --> ⊢ … = ↑((∏ l ∈ range p, (i - p + a - a + p - l)) * ∏ l ∈ range q, (j - q + b - b + q - l)) * coefA g c (i - p + a - a + p) (j - q + b - b + q) * …
    simp only [Nat.add_sub_cancel, Nat.sub_add_cancel hi, Nat.sub_add_cancel hj, dpow, Nat.descFactorial_eq_prod_range, Nat.cast_mul]; /-> ⊢ X x ^ a * Y x ^ b * (coefA g c i j * (↑(∏ i_1 ∈ range p, (i - i_1)) * X x ^ (i - p) * (↑(∏ i ∈ range q, (j - i)) * Y x ^ (j - q)))) = ↑(∏ i_1 ∈ range p, (i - i_1)) * ↑(∏ i ∈ range q, (j - i)) * coefA g c i j * … -/ ring
  refine reindex (fun i _ => i - p + a) (fun _ j => j - q + b) (fun i _ => i - a + p) (fun _ j => j - b + q) (fun i _ j _ n => ?_) fun i _ j _ n => ?_
  --> i : ℕ;  x✝¹ : i < degree (owner g);  j : ℕ;  x✝ : j < degree (owner g)
  --> n : X x ^ a * Y x ^ b * (coefA g c i j * (dpow i p (X x) * dpow j q (Y x))) ≠ 0
  --> ⊢ (i - p + a < degree (owner g) + 3 ∧ j - q + b < degree (owner g) + 3 ∧ i - p + a - a + p = i ∧ j - q + b - b + q = j) ∧ X x ^ a * Y x ^ b * (coefA g c i j * (dpow i p (X x) * dpow j q (Y x))) = sten g c a b p q (i - p + a) (j - q + b) * (X x ^ (i - p + a) * Y x ^ (j - q + b))
  · simp only [dpow, mul_ne_zero_iff, Nat.cast_ne_zero] at n
    --> n : (X x ^ a ≠ 0 ∧ Y x ^ b ≠ 0) ∧ coefA g c i j ≠ 0 ∧ (i.descFactorial p ≠ 0 ∧ X x ^ (i - p) ≠ 0) ∧ j.descFactorial q ≠ 0 ∧ Y x ^ (j - q) ≠ 0
    have := nz n.2.1; have u := mt Nat.descFactorial_of_lt n.2.2.1.1; have w := mt Nat.descFactorial_of_lt n.2.2.2.1
    --> this : i + j < degree (owner g) ∧ j % 2 = (parity (owner g) + c) % 2;  u : ¬i < p;  w : ¬j < q
    clear n; exact ⟨by omega, key i j (by omega) (by omega)⟩
  --> i : ℕ;  x✝¹ : i < degree (owner g) + 3;  j : ℕ;  x✝ : j < degree (owner g) + 3
  --> n : sten g c a b p q i j * (X x ^ i * Y x ^ j) ≠ 0
  --> ⊢ (i - a + p < degree (owner g) ∧ j - b + q < degree (owner g) ∧ i - a + p - p + a = i ∧ j - b + q - q + b = j) ∧ X x ^ a * Y x ^ b * (coefA g c (i - a + p) (j - b + q) * (dpow (i - a + p) p (X x) * dpow (j - b + q) q (Y x))) = …
  · have := nz' (left_ne_zero_of_mul n)
    --> this : (a ≤ i ∧ b ≤ j) ∧ i - a + p + (j - b + q) < degree (owner g) ∧ (j - b + q) % 2 = (parity (owner g) + c) % 2
    exact ⟨by omega, by rw [key _ _ (by omega) (by omega)]; /-> ⊢ sten g c a b p q (i - a + p - p + a) (j - b + q - q + b) * (X x ^ (i - a + p - p + a) * Y x ^ (j - b + q - q + b)) = … -/ simp only [Nat.add_sub_cancel, Nat.sub_add_cancel this.1.1, Nat.sub_add_cancel this.1.2]⟩

def AF (g c t : ℕ) : E → ℝ := angOp (kind (owner g)) (PP g) c t
lemma rep_image {g c} (hc : c < 2) (t) : Rep (degree (owner g) + 3) (parity (owner g) + c) (fun i j => Numerics.image g c t i j) fun x => AF g c t x := by
  simp only [Numerics.image, AF, angOp, Img]
  split_ifs <;> (try simp only [vec30, vec31, vec40, vec41, vec50, vec51, Vec30, Vec31, Vec40, Vec41, Vec50, Vec51,
    op0, op1, op2, op3, op4, Op0, Op1, Op2, Op3, Op4, kA_eq, kB_eq]) <;>
    (repeat' with_reducible first | apply rep_sten | apply Rep.add | apply Rep.sub | apply Rep.neg | apply Rep.div | apply Rep.smul) <;> omega

lemma cauchy_zero {w s m a} (h : a < m) : cauchy w s m a = 0 := by
  rw [cauchy, prod_eq_zero (mem_range.2 h) (by simp), mul_zero]

lemma cauchy_sum {w n a b : ℕ} (s : ℕ) (hw : 0 < w) (h : a < n ∨ b < n) :
    ∑ m ∈ range n, cauchy w s m a * cauchy w s m b = 1 / (w + s * (a + b)) := by
  let P (m a : ℕ) : ℝ := ∏ l ∈ range m, ((s * (a - l) : ℕ) : ℝ) / ((w + s * (a + l) : ℕ) : ℝ)
  have z {m a} (h : a < m) : P m a = 0 := prod_eq_zero (mem_range.2 h) (by simp)
  have st m a : P (m + 1) a = P m a * (s * (a - m) / (w + s * (a + m))) := by
    rcases lt_or_ge a m with h | h
    --> h : a < m
    · rw [z h, z (by omega), zero_mul]
    --> h : m ≤ a
    · simp only [P, prod_range_succ]; push_cast [h]; /-> ⊢ (∏ x ∈ range m, ↑s * ↑(a - x) / (↑w + ↑s * (↑a + ↑x))) * … = (∏ x ∈ range m, ↑s * ↑(a - x) / (↑w + ↑s * (↑a + ↑x))) * (↑s * (↑a - ↑m) / (↑w + ↑s * (↑a + ↑m))) -/ rfl
  have key n : ∑ m ∈ range n, cauchy w s m a * cauchy w s m b = (1 - P n a * P n b) / (w + s * (a + b)) := by
    induction n with
    --> h : a < n ∨ b < n
    --> ⊢ ∑ m ∈ range 0, cauchy w s m a * cauchy w s m b = (1 - P 0 a * P 0 b) / (↑w + ↑s * (↑a + ↑b))
    | zero => simp [P]
    | succ n ih =>
      --> ih : ∑ m ∈ range n, cauchy w s m a * cauchy w s m b = (1 - P n a * P n b) / (↑w + ↑s * (↑a + ↑b))
      --> ⊢ ∑ m ∈ range (n + 1), cauchy w s m a * cauchy w s m b = (1 - P (n + 1) a * P (n + 1) b) / (↑w + ↑s * (↑a + ↑b))
      have c a : cauchy w s n a = _ * P n a := cauchy.eq_1 w s n a
      --> c : ∀ (a : ℕ), cauchy w s n a = √↑(w + 2 * s * n) / ↑(w + s * (a + n)) * P n a
      rw [sum_range_succ, ih, st, st, c, c, mul_mul_mul_comm, div_mul_div_comm, Real.mul_self_sqrt (Nat.cast_nonneg _)]
      --> ⊢ (1 - P n a * P n b) / (↑w + ↑s * (↑a + ↑b)) + ↑(w + 2 * s * n) / (↑(w + s * (a + n)) * ↑(w + s * (b + n))) * (P n a * P n b) = (1 - P n a * (↑s * (↑a - ↑n) / (↑w + ↑s * (↑a + ↑n))) * (P n b * (↑s * (↑b - ↑n) / (↑w + ↑s * (↑b + ↑n))))) / (↑w + ↑s * (↑a + ↑b))
      push_cast; field_simp; /-> ⊢ (1 - P n a * P n b) * (↑w + ↑s * (↑a + ↑n)) * (↑w + ↑s * (↑b + ↑n)) + P n a * P n b * (↑w + ↑s * (↑a + ↑b)) * (↑w + ↑s * 2 * ↑n) = (↑w + ↑s * (↑a + ↑n)) * (↑w + ↑s * (↑b + ↑n)) - P n a * P n b * ↑s ^ 2 * (↑a - ↑n) * (↑b - ↑n) -/ ring
  rw [key]; /-> ⊢ (1 - P n a * P n b) / (↑w + ↑s * (↑a + ↑b)) = 1 / (↑w + ↑s * (↑a + ↑b)) -/ rcases h with h | h <;> simp [z h]

def kern (e m d i j : ℕ) : ℝ := cauchy (2 * e + 1) 2 m (j / 2) * cauchy (2 * (2 * m + e) + 2) 1 d (i + j - (2 * m + e))

lemma angMo_eq {e n H i j i' j' : ℕ} (h : j % 2 = e) (h' : j' % 2 = e) (l : i + j < n ∨ i' + j' < n) (hH : n ≤ 2 * H) :
    angMo (i + i') (j + j') = ∑ m ∈ range H, ∑ d ∈ range (n - (2 * m + e)), kern e m d i j * kern e m d i' j' := by
  trans (∑ m ∈ range H, cauchy (2 * e + 1) 2 m (j / 2) * cauchy (2 * e + 1) 2 m (j' / 2)) * (1 / ((i + i' + (j + j') + 2 : ℕ) : ℝ))
  --> ⊢ angMo (i + i') (j + j') = (∑ m ∈ range H, cauchy (2 * e + 1) 2 m (j / 2) * cauchy (2 * e + 1) 2 m (j' / 2)) * (1 / ↑(i + i' + (j + j') + 2))
  · rw [cauchy_sum _ (by omega) (by omega), angMo, if_pos (by omega), one_div_mul_one_div]
    --> ⊢ 1 / ((↑(j + j') + 1) * (↑(i + i') + ↑(j + j') + 2)) = 1 / ((↑(2 * e + 1) + ↑2 * (↑(j / 2) + ↑(j' / 2))) * ↑(i + i' + (j + j') + 2))
    congr 2 <;> norm_cast; /-> ⊢ j + j' + 1 = 2 * e + 1 + 2 * (j / 2 + j' / 2) -/ omega
  --> ⊢ (∑ m ∈ range H, cauchy (2 * e + 1) 2 m (j / 2) * cauchy (2 * e + 1) 2 m (j' / 2)) * (1 / ↑(i + i' + (j + j') + 2)) = …
  rw [sum_mul]; refine sum_congr rfl fun m _ => ?_
  --> m : ℕ;  x✝ : m ∈ range H  ⊢ … * (1 / ↑(i + i' + (j + j') + 2)) = …
  by_cases c : j / 2 < m ∨ j' / 2 < m
  --> c : j / 2 < m ∨ j' / 2 < m
  · rcases c with c | c <;> simp [kern, cauchy_zero c]
  --> c : ¬(j / 2 < m ∨ j' / 2 < m)
  simp only [kern, mul_mul_mul_comm (cauchy _ 2 _ _) (cauchy _ 1 _ _), ← mul_sum]
  --> ⊢ … = cauchy (2 * e + 1) 2 m (j / 2) * cauchy (2 * e + 1) 2 m (j' / 2) * ∑ i_1 ∈ range (n - (2 * m + e)), cauchy (2 * (2 * m + e) + 2) 1 i_1 (i + j - (2 * m + e)) * cauchy (2 * (2 * m + e) + 2) 1 i_1 (i' + j' - (2 * m + e))
  rw [cauchy_sum _ (by omega) (by omega)]; congr 2; norm_cast; /-> ⊢ i + i' + (j + j') + 2 = 2 * (2 * m + e) + 2 + 1 * (i + j - (2 * m + e) + (i' + j' - (2 * m + e))) -/ omega

/-- A coefficient in the orthonormal polynomials on the triangle of shapes. -/
def hat (g c t m d : ℕ) : ℝ := ∑ b ∈ range (degree (owner g) + 3 - (2 * m + (parity (owner g) + c) % 2) - d),
  cauX (2 * m + (parity (owner g) + c) % 2) d b * across g c t ((parity (owner g) + c) % 2) m (d + b)
lemma trim_eq (x) : trim x = x := add_sub_cancel_right _ _

lemma snug_eq (x) : snug x = x := rfl
lemma crop_eq (x) : crop x = x := add_sub_cancel_right _ _
lemma short_eq (a b c) : shortX a b c = cauX a b c ∧ shortY a b c = cauY a b c := by
  simp only [shortX, shortY, snug_eq, crop_eq, mul_div_cancel_right₀ _ (show Numerics.guard ≠ 0 from pow_ne_zero _ two_ne_zero), and_self]

/-- Polynomial 6 of a term is the residual's component along the term's radial function. -/
def withResidual (g t : ℕ) (f : ℕ → ℕ → ℝ) : ℝ := if t = 6 then ∑ k ∈ range (Numerics.rank (owner g)), ∑ u ∈ range 5,
  Numerics.along (Numerics.first (source (owner g)) + (g - Numerics.first (owner g))) k u * f (Numerics.first (owner g) + k) u else f g t
def IG (g c t i j : ℕ) : ℝ := withResidual g t fun g t => Numerics.image g c t i j
def AG (g c t : ℕ) (x : E) : ℝ := withResidual g t fun g t => AF g c t x
def Good (g : ℕ) : Prop := degree (owner g) + 3 ≤ 2 * half ∧ ∀ k ∈ range (Numerics.rank (owner g)), owner (Numerics.first (owner g) + k) = owner g

lemma Rep.sum {N e} (t : Finset ℕ) {c : ℕ → ℕ → ℕ → ℝ} {F : ℕ → E → ℝ} (h : ∀ k ∈ t, Rep N e (c k) (F k)) :
    Rep N e (fun i j => ∑ k ∈ t, c k i j) fun x => ∑ k ∈ t, F k x := by
  induction t using Finset.induction with
  --> h : ∀ k ∈ ∅, Rep N e (c k) (F k)  ⊢ Rep N e (fun i j => ∑ k ∈ ∅, c k i j) fun x => ∑ k ∈ ∅, F k x
  | empty => exact ⟨by simp, by simp⟩
  --> a : ℕ;  ha : a ∉ t
  --> ih : (∀ k ∈ t, Rep N e (c k) (F k)) → Rep N e (fun i j => ∑ k ∈ t, c k i j) fun x => ∑ k ∈ t, F k x
  --> h : ∀ k ∈ insert a t, Rep N e (c k) (F k)
  --> ⊢ Rep N e (fun i j => ∑ k ∈ insert a t, c k i j) fun x => ∑ k ∈ insert a t, F k x
  | insert a t ha ih => simpa only [sum_insert ha] using (h a (by simp)).add (ih fun i hi => h i (by simp [hi]))

lemma Good.rep {g c} (G : Good g) (hc : c < 2) (t) : Rep (degree (owner g) + 3) (parity (owner g) + c) (fun i j => IG g c t i j) fun x => AG g c t x := by
  simp only [IG, AG, withResidual]; split_ifs
  --> h✝ : t = 6
  --> ⊢ Rep (degree (owner g) + 3) (parity (owner g) + c) (fun i j => ∑ x ∈ range (rank (owner g)), ∑ x_1 ∈ range 5, Numerics.along (first (source (owner g)) + (g - first (owner g))) x x_1 * Numerics.image (first (owner g) + x) c x_1 i j) fun x => ∑ x_1 ∈ range (rank (owner g)), ∑ x_2 ∈ range 5, Numerics.along (first (source (owner g)) + (g - first (owner g))) x_1 x_2 * AF (first (owner g) + x_1) c x_2 x
  · exact .sum _ fun k hk => .sum _ fun u _ => .smul (by simpa only [G.2 k hk] using rep_image (g := Numerics.first (owner g) + k) hc u) _
  --> h✝ : ¬t = 6
  --> ⊢ Rep (degree (owner g) + 3) (parity (owner g) + c) (fun i j => Numerics.image g c t i j) fun x => AF g c t x
  · exact rep_image hc t

lemma Good.shape_eq {g c n a} (G : Good g) (hk : c ≤ kind (owner g)) (h : 2 * a ≤ n) (hn : n < degree (owner g) + 3) (t) :
    shape g c t (foldRow n) (foldColumn n a) = IG g c t (n - 2 * a) (2 * a + (parity (owner g) + c) % 2) := by
  have f : openRow (foldRow n) (foldColumn n a) = n ∧ openColumn (foldRow n) (foldColumn n a) = a ∧ min (foldColumn n a) half = foldColumn n a := by
    have := G.1; unfold openRow openColumn foldRow foldColumn; /-> this : degree (owner g) + 3 ≤ 2 * half  ⊢ (long) -/ split_ifs <;> omega
  simp +contextual only [shape, residualT, residualBlock, Nat.div_add_mod, imageT, f, imageAt, snug_eq, trim_eq, order, G.2, hk, hn, and_self, if_true, IG, withResidual]

lemma hat_eq {g c} (hc : c < 2) (hk : c ≤ kind (owner g)) (G : Good g) (t m d) :
    hat g c t m d = ∑ i ∈ range (degree (owner g) + 3), ∑ j ∈ range (degree (owner g) + 3), IG g c t i j * kern ((parity (owner g) + c) % 2) m d i j := by
  have R := G.rep hc t; have hH := G.1; have sh n a := G.shape_eq (n := n) (a := a) hk
  --> R : Rep (degree (owner g) + 3) (parity (owner g) + c) (fun i j => IG g c t i j) fun x => AG g c t x
  --> hH : degree (owner g) + 3 ≤ 2 * half
  --> sh : ∀ (n a : ℕ), 2 * a ≤ n → n < degree (owner g) + 3 → ∀ (t : ℕ), shape g c t (foldRow n) (foldColumn n a) = IG g c t (n - 2 * a) (2 * a + (parity (owner g) + c) % 2)
  simp only [hat, across, mul_sum]
  --> ⊢ ∑ b ∈ range (degree (owner g) + 3 - (2 * m + (parity (owner g) + c) % 2) - d), ∑ i ∈ range ((d + b) / 2 + 1), cauX (2 * m + (parity (owner g) + c) % 2) d b * (cauY ((parity (owner g) + c) % 2) m i * shape g c t (foldRow (d + b + 2 * m)) (foldColumn (d + b + 2 * m) (m + i))) = …
  generalize he : (parity (owner g) + c) % 2 = e
  --> e : ℕ;  he : (parity (owner g) + c) % 2 = e
  --> ⊢ ∑ b ∈ range (degree (owner g) + 3 - (2 * m + e) - d), ∑ i ∈ range ((d + b) / 2 + 1), cauX (2 * m + e) d b * (cauY e m i * …) = ∑ i ∈ range (degree (owner g) + 3), ∑ j ∈ range (degree (owner g) + 3), IG g c t i j * kern e m d i j
  generalize degree (owner g) + 3 = N at *
  --> N : ℕ;  R : Rep N (parity (owner g) + c) (fun i j => IG g c t i j) fun x => AG g c t x
  --> hH : N ≤ 2 * half;  sh : ∀ (n a : ℕ), 2 * a ≤ n → n < N → …
  --> ⊢ ∑ b ∈ range (N - (2 * m + e) - d), … = ∑ i ∈ range N, ∑ j ∈ range N, IG g c t i j * kern e m d i j
  refine (sum_congr rfl fun b hb => sum_congr rfl fun a ha => ?_).trans (reindex (m := fun b => (d + b) / 2 + 1)
    (f := fun b a => IG g c t (d + b - 2 * a) (2 * (m + a) + e) * kern e m d (d + b - 2 * a) (2 * (m + a) + e))
    (fun b a => d + b - 2 * a) (fun _ a => 2 * (m + a) + e) (fun i j => i + j - (2 * m + e) - d) (fun _ j => j / 2 - m)
    (fun b hb a ha _ => ⟨by omega, rfl⟩) fun i _ j _ n => ?_)
  --> b : ℕ;  hb : b ∈ range (N - (2 * m + e) - d);  a : ℕ;  ha : a ∈ range ((d + b) / 2 + 1)
  --> ⊢ cauX (2 * m + e) d b * (cauY e m a * shape g c t (foldRow (d + b + 2 * m)) (foldColumn (d + b + 2 * m) (m + a))) = IG g c t (d + b - 2 * a) (2 * (m + a) + e) * kern e m d (d + b - 2 * a) (2 * (m + a) + e)
  · rw [mem_range] at ha hb
    --> hb : b < N - (2 * m + e) - d;  ha : a < (d + b) / 2 + 1
    rw [sh _ _ (by omega) (by omega), cauX, if_pos (by omega), snug_eq, trim_eq, cauY, snug_eq, trim_eq, he, kern, show d + b + 2 * m - 2 * (m + a) = d + b - 2 * a by omega,
      show (2 * (m + a) + e) / 2 = m + a by omega, show d + b - 2 * a + (2 * (m + a) + e) - (2 * m + e) = d + b by omega]; /-> ⊢ cauchy (2 * (2 * m + e) + 2) 1 d (d + b) * (cauchy (2 * e + 1) 2 m (m + a) * …) = IG g c t (d + b - 2 * a) (2 * (m + a) + e) * (cauchy (2 * e + 1) 2 m (m + a) * cauchy (2 * (2 * m + e) + 2) 1 d (d + b)) -/ ring
  --> i : ℕ;  x✝¹ : i < N;  j : ℕ;  x✝ : j < N;  n : IG g c t i j * kern e m d i j ≠ 0
  --> ⊢ (i + j - (2 * m + e) - d < N - (2 * m + e) - d ∧ j / 2 - m < (d + (i + j - (2 * m + e) - d)) / 2 + 1 ∧ d + (i + j - (2 * m + e) - d) - 2 * (j / 2 - m) = i ∧ 2 * (m + (j / 2 - m)) + e = j) ∧ IG g c t (d + (i + j - (2 * m + e) - d) - 2 * (j / 2 - m)) (2 * (m + (j / 2 - m)) + e) * kern e m d (d + (i + j - (2 * m + e) - d) - 2 * (j / 2 - m)) (2 * (m + (j / 2 - m)) + e) = IG g c t i j * kern e m d i j
  · simp only [kern, mul_ne_zero_iff] at n
    --> n : IG g c t i j ≠ 0 ∧ cauchy (2 * e + 1) 2 m (j / 2) ≠ 0 ∧ cauchy (2 * (2 * m + e) + 2) 1 d (i + j - (2 * m + e)) ≠ 0
    have := R.ne n.1; have := mt cauchy_zero n.2.1; have := mt cauchy_zero n.2.2
    --> this✝¹ : i + j < N ∧ j % 2 = (parity (owner g) + c) % 2;  this✝ : ¬j / 2 < m
    --> this : ¬i + j - (2 * m + e) < d
    exact ⟨by omega, by congr 2 <;> omega⟩

/-- The radial integral of `f` is `I`. -/
def RM (v : ℕ) (f : E → ℝ) (I : ℝ) : Prop := ∀ i j, HI volume (fun x => s x ^ (2 * v) * (X x ^ i * Y x ^ j) / om x * f x) (c0 * angMo i j * I)
section
variable {v : ℕ} {f g : E → ℝ} {I J : ℝ}
lemma RM.sub (h : RM v f I) (k : RM v g J) : RM v (fun x => f x - g x) (I - J) := fun i j => by simpa only [mul_sub] using (h i j).sub (k i j)
lemma RM.smul (h : RM v f I) (c : ℝ) : RM v (fun x => c * f x) (c * I) := fun i j => ((h i j).smul c).cast (fun _ => by ring) (by ring)
lemma RM.sum (t : Finset ℕ) {f : ℕ → E → ℝ} {I : ℕ → ℝ} (h : ∀ n ∈ t, RM v (f n) (I n)) : RM v (fun x => ∑ n ∈ t, f n x) (∑ n ∈ t, I n) :=
  fun i j => by simpa only [mul_sum] using HI.sum t fun n hn => h n hn i j

def angPair (g t h u c : ℕ) : ℝ := if parity (owner g) % 2 = parity (owner h) % 2 then ∑ m ∈ range half,
  ∑ d ∈ range (min (degree (owner g) + 3) (degree (owner h) + 3) - (2 * m + (parity (owner g) + c) % 2)), hat g c t m d * hat h c u m d else 0

lemma RM.ang (hf : RM v f I) {g h c} (hc : c < 2) (kg : c ≤ kind (owner g)) (kh : c ≤ kind (owner h))
    (dg : Good g) (dh : Good h) (t u) :
    HI volume (fun x => s x ^ (2 * v) / om x * (f x * (AG g c t x * AG h c u x))) (c0 * (I * angPair g t h u c)) := by
  have R := dg.rep hc t; have S := dh.rep hc u; have := dg.1
  --> R : Rep (degree (owner g) + 3) (parity (owner g) + c) (fun i j => IG g c t i j) fun x => AG g c t x
  --> S : Rep (degree (owner h) + 3) (parity (owner h) + c) (fun i j => IG h c u i j) fun x => AG h c u x
  --> this : degree (owner g) + 3 ≤ 2 * half
  have v1 := R.2; have v2 := S.2
  --> v1 : ∀ (x : E), AG g c t x = ∑ i ∈ range (degree (owner g) + 3), ∑ j ∈ range (degree (owner g) + 3), IG g c t i j * (X x ^ i * Y x ^ j)
  --> v2 : ∀ (x : E), AG h c u x = ∑ i ∈ range (degree (owner h) + 3), ∑ j ∈ range (degree (owner h) + 3), IG h c u i j * (X x ^ i * Y x ^ j)
  simp only [angPair, hat_eq hc kg dg, hat_eq hc kh dh]
  generalize degree (owner g) + 3 = N, degree (owner h) + 3 = N' at *
  --> N N' : ℕ;  R : Rep N (parity (owner g) + c) (fun i j => IG g c t i j) fun x => AG g c t x
  --> S : Rep N' (parity (owner h) + c) (fun i j => IG h c u i j) fun x => AG h c u x;  this : N ≤ 2 * half
  --> v1 : ∀ (x : E), AG g c t x = ∑ i ∈ range N, ∑ j ∈ range N, IG g c t i j * (X x ^ i * Y x ^ j)
  --> v2 : ∀ (x : E), AG h c u x = ∑ i ∈ range N', ∑ j ∈ range N', IG h c u i j * (X x ^ i * Y x ^ j)
  --> ⊢ HI volume … (c0 * (I * if parity (owner g) % 2 = parity (owner h) % 2 then ∑ x ∈ range half, ∑ x_1 ∈ range (min N N' - (2 * x + (parity (owner g) + c) % 2)), (∑ i ∈ range N, ∑ j ∈ range N, IG g c t i j * kern ((parity (owner g) + c) % 2) x x_1 i j) * ∑ i ∈ range N', ∑ j ∈ range N', IG h c u i j * kern ((parity (owner h) + c) % 2) x x_1 i j else 0))
  simp only [← sum_product' (range N) (range N), ← sum_product' (range N') (range N')] at v1 v2 ⊢
  --> v1 : ∀ (x : E), AG g c t x = ∑ x_1 ∈ range N ×ˢ range N, IG g c t x_1.1 x_1.2 * (X x ^ x_1.1 * Y x ^ x_1.2)
  --> v2 : ∀ (x : E), AG h c u x = ∑ x_1 ∈ range N' ×ˢ range N', IG h c u x_1.1 x_1.2 * (X x ^ x_1.1 * Y x ^ x_1.2)
  --> ⊢ HI volume … (c0 * (I * if … then ∑ x ∈ range half, ∑ x_1 ∈ …, (∑ x_2 ∈ range N ×ˢ range N, IG g c t x_2.1 x_2.2 * kern ((parity (owner g) + c) % 2) x x_1 x_2.1 x_2.2) * ∑ x_2 ∈ range N' ×ˢ range N', IG h c u x_2.1 x_2.2 * kern ((parity (owner h) + c) % 2) x x_1 x_2.1 x_2.2 else 0))
  refine (HI.sum (range N ×ˢ range N) fun p _ => HI.sum (range N' ×ˢ range N') fun q _ =>
    (hf (p.1 + q.1) (p.2 + q.2)).smul (IG g c t p.1 p.2 * IG h c u q.1 q.2)).cast (fun x => ?_) ?_
  --> x : E
  --> ⊢ ∑ i ∈ range N ×ˢ range N, ∑ i_1 ∈ range N' ×ˢ range N', IG g c t i.1 i.2 * IG h c u i_1.1 i_1.2 * (s x ^ (2 * v) * (X x ^ (i.1 + i_1.1) * Y x ^ (i.2 + i_1.2)) / om x * f x) = …
  · rw [v1, v2, sum_mul_sum]; simp only [mul_sum]; /-> ⊢ … = ∑ x_1 ∈ range N ×ˢ range N, ∑ i ∈ range N' ×ˢ range N', s x ^ (2 * v) / om x * (f x * (IG g c t x_1.1 x_1.2 * (X x ^ x_1.1 * Y x ^ x_1.2) * (IG h c u i.1 i.2 * (X x ^ i.1 * Y x ^ i.2)))) -/ exact sum_congr rfl fun _ _ => sum_congr rfl fun _ _ => by ring
  --> ⊢ ∑ i ∈ range N ×ˢ range N, ∑ i_1 ∈ range N' ×ˢ range N', IG g c t i.1 i.2 * IG h c u i_1.1 i_1.2 * (c0 * angMo (i.1 + i_1.1) (i.2 + i_1.2) * I) = c0 * …
  split_ifs with e
  --> e : parity (owner g) % 2 = parity (owner h) % 2  ⊢ … = c0 * (I * …)
  · simp only [sum_mul_sum]; simp only [sum_comm (s := range _) (t := _ ×ˢ _), mul_sum (_ ×ˢ _)]
    --> ⊢ … = ∑ x ∈ range N ×ˢ range N, ∑ i ∈ range N' ×ˢ range N', c0 * (I * ∑ x_1 ∈ range half, ∑ x_2 ∈ range (min N N' - (2 * x_1 + (parity (owner g) + c) % 2)), IG g c t x.1 x.2 * kern ((parity (owner g) + c) % 2) x_1 x_2 x.1 x.2 * (IG h c u i.1 i.2 * kern ((parity (owner h) + c) % 2) x_1 x_2 i.1 i.2))
    refine sum_congr rfl fun p _ => sum_congr rfl fun q _ => ?_
    --> p : ℕ × ℕ;  x✝¹ : p ∈ range N ×ˢ range N;  q : ℕ × ℕ;  x✝ : q ∈ range N' ×ˢ range N'
    --> ⊢ IG g c t p.1 p.2 * IG h c u q.1 q.2 * (c0 * angMo (p.1 + q.1) (p.2 + q.2) * I) = c0 * (I * ∑ x ∈ range half, ∑ x_1 ∈ range (min N N' - (2 * x + (parity (owner g) + c) % 2)), IG g c t p.1 p.2 * kern ((parity (owner g) + c) % 2) x x_1 p.1 p.2 * (IG h c u q.1 q.2 * kern ((parity (owner h) + c) % 2) x x_1 q.1 q.2))
    simp only [mul_mul_mul_comm (IG _ _ _ _ _) (kern _ _ _ _ _), ← mul_sum]
    --> ⊢ … = c0 * (I * (IG g c t p.1 p.2 * IG h c u q.1 q.2 * ∑ i ∈ range half, ∑ i_1 ∈ range (min N N' - (2 * i + (parity (owner g) + c) % 2)), kern ((parity (owner g) + c) % 2) i i_1 p.1 p.2 * kern ((parity (owner h) + c) % 2) i i_1 q.1 q.2))
    by_cases z : IG g c t p.1 p.2 * IG h c u q.1 q.2 = 0; /-> z : IG g c t p.1 p.2 * IG h c u q.1 q.2 = 0 -/ simp only [z, zero_mul, mul_zero]
    --> z : ¬IG g c t p.1 p.2 * IG h c u q.1 q.2 = 0
    have a := R.ne (left_ne_zero_of_mul z); have b := S.ne (right_ne_zero_of_mul z)
    --> a : p.1 + p.2 < N ∧ p.2 % 2 = (parity (owner g) + c) % 2
    --> b : q.1 + q.2 < N' ∧ q.2 % 2 = (parity (owner h) + c) % 2
    rw [angMo_eq (n := min N N') (H := half) a.2 (by omega) (by omega) (by omega), show (parity (owner h) + c) % 2 = (parity (owner g) + c) % 2 by omega]; /-> ⊢ IG g c t p.1 p.2 * IG h c u q.1 q.2 * ((c0 * ∑ m ∈ range half, ∑ d ∈ range (min N N' - (2 * m + (parity (owner g) + c) % 2)), kern ((parity (owner g) + c) % 2) m d p.1 p.2 * kern ((parity (owner g) + c) % 2) m d q.1 q.2) * I) = c0 * (I * (IG g c t p.1 p.2 * IG h c u q.1 q.2 * ∑ i ∈ range half, ∑ i_1 ∈ …, … * kern ((parity (owner g) + c) % 2) i i_1 q.1 q.2)) -/ ring
  --> e : ¬parity (owner g) % 2 = parity (owner h) % 2  ⊢ … = c0 * (I * 0)
  · rw [mul_zero, mul_zero]; refine sum_eq_zero fun p _ => sum_eq_zero fun q _ => ?_
    --> p : ℕ × ℕ;  x✝¹ : p ∈ range N ×ˢ range N;  q : ℕ × ℕ;  x✝ : q ∈ range N' ×ˢ range N'
    --> ⊢ IG g c t p.1 p.2 * IG h c u q.1 q.2 * (c0 * angMo (p.1 + q.1) (p.2 + q.2) * I) = 0
    by_cases z : IG g c t p.1 p.2 * IG h c u q.1 q.2 = 0; rw [z, zero_mul]
    --> z : ¬IG g c t p.1 p.2 * IG h c u q.1 q.2 = 0
    have a := R.ne (left_ne_zero_of_mul z); have b := S.ne (right_ne_zero_of_mul z)
    --> a : p.1 + p.2 < N ∧ p.2 % 2 = (parity (owner g) + c) % 2
    --> b : q.1 + q.2 < N' ∧ q.2 % 2 = (parity (owner h) + c) % 2
    rw [angMo, if_neg (by omega)]; /-> ⊢ IG g c t p.1 p.2 * IG h c u q.1 q.2 * (c0 * 0 * I) = 0 -/ ring
end

def opT (g t l : ℕ) (f : ℕ → ℝ) (n : ℕ) : ℝ :=
  if t = 0 then 0.17 * f (n + 3) - guess (owner g) * f (n + 2) else if t = 1 then kap * f (n + 1) else
  if t = 2 then n * (n * f n - alpha l * f (n + 1)) - alpha l * ((n + 1 : ℕ) * f (n + 1) - alpha l * f (n + 2)) else
  if t = 3 then n * f n - alpha l * f (n + 1) else if t = 4 then f n else f (n + 2)
def RF (g t : ℕ) (x : E) : ℝ :=
  ∑ l ∈ range layers, ∑ n ∈ range (Numerics.length (kind (owner g)) l - 3), ray g l n * opT g t l (fun n => prim (alpha l) n x) n

lemma RD.smul {f f'} (h : RD f f') (c : ℝ) : RD (fun x => c * f x) fun x => c * f' x :=
  ⟨h.1.smul c, fun x hx => ((h.2 x hx).smul c).to fun _ => by ring⟩
lemma RD.sub {f f' g g'} (h : RD f f') (k : RD g g') : RD (fun x => f x - g x) fun x => f' x - g' x :=
  ⟨h.1.sub k.1, fun x hx => ((h.2 x hx).sub (k.2 x hx)).to fun _ => by ring⟩
lemma RD.sum (t : Finset ℕ) {f f' : ℕ → E → ℝ} (h : ∀ i ∈ t, RD (f i) (f' i)) : RD (fun x => ∑ i ∈ t, f i x) fun x => ∑ i ∈ t, f' i x :=
  ⟨.sum t fun i hi => (h i hi).1, fun x hx => (Gr.sum t fun i hi => (h i hi).2 x hx).to fun _ => by rw [mul_sum, sum_div]⟩

lemma radOp_RF (g t x) : radOp (guess (owner g)) (RF g 4) (RF g 3) (RF g 2) t x = RF g t x := by
  unfold radOp; split_ifs <;> simp only [RF, opT, *, Nat.reduceEqDiff, reduceIte, mul_sum, ← sum_sub_distrib, kap_eq] <;>
    exact sum_congr rfl fun _ _ => sum_congr rfl fun _ _ => by simp only [prim]; ring

lemma radial_sum (g l) {t} (ht : t < 5) (f : ℕ → ℝ) : ∑ n ∈ range (Numerics.length (kind (owner g)) l), radial g t l n * f n =
    ∑ n ∈ range (Numerics.length (kind (owner g)) l - 3), ray g l n * opT g t l f n := by
  have sh k (hk : k ≤ 3) (f : ℕ → ℝ) : ∑ n ∈ range (Numerics.length (kind (owner g)) l), coefR g k l n * f n =
      ∑ n ∈ range (Numerics.length (kind (owner g)) l - 3), ray g l n * f (n + k) := by
    simp only [coefR, ite_mul, zero_mul, ← sum_filter]
    --> ⊢ ∑ a ∈ range (length (kind (owner g)) l) with k ≤ a ∧ a - k + 3 < length (kind (owner g)) l, ray g l (a - k) * f a = …
    refine (sum_nbij' (· + k) (· - k) ?_ ?_ ?_ ?_ ?_).symm <;> simp <;> omega
  have all (a b c d : ℕ → ℝ) := congr($(sh 0 (by omega) fun n => a n * f n) + $(sh 1 (by omega) fun n => b n * f n) +
    $(sh 2 (by omega) fun n => c n * f n) + $(sh 3 le_rfl fun n => d n * f n))
  simp only [← sum_add_distrib] at all
  --> all : ∀ (a b c d : ℕ → ℝ), ∑ x ∈ range (length (kind (owner g)) l), (coefR g 0 l x * (a x * f x) + coefR g 1 l x * (b x * f x) + coefR g 2 l x * (c x * f x) + coefR g 3 l x * (d x * f x)) = ∑ x ∈ range (length (kind (owner g)) l - 3), (ray g l x * (a (x + 0) * f (x + 0)) + ray g l x * (b (x + 1) * f (x + 1)) + ray g l x * (c (x + 2) * f (x + 2)) + ray g l x * (d (x + 3) * f (x + 3)))
  refine (sum_congr rfl fun n _ => ?_).trans ((all (fun n => if t = 2 then n ^ 2 else if t = 3 then n else if t = 4 then 1 else 0)
    (fun n => if t = 1 then kap else if t = 2 then -alpha l * (2 * n - 1) else if t = 3 then -alpha l else 0)
    (fun _ => if t = 0 then -guess (owner g) else if t = 2 then alpha l ^ 2 else 0) fun _ => if t = 0 then 0.17 else 0).trans (sum_congr rfl fun n _ => ?_)) <;>
    interval_cases t <;> simp only [radial, euler, opT, Nat.reduceEqDiff, reduceIte, add_zero, Nat.cast_add, Nat.cast_one] <;> ring

structure Trial : Prop where
  rate : ∀ l < layers, 0 < alpha l
  state : ∀ i < states, degree i + 3 ≤ 2 * half ∧ (∀ k < span i, owner (Numerics.first i + k) = i) ∧ Numerics.rank i ≤ span i ∧
    source i < states ∧ kind (source i) = kind i ∧ span (source i) = span i ∧
    psd (span i) fun k l => (if k = l then 1.008 else 0) - Numerics.along (Numerics.first (source i) + l) k 4

lemma rm_unit (v) : ∃ f, RM v f 1 ∧ ∀ x, 0 ≤ f x :=
  ⟨fun x => (((2 * v + 3).factorial : ℝ))⁻¹ * Real.exp (-1 * s x), fun i j => ((hi_moment one_pos (2 * v) i j).smul (((2 * v + 3).factorial : ℝ))⁻¹).cast
    (fun x => by unfold prim; ring) (by rw [one_pow]; field_simp), fun x => by positivity⟩

variable (T : Trial)
include T
lemma Trial.rd4 (g) : RD (RF g 4) (RF g 3) := .sum _ fun l hl => .sum _ fun n _ => (rd_prim (T.1 l (mem_range.1 hl)) n).smul _
lemma Trial.rd3 (g) : RD (RF g 3) (RF g 2) := .sum _ fun l hl => .sum _ fun n _ =>
  have p := rd_prim (T.1 l (mem_range.1 hl)); (((p n).smul _).sub ((p (n + 1)).smul _)).smul _
lemma Trial.cl (g t) : Cl true 0 (RF g t) := .sum _ fun l hl => .sum _ fun n _ => by
  --> ⊢ Cl true 0 fun x => ray g l n * opT g t l (fun n => prim (alpha l) n x) n
  have p n := (rd_prim (T.1 l (mem_range.1 hl)) n).1
  --> p : ∀ (n : ℕ), Cl true 0 (prim (alpha l) n)
  unfold opT; split_ifs <;> repeat' with_reducible first | apply p | apply Cl.sub | apply Cl.smul

lemma Trial.rm {g h t} (e : kind (owner g) = kind (owner h)) (ht : t < 5) (u) :
    RM (kind (owner h)) (fun x => RF g t x * RF h u x) (radPair g t h u) := by
  simp only [RF.eq_1 g, ← radial_sum g _ ht, sum_mul, mul_assoc]
  --> ⊢ RM (kind (owner h)) (fun x => ∑ x_1 ∈ range layers, ∑ x_2 ∈ range (length (kind (owner g)) x_1), radial g t x_1 x_2 * (prim (alpha x_1) x_2 x * RF h u x)) (radPair g t h u)
  refine .sum _ fun l hl => .sum _ fun n _ => .smul ?_ _
  --> l : ℕ;  hl : l ∈ range layers;  n : ℕ;  x✝ : n ∈ range (length (kind (owner g)) l)
  --> ⊢ RM (kind (owner h)) (fun x => prim (alpha l) n x * RF h u x) (dual h u l n)
  have al := T.1 l (mem_range.1 hl)
  --> al : 0 < alpha l
  have te j (hj : j ≤ n + 3) : tested h l j = _ := if_pos (by simp only [mem_range, e] at *; /-> j : ℕ;  hj : j ≤ n + 3;  e : True;  hl : l < layers;  x✝ : n < length (kind (owner h)) l  ⊢ j < length (kind (owner h)) l + 3 -/ omega)
  --> te : ∀ j ≤ n + 3, tested h l j = ∑ k ∈ range layers, ∑ m ∈ range (length (kind (owner h)) k - 3), ray h k m * moment (kind (owner h)) l k (j + m)
  have : dual h u l n = ∑ k ∈ range layers, ∑ m ∈ range (Numerics.length (kind (owner h)) k - 3),
      ray h k m * opT h u k (fun m => moment (kind (owner h)) l k (n + m)) m := by
    simp (disch := omega) only [dual, opT, te]
    have r {k} (hk : k ∈ range layers) j : (alpha l + alpha k) * moment (kind (owner h)) l k (j + 1) = (j + 2 * kind (owner h) + 4) * moment (kind (owner h)) l k j := by
      have := T.1 k (mem_range.1 hk)
      --> this : 0 < alpha k
      simp only [moment]
      --> ⊢ (alpha l + alpha k) * (↑(j + 1 + 2 * kind (owner h) + 3).factorial / (alpha l + alpha k) ^ (j + 1 + 2 * kind (owner h) + 4)) = (↑j + 2 * ↑(kind (owner h)) + 4) * (↑(j + 2 * kind (owner h) + 3).factorial / (alpha l + alpha k) ^ (j + 2 * kind (owner h) + 4))
      rw [show j + 1 + 2 * kind (owner h) + 3 = j + 2 * kind (owner h) + 3 + 1 by ring, Nat.factorial_succ,
        show j + 1 + 2 * kind (owner h) + 4 = j + 2 * kind (owner h) + 4 + 1 by ring, pow_succ]
      --> ⊢ (alpha l + alpha k) * (↑((j + 2 * kind (owner h) + 3 + 1) * …) / (… * (alpha l + alpha k))) = (↑j + 2 * ↑(kind (owner h)) + 4) * (↑(j + 2 * kind (owner h) + 3).factorial / (alpha l + alpha k) ^ (j + 2 * kind (owner h) + 4))
      push_cast; field_simp; /-> ⊢ ↑j + 2 * ↑(kind (owner h)) + 3 + 1 = ↑j + 2 * ↑(kind (owner h)) + 4 -/ ring
    split_ifs <;> (try simp only [mul_sum, ← sum_sub_distrib, ← sum_add_distrib]) <;> refine sum_congr rfl fun k hk => sum_congr rfl fun m _ => ?_ <;>
      have r0 := r hk (n + m) <;> have r1 := r hk (n + m + 1) <;> push_cast at r0 r1 ⊢
    rotate_left 2
    --> h✝² : ¬u = 0;  h✝¹ : ¬u = 1;  h✝ : u = 2;  k : ℕ;  hk : k ∈ range layers;  m : ℕ
    --> x✝ : m ∈ range (length (kind (owner h)) k - 3)
    --> r0 : (alpha l + alpha k) * moment (kind (owner h)) l k (n + m + 1) = (↑n + ↑m + 2 * ↑(kind (owner h)) + 4) * moment (kind (owner h)) l k (n + m)
    --> r1 : (alpha l + alpha k) * moment (kind (owner h)) l k (n + m + 1 + 1) = (↑n + ↑m + 1 + 2 * ↑(kind (owner h)) + 4) * moment (kind (owner h)) l k (n + m + 1)
    --> ⊢ (long)
    · linear_combination (norm := ring_nf) ray h k m * ((m - (n + 2 * kind (owner h) + 4)) * r0 + (alpha l - alpha k) * r1)
    --> h✝³ : ¬u = 0;  h✝² : ¬u = 1;  h✝¹ : ¬u = 2;  h✝ : u = 3;  k : ℕ;  hk : k ∈ range layers;  m : ℕ
    --> x✝ : m ∈ range (length (kind (owner h)) k - 3)
    --> r0 : (alpha l + alpha k) * moment (kind (owner h)) l k (n + m + 1) = (↑n + ↑m + 2 * ↑(kind (owner h)) + 4) * moment (kind (owner h)) l k (n + m)
    --> r1 : (alpha l + alpha k) * moment (kind (owner h)) l k (n + m + 1 + 1) = (↑n + ↑m + 1 + 2 * ↑(kind (owner h)) + 4) * moment (kind (owner h)) l k (n + m + 1)
    --> ⊢ alpha l * (ray h k m * moment (kind (owner h)) l k (n + 1 + m)) - (↑n + 2 * ↑(kind (owner h)) + 4) * (ray h k m * moment (kind (owner h)) l k (n + m)) = ray h k m * (↑m * moment (kind (owner h)) l k (n + m) - alpha k * moment (kind (owner h)) l k (n + (m + 1)))
    · linear_combination (norm := ring_nf) ray h k m * r0
    --> h✝⁴ : ¬u = 0;  h✝³ : ¬u = 1;  h✝² : ¬u = 2;  h✝¹ : ¬u = 3;  h✝ : ¬u = 4;  k : ℕ
    --> hk : k ∈ range layers;  m : ℕ;  x✝ : m ∈ range (length (kind (owner h)) k - 3)
    --> r0 : (alpha l + alpha k) * moment (kind (owner h)) l k (n + m + 1) = (↑n + ↑m + 2 * ↑(kind (owner h)) + 4) * moment (kind (owner h)) l k (n + m)
    --> r1 : (alpha l + alpha k) * moment (kind (owner h)) l k (n + m + 1 + 1) = (↑n + ↑m + 1 + 2 * ↑(kind (owner h)) + 4) * moment (kind (owner h)) l k (n + m + 1)
    --> ⊢ ray h k m * moment (kind (owner h)) l k (n + 2 + m) = ray h k m * moment (kind (owner h)) l k (n + (m + 2))
    all_goals ring_nf
  simp only [this, RF, mul_sum, mul_left_comm (prim _ _ _)]
  --> ⊢ RM (kind (owner h)) (fun x => ∑ x_1 ∈ range layers, ∑ x_2 ∈ range (length (kind (owner h)) x_1 - 3), ray h x_1 x_2 * (prim (alpha l) n x * opT h u x_1 (fun n => prim (alpha x_1) n x) x_2)) (∑ k ∈ range layers, ∑ m ∈ range (length (kind (owner h)) k - 3), ray h k m * opT h u k (fun m => moment (kind (owner h)) l k (n + m)) m)
  refine .sum _ fun k hk => .sum _ fun m _ => .smul ?_ _
  --> k : ℕ;  hk : k ∈ range layers;  m : ℕ;  x✝ : m ∈ range (length (kind (owner h)) k - 3)
  --> ⊢ RM (kind (owner h)) (fun x => prim (alpha l) n x * opT h u k (fun n => prim (alpha k) n x) m) (opT h u k … m)
  have p m : RM (kind (owner h)) (fun x => prim (alpha l) n x * prim (alpha k) m x) (moment (kind (owner h)) l k (n + m)) := fun i j =>
    (hi_moment (add_pos al (T.1 k (mem_range.1 hk))) (n + m + 2 * kind (owner h)) i j).cast
      (fun x => by simp only [prim, neg_add, add_mul, Real.exp_add]; ring) (by rw [moment, mul_assoc c0, mul_comm (angMo _ _)])
  rw [show (fun x => prim (alpha l) n x * opT h u k (fun m => prim (alpha k) m x) m) = fun x => opT h u k (fun m => prim (alpha l) n x * prim (alpha k) m x) m by
    funext x; unfold opT; split_ifs <;> ring]
  --> ⊢ RM (kind (owner h)) (fun x => opT h u k (fun m => prim (alpha l) n x * prim (alpha k) m x) m) …
  unfold opT; split_ifs <;> repeat' with_reducible first | apply p | apply RM.sub | apply RM.smul

end

section
open Finset Numerics

abbrev gg (i k : ℕ) : ℕ := Numerics.first i + k
abbrev rg (i k : ℕ) : ℕ := Numerics.first (source i) + k
def FF (i c : ℕ) (x : E) : ℝ := ∑ k ∈ range (Numerics.rank i), RF (rg i k) 4 x * PP (gg i k) c 0 0 x
def GG (mode i c : ℕ) (x : E) : ℝ := ∑ k ∈ range (Numerics.rank i), ∑ u ∈ range (5 - 4 * mode), RF (rg i k) (u + 5 * mode) x * AF (gg i k) c u x
lemma FF_act (i c R x) : FF i c (act R x) = FF i c x := by simp only [FF, RF, PP, prim, s_act, X_act, Y_act]
lemma GG_act (m i c R x) : GG m i c (act R x) = GG m i c x := by simp only [GG, AF, angOp, RF, PP, prim, s_act, X_act, Y_act]

lemma AG_eq {g c t x} (h : t ≠ 6) : AG g c t x = AF g c t x := if_neg h
def Total (v mode i j : ℕ) (R : ℝ) : Prop := HI volume (fun x => ∑ a, vec v (FF i) a x * vec v (GG mode j) a x / om x) (3 ^ (1 - v) * (c0 * R))

/-- Trial state `i` belongs to sector `v`. -/
structure St (v i : ℕ) : Prop where
  T : Trial
  hv : v < 2
  lt : i < states
  kd : kind i = v

section
variable {v i j : ℕ} (I : St v i) (K : St v j)
include I
lemma St.sp {k} (h : k ∈ range (Numerics.rank i)) : k ∈ range (span i) := range_mono (I.T.2 i I.lt).2.2.1 h
lemma St.own' {k} (h : k ∈ range (span i)) : owner (Numerics.first i + k) = i := (I.T.2 i I.lt).2.1 k (mem_range.1 h)
lemma St.own {k} (h : k ∈ range (Numerics.rank i)) : owner (Numerics.first i + k) = i := I.own' (I.sp h)
lemma St.src : St v (source i) := have ⟨_, _, _, a, b, _⟩ := I.T.2 i I.lt; ⟨I.T, I.hv, a, b.trans I.kd⟩
lemma St.span_eq : span (source i) = span i := (I.T.2 i I.lt).2.2.2.2.2.1
lemma St.rown {k} (h : k ∈ range (span i)) : owner (Numerics.first (source i) + k) = source i := I.src.own' (I.span_eq ▸ h)
lemma St.clF (a) : Cl true 0 (vec v (FF i) a) :=
  .sum _ fun c _ => (cl_pre v c a).lmul (.sum _ fun k _ => (I.T.cl _ 4).mul (ad_PP _ c 0 0).1)
lemma St.clG (m a) : Cl true 0 (vec v (GG m i) a) := .sum _ fun c hc => (cl_pre v c a).lmul
  (.sum _ fun k _ => .sum _ fun u _ => (I.T.cl _ _).mul (rep_image (by have := I.hv; simp at hc; omega) u).cl)
omit I in
lemma vec_FF (a) : vec v (FF i) a = fun x => ∑ k ∈ range (Numerics.rank i), ∑ c ∈ range (v + 1), pre v c a x * (RF (rg i k) 4 x * PP (gg i k) c 0 0 x) := by
  funext x; simp only [vec, FF, mul_sum]; /-> x : E  ⊢ ∑ c ∈ range (v + 1), ∑ i_1 ∈ range (rank i), pre v c a x * (RF (rg i i_1) 4 x * PP (gg i i_1) c 0 0 x) = … -/ exact sum_comm

lemma St.res {x} (hx : x ∈ U) (a) : resid (guess (source i)) (vec v (FF i) a) x = vec v (GG 0 i) a x / om x := by
  rw [vec_FF, resid_sum _ hx fun k _ => .sum _ fun c _ => (cl_pre v c a).lmul ((I.T.cl _ 4).mul (ad_PP _ c 0 0).1)]
  --> ⊢ ∑ i_1 ∈ range (rank i), resid (guess (source i)) (fun x => ∑ i_2 ∈ range (v + 1), pre v i_2 a x * (RF (rg i i_1) 4 x * PP (gg i i_1) i_2 0 0 x)) x = vec v (GG 0 i) a x / om x
  simp only [vec, GG, mul_sum (range (Numerics.rank i))]
  --> ⊢ … = (∑ c ∈ range (v + 1), ∑ i_1 ∈ range (rank i), pre v c a x * ∑ u ∈ range (5 - 4 * 0), RF (rg i i_1) (u + 5 * 0) x * AF (gg i i_1) c u x) / om x
  rw [sum_comm, sum_div]; refine sum_congr rfl fun k hk => ?_
  --> k : ℕ;  hk : k ∈ range (rank i)
  --> ⊢ resid (guess (source i)) (fun x => ∑ i_1 ∈ range (v + 1), pre v i_1 a x * (RF (rg i k) 4 x * PP (gg i k) i_1 0 0 x)) x = (∑ x_1 ∈ range (v + 1), pre v x_1 a x * ∑ u ∈ range (5 - 4 * 0), RF (rg i k) (u + 5 * 0) x * AF (gg i k) x_1 u x) / om x
  have := radOp_RF (rg i k); rw [I.rown (I.sp hk)] at this
  --> this : ∀ (t : ℕ) (x : E), radOp (guess (source i)) (RF (rg i k) 4) (RF (rg i k) 3) (RF (rg i k) 2) t x = RF (rg i k) t x
  simp only [resid_term (I.T.rd4 _) (I.T.rd3 _) (ad_PP _) hx I.hv, this, AF, I.own hk, I.kd]; /-> ⊢ (∑ x_1 ∈ range (v + 1), pre v x_1 a x * ∑ x_2 ∈ range 5, RF (rg i k) x_2 x * angOp v (PP (gg i k)) x_1 x_2 x) / om x = (∑ x_1 ∈ range (v + 1), pre v x_1 a x * ∑ x_2 ∈ range (5 - 4 * 0), RF (rg i k) (x_2 + 5 * 0) x * angOp v (PP (gg i k)) x_1 x_2 x) / om x -/ rfl

omit I in
lemma vec_self {x} (hx : x ∈ U) (a) : vec v (FF i) a x = vec v (GG 1 i) a x / om x := by
  obtain ⟨hr, _, _, _, _⟩ := r_XY hx
  --> hr : r 0 x = s x * (2 - X x + Y x) / 2 ∧ r 1 x = s x * (2 - X x - Y x) / 2 ∧ r 2 x = s x * X x
  --> left✝² : s x ≠ 0;  left✝¹ : 2 - X x + Y x ≠ 0;  left✝ : 2 - X x - Y x ≠ 0;  right✝ : X x ≠ 0
  simp only [vec, FF, GG, mul_sum (range (Numerics.rank i)), sum_div]
  --> ⊢ ∑ c ∈ range (v + 1), ∑ i_1 ∈ range (rank i), pre v c a x * (RF (rg i i_1) 4 x * PP (gg i i_1) c 0 0 x) = ∑ x_1 ∈ range (v + 1), ∑ i_1 ∈ range (rank i), (pre v x_1 a x * ∑ u ∈ range (5 - 4 * 1), RF (rg i i_1) (u + 5 * 1) x * AF (gg i i_1) x_1 u x) / om x
  refine sum_congr rfl fun c _ => sum_congr rfl fun k _ => ?_
  --> c : ℕ;  x✝¹ : c ∈ range (v + 1);  k : ℕ;  x✝ : k ∈ range (rank i)
  --> ⊢ pre v c a x * (RF (rg i k) 4 x * PP (gg i k) c 0 0 x) = (pre v c a x * ∑ u ∈ range (5 - 4 * 1), RF (rg i k) (u + 5 * 1) x * AF (gg i k) c u x) / om x
  simp only [Nat.reduceMul, Nat.reduceSub, sum_range_one, zero_add, ← radOp_RF _ 5, radOp, AF, angOp, Img, Nat.reduceEqDiff, reduceIte, Op0, om, hr]
  --> ⊢ … = pre v c a x * (s x ^ 2 * RF (rg i k) 4 x * (X x ^ 3 * Y x ^ 0 * PP (gg i k) c 0 0 x / 4 - X x ^ 2 * Y x ^ 0 * PP (gg i k) c 0 0 x - X x ^ 1 * Y x ^ 2 * PP (gg i k) c 0 0 x / 4 + X x ^ 1 * Y x ^ 0 * PP (gg i k) c 0 0 x)) / (s x * (2 - X x + Y x) / 2 * (s x * (2 - X x - Y x) / 2) * (s x * X x) / s x)
  field_simp; /-> ⊢ pre v c a x * RF (rg i k) 4 x * PP (gg i k) c 0 0 x * 4 * (2 - X x + Y x) * (2 - X x - Y x) = pre v c a x * RF (rg i k) 4 x * PP (gg i k) c 0 0 x * (X x * (X x - 4) - Y x ^ 2 + 4) * 2 ^ 2 -/ ring

include K in
lemma St.rm {k l t} (hk : k ∈ range (span i)) (hl : l ∈ range (span j)) (ht : t < 5) (u) :
    RM v (fun x => RF (rg i k) t x * RF (rg j l) u x) (radPair (rg i k) t (rg j l) u) := by
  have r := I.T.rm (g := rg i k) (h := rg j l) (by rw [I.rown hk, K.rown hl, I.src.kd, K.src.kd]) ht u
  --> r : RM (kind (owner (rg j l))) (fun x => RF (rg i k) t x * RF (rg j l) u x) (radPair (rg i k) t (rg j l) u)
  rwa [K.rown hl, K.src.kd] at r

lemma St.rmA {k l t} (hk : k ∈ range (span i)) (hl : l ∈ range (span i)) (ht : t < 5) :
    RM v (fun x => RF (rg i k) t x * RF (rg i l) 4 x) (Numerics.along (rg i l) k t) := by
  simp only [Numerics.along, I.rown hl, mem_range.1 hk, if_true, snug_eq, trim_eq, I.span_eq]; /-> ⊢ RM v … (∑ x ∈ range layers, ∑ x_1 ∈ range (length (kind (owner (first (source i) + k))) x), radial (first (source i) + k) t x x_1 * tested (rg i l) x x_1) -/ exact I.rm I hk hl ht 4

include K in
lemma St.pair {k l c f R} (hk : k ∈ range (span i)) (hl : l ∈ range (span j)) (hc : c ∈ range (v + 1)) (r : RM v f R) (t u) :
    HI volume (fun x => s x ^ (2 * v) / om x * (f x * (AG (gg i k) c t x * AG (gg j l) c u x))) (c0 * (R * angPair (gg i k) t (gg j l) u c)) := by
  have good {i k} (I : St v i) (hk : k ∈ range (span i)) : Good (gg i k) := by rw [Good, I.own' hk]; /-> ⊢ degree i + 3 ≤ 2 * half ∧ ∀ k ∈ range (rank i), owner (first i + k) = i -/ exact ⟨(I.T.2 i I.lt).1, fun _ => I.own⟩
  have := I.hv; rw [mem_range] at hc
  --> hc : c < v + 1;  this : v < 2
  exact r.ang (by omega) (by rw [I.own' hk, I.kd]; omega) (by rw [K.own' hl, K.kd]; omega) (good I hk) (good K hl) t u

include K in
lemma St.expand (mode) {R : ℕ → ℕ → ℕ → ℝ} (hR : ∀ k ∈ range (span i), ∀ l ∈ range (span j), ∀ u ∈ range (5 - 4 * mode),
    RM v (fun x => RF (rg i k) 4 x * RF (rg j l) (u + 5 * mode) x) (R k l u)) :
    HI volume (fun x => ∑ a, vec v (FF i) a x * vec v (GG mode j) a x / om x) (3 ^ (1 - v) * (c0 * ∑ c ∈ range (v + 1),
      ∑ l ∈ range (Numerics.rank j), ∑ k ∈ range (Numerics.rank i), ∑ u ∈ range (5 - 4 * mode), R k l u * angPair (gg i k) 5 (gg j l) u c)) := by
  refine ((HI.sum _ fun c hc => HI.sum _ fun l hl => HI.sum _ fun k hk => HI.sum _ fun u hu =>
    I.pair K (I.sp hk) (K.sp hl) hc (hR k (I.sp hk) l (K.sp hl) u hu) 5 u).smul (3 ^ (1 - v))).castU (fun x hx => ?_) ?_
  --> x : E;  hx : x ∈ U
  --> ⊢ 3 ^ (1 - v) * ∑ i_1 ∈ range (v + 1), ∑ i_2 ∈ range (rank j), ∑ i_3 ∈ range (rank i), ∑ i_4 ∈ range (5 - 4 * mode), s x ^ (2 * v) / om x * (RF (rg i i_3) 4 x * RF (rg j i_2) (i_4 + 5 * mode) x * (AG (gg i i_3) i_1 5 x * AG (gg j i_2) i_1 i_4 x)) = …
  · have e k (hk : k ∈ range (Numerics.rank i)) := metric_term (f0 := RF (rg i k) 4) (P := PP (gg i k)) hx I.hv fun c => GG mode j c x
    --> e : ∀ k ∈ range (rank i), ∑ a, (∑ c ∈ range (v + 1), pre v c a x * (RF (rg i k) 4 x * PP (gg i k) c 0 0 x)) * ∑ c ∈ range (v + 1), pre v c a x * GG mode j c x = 3 ^ (1 - v) * ∑ c ∈ range (v + 1), s x ^ (2 * v) * (RF (rg i k) 4 x * angOp v (PP (gg i k)) c 5 x * GG mode j c x)
    simp only [← sum_div, vec_FF, sum_mul (range (Numerics.rank i))]; simp only [vec]
    --> ⊢ … = (∑ i_1, ∑ i_2 ∈ range (rank i), (∑ c ∈ range (v + 1), pre v c i_1 x * (RF (rg i i_2) 4 x * PP (gg i i_2) c 0 0 x)) * ∑ c ∈ range (v + 1), pre v c i_1 x * GG mode j c x) / om x
    rw [sum_comm (s := univ), sum_congr rfl e, ← mul_sum, mul_div_assoc, sum_comm (t := range (v + 1)), sum_div]
    --> ⊢ … = 3 ^ (1 - v) * ∑ i_1 ∈ range (v + 1), (∑ x_1 ∈ range (rank i), s x ^ (2 * v) * (RF (rg i x_1) 4 x * angOp v (PP (gg i x_1)) i_1 5 x * GG mode j i_1 x)) / om x
    refine congrArg _ (sum_congr rfl fun c _ => ?_)
    --> c : ℕ;  x✝ : c ∈ range (v + 1)
    --> ⊢ ∑ i_1 ∈ range (rank j), ∑ i_2 ∈ range (rank i), ∑ i_3 ∈ range (5 - 4 * mode), s x ^ (2 * v) / om x * (RF (rg i i_2) 4 x * RF (rg j i_1) (i_3 + 5 * mode) x * (AG (gg i i_2) c 5 x * AG (gg j i_1) c i_3 x)) = (∑ x_1 ∈ range (rank i), s x ^ (2 * v) * (RF (rg i x_1) 4 x * angOp v (PP (gg i x_1)) c 5 x * GG mode j c x)) / om x
    rw [sum_comm]; simp only [GG, mul_sum, sum_div]
    --> ⊢ ∑ y ∈ range (rank i), ∑ x_1 ∈ range (rank j), ∑ i_1 ∈ range (5 - 4 * mode), s x ^ (2 * v) / om x * (RF (rg i y) 4 x * RF (rg j x_1) (i_1 + 5 * mode) x * (AG (gg i y) c 5 x * AG (gg j x_1) c i_1 x)) = ∑ x_1 ∈ range (rank i), ∑ x_2 ∈ range (rank j), ∑ i_1 ∈ range (5 - 4 * mode), s x ^ (2 * v) * (… * (RF (rg j x_2) (i_1 + 5 * mode) x * AF (gg j x_2) c i_1 x)) / om x
    exact sum_congr rfl fun k hk => sum_congr rfl fun l _ => sum_congr rfl fun u hu => by
      --> k : ℕ;  hk : k ∈ range (rank i);  l : ℕ;  x✝ : l ∈ range (rank j);  u : ℕ
      --> hu : u ∈ range (5 - 4 * mode)
      --> ⊢ s x ^ (2 * v) / om x * (RF (rg i k) 4 x * RF (rg j l) (u + 5 * mode) x * (AG (gg i k) c 5 x * AG (gg j l) c u x)) = s x ^ (2 * v) * (RF (rg i k) 4 x * angOp v (PP (gg i k)) c 5 x * (RF (rg j l) (u + 5 * mode) x * AF (gg j l) c u x)) / om x
      rw [AG_eq (by omega), AG_eq (by rw [mem_range] at hu; omega), AF, I.own hk, I.kd]; /-> ⊢ s x ^ (2 * v) / om x * (… * (angOp v (PP (gg i k)) c 5 x * AF (gg j l) c u x)) = … -/ ring
  --> ⊢ 3 ^ (1 - v) * ∑ i_1 ∈ range (v + 1), ∑ i_2 ∈ range (rank j), ∑ i_3 ∈ range (rank i), ∑ i_4 ∈ range (5 - 4 * mode), c0 * (R i_3 i_2 i_4 * angPair (gg i i_3) 5 (gg j i_2) i_4 i_1) = 3 ^ (1 - v) * …
  simp only [← mul_sum]

include K in
lemma St.total {mode} (hm : mode < 2) (kn : known mode i j = 1) : Total v mode i j (cross mode i j) := by
  refine (I.expand K mode fun k hk l hl u _ => I.rm K hk hl (by omega) _).cast (fun _ => rfl) ?_
  --> ⊢ 3 ^ (1 - v) * (c0 * ∑ c ∈ range (v + 1), ∑ l ∈ range (rank j), ∑ k ∈ range (rank i), ∑ u ∈ range (5 - 4 * mode), radPair (rg i k) 4 (rg j l) (u + 5 * mode) * angPair (gg i k) 5 (gg j l) u c) = 3 ^ (1 - v) * (c0 * cross mode i j)
  simp only [cross, I.kd]; congr 2
  --> ⊢ … = ∑ x ∈ range (v + 1), ∑ m ∈ range half, crossT m x mode i j
  refine sum_congr rfl fun c hc => ?_
  --> c : ℕ;  hc : c ∈ range (v + 1)  ⊢ … = ∑ m ∈ range half, crossT m c mode i j
  rw [mem_range] at hc
  --> hc : c < v + 1
  by_cases e : parity i % 2 = parity j % 2
  --> e : parity i % 2 = parity j % 2
  · have m m : crossT m c mode i j = crossPart m c mode i j := ite_eq_left_iff.2 fun h => by
      --> m : ℕ
      --> h : ¬(c ≤ kind i ∧ kind i = kind j ∧ parity i % 2 = parity j % 2 ∧ known mode i j = 1 ∧ 2 * m < min (degree i + 3) (degree j + 3))
      --> ⊢ 0 = crossPart m c mode i j
      have z : min (degree i + 3) (degree j + 3) - (2 * m + (parity i + c) % 2) = 0 := by have := I.kd; have := K.kd; /-> this✝ : kind i = v;  this : kind j = v -/ omega
      simp only [crossPart, z, range_zero, sum_empty, mul_zero, sum_const_zero]
    simp only [m, crossPart, trim_eq]
    rw [sum_comm (s := range half)]; refine sum_congr rfl fun l hl => ?_
    --> l : ℕ;  hl : l ∈ range (rank j)  ⊢ (long)
    rw [sum_comm (s := range half)]; refine sum_congr rfl fun k hk => ?_
    --> k : ℕ;  hk : k ∈ range (rank i)  ⊢ (long)
    rw [sum_comm (s := range half)]; refine sum_congr rfl fun u hu => ?_
    --> u : ℕ;  hu : u ∈ range (5 - 4 * mode)  ⊢ (long)
    rw [known, if_pos e] at kn
    --> kn : needed mode (source i) (source j) = 1  ⊢ (long)
    simp only [← mul_sum (range half), radCross, angPair, hat, I.own hk, K.own hl, I.rown (I.sp hk), K.rown (K.sp hl), I.src.kd, K.src.kd,
      show (u + 5 * mode) / 5 = mode by rw [mem_range] at hu; omega, kn, e, and_self, if_true,
      show (parity j + c) % 2 = (parity i + c) % 2 by omega]
  --> e : ¬parity i % 2 = parity j % 2
  · simp +contextual only [crossT, angPair, I.own, K.own, e, false_and, and_false, if_false, mul_zero, sum_const_zero]

lemma St.six {l} (hl : l ∈ range (span i)) (c x) :
    AG (gg i l) c 6 x = ∑ k ∈ range (Numerics.rank i), ∑ u ∈ range 5, Numerics.along (rg i l) k u * AG (gg i k) c u x := by
  rw [AG, withResidual, if_pos rfl, I.own' hl, Nat.add_sub_cancel_left]
  --> ⊢ ∑ k ∈ range (rank i), ∑ u ∈ range 5, Numerics.along (first (source i) + l) k u * AF (first i + k) c u x = …
  exact sum_congr rfl fun k _ => sum_congr rfl fun u hu => by rw [AG_eq (by rw [mem_range] at hu; /-> k : ℕ;  x✝ : k ∈ range (rank i);  u : ℕ;  hu : u < 5  ⊢ u ≠ 6 -/ omega)]

lemma St.norm_eq {k c t} (hk : k ∈ range (span i)) (hc : c ∈ range (v + 1)) (ht : t ≠ 5) : shapeT (gg i k) c t = angPair (gg i k) t (gg i k) t c := by
  simp only [shapeT, shapeNorm, short_eq, crop_eq, angPair, hat, across, trim_eq, I.own' hk, I.kd, mem_range_succ_iff.1 hc, if_true, ht, if_false, min_self, sq]

lemma St.totalOwn : Total v 0 i i (Numerics.own i) := by
  refine (I.expand I 0 (R := fun k l u => Numerics.along (rg i k) l u) fun k hk l hl u hu => by
    --> k : ℕ;  hk : k ∈ range (span i);  l : ℕ;  hl : l ∈ range (span i);  u : ℕ;  hu : u ∈ range (5 - 4 * 0)
    --> ⊢ RM v (fun x => RF (rg i k) 4 x * RF (rg i l) (u + 5 * 0) x) (Numerics.along (rg i k) l u)
    simpa only [mul_comm (RF _ 4 _)] using! I.rmA hl hk (mem_range.1 hu)).cast (fun _ => rfl) ?_
  --> ⊢ 3 ^ (1 - v) * (c0 * ∑ c ∈ range (v + 1), ∑ l ∈ range (rank i), ∑ k ∈ range (rank i), ∑ u ∈ range (5 - 4 * 0), Numerics.along (rg i k) l u * angPair (gg i k) 5 (gg i l) u c) = 3 ^ (1 - v) * (c0 * Numerics.own i)
  simp only [Numerics.own, I.kd]; congr 2
  --> ⊢ … = ∑ x ∈ range (v + 1), ∑ k ∈ range (rank i), shapeT (first i + k) x 5
  refine sum_congr rfl fun c hc => sum_comm.trans (sum_congr rfl fun k hk => ?_)
  --> c : ℕ;  hc : c ∈ range (v + 1);  k : ℕ;  hk : k ∈ range (rank i)
  --> ⊢ ∑ x ∈ range (rank i), ∑ u ∈ range (5 - 4 * 0), Numerics.along (rg i k) x u * angPair (gg i k) 5 (gg i x) u c = shapeT (first i + k) c 5
  obtain ⟨f, hf, -⟩ := rm_unit v
  --> f : E → ℝ;  hf : RM v f 1
  trans angPair (gg i k) 5 (gg i k) 6 c
  --> ⊢ … = angPair (gg i k) 5 (gg i k) 6 c
  · have := (HI.sum _ fun l hl => HI.sum (range 5) fun u _ => (I.pair I (I.sp hk) (I.sp hl) hc hf 5 u).smul (Numerics.along (rg i k) l u)).eq
      (I.pair I (I.sp hk) (I.sp hk) hc hf 5 6) fun x => by
        --> x : E
        --> ⊢ ∑ i_1 ∈ range (rank i), ∑ i_2 ∈ range 5, Numerics.along (rg i k) i_1 i_2 * (s x ^ (2 * v) / om x * (f x * (AG (gg i k) c 5 x * AG (gg i i_1) c i_2 x))) = s x ^ (2 * v) / om x * (f x * (AG (gg i k) c 5 x * AG (gg i k) c 6 x))
        simp only [I.six (I.sp hk), mul_sum]; /-> ⊢ … = ∑ x_1 ∈ range (rank i), ∑ i_1 ∈ range 5, s x ^ (2 * v) / om x * (f x * (AG (gg i k) c 5 x * (Numerics.along (rg i k) x_1 i_1 * AG (gg i x_1) c i_1 x))) -/ exact sum_congr rfl fun _ _ => sum_congr rfl fun _ _ => by ring
    --> this : ∑ i_1 ∈ range (rank i), ∑ i_2 ∈ range 5, Numerics.along (rg i k) i_1 i_2 * (c0 * (1 * angPair (gg i k) 5 (gg i i_1) i_2 c)) = c0 * (1 * angPair (gg i k) 5 (gg i k) 6 c)
    simp only [one_mul, mul_left_comm _ c0, ← mul_sum] at this
    --> this : c0 * ∑ i_1 ∈ range (rank i), ∑ i_2 ∈ range 5, Numerics.along (rg i k) i_1 i_2 * angPair (gg i k) 5 (gg i i_1) i_2 c = c0 * angPair (gg i k) 5 (gg i k) 6 c
    exact mul_left_cancel₀ c0_pos.ne' this
  --> ⊢ angPair (gg i k) 5 (gg i k) 6 c = shapeT (first i + k) c 5
  simp only [shapeT, shapeDot, angPair, hat, across, trim_eq, I.own hk, I.kd, mem_range_succ_iff.1 hc, if_true, min_self]

lemma St.partSq {c} (hc : c ∈ range (v + 1)) : ∃ F, HI volume F (c0 * (2.016 * inSpan i c + 2 * offSpan i c)) ∧
    ∀ x ∈ U, s x ^ (2 * v) * (GG 0 i c x * GG 0 i c x) / om x ≤ F x := by
  obtain ⟨f, hf, f0⟩ := rm_unit v
  --> f : E → ℝ;  hf : RM v f 1;  f0 : ∀ (x : E), 0 ≤ f x
  let rem k t x := RF (rg i k) t x - ∑ l ∈ range (span i), Numerics.along (rg i l) k t * RF (rg i l) 4 x
  have rr {k t} (hk : k ∈ range (span i)) (ht : t < 5) : RM v (fun x => rem k t x ^ 2) (leftOver (rg i k) t) := by
    simp only [leftOver, I.rown hk, I.span_eq, Nat.add_sub_cancel_left]
    --> ⊢ RM v (fun x => rem k t x ^ 2) (radPair (rg i k) t (rg i k) t - ∑ x ∈ range (span i), Numerics.along (first (source i) + x) k t * (2 * Numerics.along (first (source i) + x) k t - ∑ x_1 ∈ range (span i), Numerics.along (first (source i) + x_1) k t * Numerics.along (first (source i) + x_1) x 4))
    convert (I.rm I hk hk ht t).sub (RM.sum _ fun l hl => (((I.rmA hk hl ht).smul 2).sub (RM.sum _ fun m hm =>
      (I.rmA (t := 4) hl hm (by omega)).smul (Numerics.along (rg i m) k t))).smul (Numerics.along (rg i l) k t)) using 1
    --> ⊢ (fun x => rem k t x ^ 2) = fun x => RF (rg i k) t x * RF (rg i k) t x - ∑ n ∈ range (span i), Numerics.along (rg i n) k t * (2 * (RF (rg i k) t x * RF (rg i n) 4 x) - ∑ n_1 ∈ range (span i), Numerics.along (rg i n_1) k t * (RF (rg i n) 4 x * RF (rg i n_1) 4 x))
    funext x
    --> x : E  ⊢ rem k t x ^ 2 = …
    rw [show ∀ a b : ℝ, (a - b) ^ 2 = a * a - b * (2 * a - b) from fun _ _ => by ring, sum_mul]
    --> ⊢ RF (rg i k) t x * RF (rg i k) t x - ∑ i_1 ∈ range (span i), Numerics.along (rg i i_1) k t * RF (rg i i_1) 4 x * (2 * RF (rg i k) t x - ∑ l ∈ range (span i), Numerics.along (rg i l) k t * RF (rg i l) 4 x) = …
    exact congrArg _ (sum_congr rfl fun l _ => by simp only [mul_left_comm _ (RF (rg i l) 4 x), ← mul_sum]; /-> l : ℕ;  x✝ : l ∈ range (span i)  ⊢ … * (2 * RF (rg i k) t x - ∑ l ∈ range (span i), Numerics.along (rg i l) k t * RF (rg i l) 4 x) = Numerics.along (rg i l) k t * (2 * (RF (rg i k) t x * RF (rg i l) 4 x) - RF (rg i l) 4 x * ∑ i_1 ∈ range (span i), Numerics.along (rg i i_1) k t * RF (rg i i_1) 4 x) -/ ring)
  have off : HI volume (fun x => s x ^ (2 * v) / om x * ∑ k ∈ range (Numerics.rank i), ∑ t ∈ range 5, (rem k t x * AG (gg i k) c t x) ^ 2 / strayWeight i c k t)
      (c0 * ∑ k ∈ range (Numerics.rank i), ∑ t ∈ range 5, stray i c k t / strayWeight i c k t) := by
    simp only [stray, mul_sum]
    --> ⊢ HI volume (fun x => ∑ x_1 ∈ range (rank i), ∑ i_1 ∈ range 5, s x ^ (2 * v) / om x * ((rem x_1 i_1 x * AG (gg i x_1) c i_1 x) ^ 2 / strayWeight i c x_1 i_1)) (∑ x ∈ range (rank i), ∑ i_1 ∈ range 5, c0 * (leftOver (first (source i) + x) i_1 * shapeT (first i + x) c i_1 / strayWeight i c x i_1))
    exact HI.sum _ fun k hk => HI.sum _ fun t ht => ((I.pair I (I.sp hk) (I.sp hk) hc (rr (I.sp hk) (mem_range.1 ht)) t t).smul (strayWeight i c k t)⁻¹).cast
      (fun x => by ring) (by rw [I.norm_eq (I.sp hk) hc (mem_range.1 ht).ne]; /-> k : ℕ;  hk : k ∈ range (rank i);  t : ℕ;  ht : t ∈ range 5  ⊢ (strayWeight i c k t)⁻¹ * (c0 * (leftOver (rg i k) t * angPair (gg i k) t (gg i k) t c)) = c0 * (leftOver (first (source i) + k) t * angPair (gg i k) t (gg i k) t c / strayWeight i c k t) -/ ring)
  have ins : HI volume (fun x => s x ^ (2 * v) / om x * ((∑ l ∈ range (span i), RF (rg i l) 4 x * AG (gg i l) c 6 x) ^ 2 + f x * ∑ k ∈ range (span i),
      ∑ l ∈ range (span i), AG (gg i k) c 6 x * ((if k = l then 1.008 else 0) - Numerics.along (rg i l) k 4) * AG (gg i l) c 6 x)) (c0 * 1.008 * inSpan i c) := by
    refine (HI.sum _ fun k hk => HI.sum _ fun l hl => I.pair I hk hl hc ((I.rmA (t := 4) hk hl (by omega)).sub
      (hf.smul (Numerics.along (rg i l) k 4 - if k = l then 1.008 else 0))) 6 6).cast (fun x => ?_) ?_
    --> x : E
    --> ⊢ ∑ i_1 ∈ range (span i), ∑ i_2 ∈ range (span i), s x ^ (2 * v) / om x * ((RF (rg i i_1) 4 x * RF (rg i i_2) 4 x - (Numerics.along (rg i i_2) i_1 4 - if i_1 = i_2 then 1.008 else 0) * f x) * (AG (gg i i_1) c 6 x * AG (gg i i_2) c 6 x)) = …
    · rw [sq, sum_mul_sum]; simp only [mul_sum, ← sum_add_distrib]; /-> ⊢ … = ∑ x_1 ∈ range (span i), ∑ i_1 ∈ range (span i), s x ^ (2 * v) / om x * (RF (rg i x_1) 4 x * AG (gg i x_1) c 6 x * (RF (rg i i_1) 4 x * AG (gg i i_1) c 6 x) + f x * (AG (gg i x_1) c 6 x * ((if x_1 = i_1 then 1.008 else 0) - Numerics.along (rg i i_1) x_1 4) * AG (gg i i_1) c 6 x)) -/ exact sum_congr rfl fun _ _ => sum_congr rfl fun _ _ => by ring
    --> ⊢ ∑ i_1 ∈ range (span i), ∑ i_2 ∈ range (span i), c0 * ((Numerics.along (rg i i_2) i_1 4 - (Numerics.along (rg i i_2) i_1 4 - if i_1 = i_2 then 1.008 else 0) * 1) * angPair (gg i i_1) 6 (gg i i_2) 6 c) = c0 * 1.008 * inSpan i c
    rw [inSpan, mul_sum]
    --> ⊢ … = ∑ i_1 ∈ range (span i), c0 * 1.008 * shapeT (first i + i_1) c 6
    exact sum_congr rfl fun k hk => by
      --> k : ℕ;  hk : k ∈ range (span i)
      --> ⊢ ∑ i_1 ∈ range (span i), c0 * ((Numerics.along (rg i i_1) k 4 - (Numerics.along (rg i i_1) k 4 - if k = i_1 then 1.008 else 0) * 1) * angPair (gg i k) 6 (gg i i_1) 6 c) = c0 * 1.008 * shapeT (first i + k) c 6
      simp only [mul_one, sub_sub_cancel, ite_mul, mul_ite, zero_mul, mul_zero, sum_ite_eq, hk, if_true, I.norm_eq (t := 6) hk hc (by omega), mul_assoc]
  refine ⟨_, ((ins.smul 2).add (off.smul (2 * ∑ k ∈ range (Numerics.rank i), ∑ t ∈ range 5, strayWeight i c k t))).cast
    (fun _ => rfl) (by rw [offSpan]; ring), fun x hx => ?_⟩
  --> x : E;  hx : x ∈ U  ⊢ (long)
  have p := mul_nonneg (f0 x) ((I.T.2 i I.lt).2.2.2.2.2.2 fun l => AG (gg i l) c 6 x)
  --> p : 0 ≤ f x * ∑ i_1 ∈ range (span i), ∑ j ∈ range (span i), AG (gg i i_1) c 6 x * (fun k l => (if k = l then 1.008 else 0) - Numerics.along (first (source i) + l) k 4) i_1 j * AG (gg i j) c 6 x
  --> ⊢ (long)
  have w k t : 0 < strayWeight i c k t := by unfold strayWeight; /-> ⊢ 0 < √(|stray i c k t| + |inSpan i c| / 100000000 + 0.1 ^ 300) -/ positivity
  have cs := sum_sq_le_sum_mul_sum_of_sq_le_mul (range (Numerics.rank i) ×ˢ range 5) (r := fun p => rem p.1 p.2 x * AG (gg i p.1) c p.2 x)
    (f := fun p => strayWeight i c p.1 p.2) (g := fun p => (rem p.1 p.2 x * AG (gg i p.1) c p.2 x) ^ 2 / strayWeight i c p.1 p.2)
    (fun _ _ => (w _ _).le) (fun _ _ => div_nonneg (sq_nonneg _) (w _ _).le) fun _ _ => (mul_div_cancel₀ _ (w _ _).ne').ge
  --> cs : (∑ i_1 ∈ range (rank i) ×ˢ range 5, rem i_1.1 i_1.2 x * AG (gg i i_1.1) c i_1.2 x) ^ 2 ≤ (∑ i_1 ∈ range (rank i) ×ˢ range 5, strayWeight i c i_1.1 i_1.2) * ∑ i_1 ∈ range (rank i) ×ˢ range 5, (rem i_1.1 i_1.2 x * AG (gg i i_1.1) c i_1.2 x) ^ 2 / strayWeight i c i_1.1 i_1.2
  --> ⊢ (long)
  simp only [sum_product] at cs
  --> cs : (∑ x_1 ∈ range (rank i), ∑ x_2 ∈ range 5, rem x_1 x_2 x * AG (gg i x_1) c x_2 x) ^ 2 ≤ (∑ x ∈ range (rank i), ∑ x_1 ∈ range 5, strayWeight i c x x_1) * ∑ x_1 ∈ range (rank i), ∑ x_2 ∈ range 5, (rem x_1 x_2 x * AG (gg i x_1) c x_2 x) ^ 2 / strayWeight i c x_1 x_2
  --> ⊢ (long)
  have sp : GG 0 i c x = ∑ l ∈ range (span i), RF (rg i l) 4 x * AG (gg i l) c 6 x + ∑ k ∈ range (Numerics.rank i), ∑ t ∈ range 5, rem k t x * AG (gg i k) c t x := by
    simp +contextual only [I.six, mul_sum]
    --> ⊢ GG 0 i c x = ∑ x_1 ∈ range (span i), ∑ x_2 ∈ range (rank i), ∑ i_1 ∈ range 5, RF (rg i x_1) 4 x * (Numerics.along (rg i x_1) x_2 i_1 * AG (gg i x_2) c i_1 x) + …
    rw [sum_comm, ← sum_add_distrib]; refine sum_congr rfl fun k _ => ?_
    --> k : ℕ;  x✝ : k ∈ range (rank i)
    --> ⊢ ∑ u ∈ range (5 - 4 * 0), RF (rg i k) (u + 5 * 0) x * AF (gg i k) c u x = ∑ x_1 ∈ range (span i), ∑ i_1 ∈ range 5, RF (rg i x_1) 4 x * (Numerics.along (rg i x_1) k i_1 * AG (gg i k) c i_1 x) + …
    rw [sum_comm, ← sum_add_distrib]; refine sum_congr rfl fun t ht => ?_
    --> t : ℕ;  ht : t ∈ range 5
    --> ⊢ RF (rg i k) (t + 5 * 0) x * AF (gg i k) c t x = ∑ x_1 ∈ range (span i), RF (rg i x_1) 4 x * (Numerics.along (rg i x_1) k t * AG (gg i k) c t x) + rem k t x * AG (gg i k) c t x
    simp only [AG_eq (t := t) (by rw [mem_range] at ht; omega), rem, ← mul_assoc, ← sum_mul, mul_zero, add_zero]
    --> ⊢ RF (rg i k) t x * AF (gg i k) c t x = (∑ i_1 ∈ range (span i), RF (rg i i_1) 4 x * Numerics.along (rg i i_1) k t) * AF (gg i k) c t x + (RF (rg i k) t x - ∑ l ∈ range (span i), Numerics.along (rg i l) k t * RF (rg i l) 4 x) * AF (gg i k) c t x
    simp only [mul_comm (RF _ 4 x)]; /-> ⊢ RF (rg i k) t x * AF (gg i k) c t x = (∑ x_1 ∈ range (span i), Numerics.along (rg i x_1) k t * RF (rg i x_1) 4 x) * AF (gg i k) c t x + … -/ ring
  rw [mul_left_comm 2 (_ / _), mul_left_comm (2 * _) (_ / _), ← mul_add, mul_div_right_comm, sp]
  refine mul_le_mul_of_nonneg_left ?_ (div_nonneg (pow_nonneg (s_nonneg x) _) (om_pos hx).le)
  linear_combination 2 * p + 2 * cs + sq_nonneg ((∑ l ∈ range (span i), RF (rg i l) 4 x * AG (gg i l) c 6 x) -
    ∑ k ∈ range (Numerics.rank i), ∑ t ∈ range 5, rem k t x * AG (gg i k) c t x)

lemma St.totalSq : ∑ a, ∫ x, vec v (GG 0 i) a x * vec v (GG 0 i) a x / om x ≤ 3 ^ (1 - v) * (c0 * square i) := by
  choose! F hF le using fun c hc => I.partSq (c := c) hc
  --> F : ℕ → E → ℝ
  --> hF : ∀ c ∈ range (v + 1), HI volume (F c) (c0 * (2.016 * inSpan i c + 2 * offSpan i c))
  --> le : ∀ c ∈ range (v + 1), ∀ x ∈ U, s x ^ (2 * v) * (GG 0 i c x * GG 0 i c x) / om x ≤ F c x
  refine ((HI.sum _ fun a _ => (Cl.div_om ((I.clG 0 a).mul (I.clG 0 a))).int).leU ((HI.sum _ hF).smul (3 ^ (1 - v))) fun x hx => ?_).trans_eq
    (by rw [← mul_sum, square, I.kd])
  --> x : E;  hx : x ∈ U
  --> ⊢ ∑ i_1, vec v (GG 0 i) i_1 x * vec v (GG 0 i) i_1 x / om x ≤ 3 ^ (1 - v) * ∑ i ∈ range (v + 1), F i x
  rw [← sum_div]
  --> ⊢ (∑ i_1, vec v (GG 0 i) i_1 x * vec v (GG 0 i) i_1 x) / om x ≤ 3 ^ (1 - v) * ∑ i ∈ range (v + 1), F i x
  refine (div_le_div_of_nonneg_right (metric_le hx I.hv fun c => GG 0 i c x) (om_pos hx).le).trans ?_
  --> ⊢ (3 ^ (1 - v) * ∑ c ∈ range (v + 1), s x ^ (2 * v) * (GG 0 i c x * GG 0 i c x)) / om x ≤ …
  rw [mul_div_assoc, sum_div]; /-> ⊢ 3 ^ (1 - v) * ∑ i_1 ∈ range (v + 1), s x ^ (2 * v) * (GG 0 i i_1 x * GG 0 i i_1 x) / om x ≤ … -/ exact mul_le_mul_of_nonneg_left (sum_le_sum fun c hc => le c hc x hx) (by positivity)

def cv (v : ℕ) : ℝ := 3 ^ (1 - v) * c0 / 3
def ax {v : ℕ} (a : Fin (2 * v + 1)) : Fin 3 := Fin.ofNat 3 a

include K in
lemma St.entry {mode R} (hR : Total v mode i j R) (a b : Fin (2 * v + 1)) :
    HI volume (fun x => vec v (FF i) (ax a) x * vec v (GG mode j) (ax b) x / om x) (if a = b then cv v * R else 0) := by
  have h a b := (Cl.div_om ((I.clF a).mul (K.clG mode b))).int
  --> h : ∀ (a b : Fin 3), HI volume (fun x => vec v (FF i) a x * vec v (GG mode j) b x / om x) (∫ (x : E), vec v (FF i) a x * vec v (GG mode j) b x / om x)
  refine (h _ _).cast (fun _ => rfl) ?_
  --> ⊢ ∫ (x : E), vec v (FF i) (ax a) x * vec v (GG mode j) (ax b) x / om x = if a = b then cv v * R else 0
  split_ifs with e
  --> e : a = b  ⊢ ∫ (x : E), vec v (FF i) (ax a) x * vec v (GG mode j) (ax b) x / om x = cv v * R
  · have := (HI.sum univ fun a _ => h a a).eq hR fun _ => rfl
    --> this : ∑ i_1, ∫ (x : E), vec v (FF i) i_1 x * vec v (GG mode j) i_1 x / om x = 3 ^ (1 - v) * (c0 * R)
    rw [sum_congr rfl fun a _ => vec_diag (FF_act i) (GG_act mode j) om_act a (ax b), Fin.sum_univ_three] at this
    --> this : ((∫ (x : E), vec v (FF i) (ax b) x * vec v (GG mode j) (ax b) x / om x) + ∫ (x : E), vec v (FF i) (ax b) x * vec v (GG mode j) (ax b) x / om x) + ∫ (x : E), vec v (FF i) (ax b) x * vec v (GG mode j) (ax b) x / om x = 3 ^ (1 - v) * (c0 * R)
    rw [e, cv]; /-> ⊢ ∫ (x : E), vec v (FF i) (ax b) x * vec v (GG mode j) (ax b) x / om x = 3 ^ (1 - v) * c0 / 3 * R -/ linarith
  --> e : ¬a = b  ⊢ ∫ (x : E), vec v (FF i) (ax a) x * vec v (GG mode j) (ax b) x / om x = 0
  obtain rfl : v = 1 := by have := I.hv; /-> this : v < 2 -/ omega
  --> ⊢ ∫ (x : E), vec 1 (FF i) (ax a) x * vec 1 (GG mode j) (ax b) x / om x = 0
  exact vec_off (FF_act i) (GG_act mode j) om_act (by simpa [ax] using e)

include K in
lemma St.gram {R} (hR : Total v 1 i j R) (a b : Fin (2 * v + 1)) : ip (vec v (FF i) (ax a)) (vec v (FF j) (ax b)) = if a = b then cv v * R else 0 :=
  (hi_ip (I.clF _) (K.clF _)).eqU (I.entry K hR a b) fun x hx => by rw [vec_self (i := j) hx, mul_div_assoc]

include K in
lemma St.form {R} (hR : Total v 0 i j R) (a b : Fin (2 * v + 1)) :
    Q (guess (source j)) (vec v (FF i) (ax a)) (vec v (FF j) (ax b)) = if a = b then cv v * R else 0 :=
  (green (I.clF _) (K.clF _) _).eqU (I.entry K hR a b) fun x hx => by rw [K.res hx, mul_div_assoc]

lemma St.resSq (c : Fin (2 * v + 1) → ℝ) : ∃ R ≤ ∑ a, c a ^ 2 * (cv v * square i),
    HI volume (fun x => (∑ a, c a * resid (guess (source i)) (vec v (FF i) (ax a)) x) ^ 2 * om x) R := by
  refine ⟨_, ?_, (HI.sum univ fun a _ => HI.sum univ fun b _ => (Cl.div_om ((I.clG 0 (ax a)).mul (I.clG 0 (ax b)))).int.smul (c a * c b)).castU (fun x hx => by
    --> x : E;  hx : x ∈ U
    --> ⊢ ∑ i_1, ∑ i_2, c i_1 * c i_2 * (vec v (GG 0 i) (ax i_1) x * vec v (GG 0 i) (ax i_2) x / om x) = …
    rw [sq, sum_mul_sum]; simp only [I.res hx, sum_mul]; exact sum_congr rfl fun _ _ => sum_congr rfl fun _ _ => by field_simp) rfl⟩
  --> ⊢ ∑ i_1, ∑ i_2, c i_1 * c i_2 * ∫ (x : E), vec v (GG 0 i) (ax i_1) x * vec v (GG 0 i) (ax i_2) x / om x ≤ ∑ a, c a ^ 2 * (cv v * square i)
  refine sum_le_sum fun a _ => ?_
  --> a : Fin (2 * v + 1);  x✝ : a ∈ univ
  --> ⊢ ∑ i_1, c a * c i_1 * ∫ (x : E), vec v (GG 0 i) (ax a) x * vec v (GG 0 i) (ax i_1) x / om x ≤ c a ^ 2 * (cv v * square i)
  rw [sum_eq_single a (fun b _ n => by
    --> b : Fin (2 * v + 1);  x✝ : b ∈ univ;  n : b ≠ a
    --> ⊢ c a * c b * ∫ (x : E), vec v (GG 0 i) (ax a) x * vec v (GG 0 i) (ax b) x / om x = 0
    obtain rfl : v = 1 := by have := I.hv; omega
    --> ⊢ c a * c b * ∫ (x : E), vec 1 (GG 0 i) (ax a) x * vec 1 (GG 0 i) (ax b) x / om x = 0
    rw [vec_off (GG_act 0 i) (GG_act 0 i) om_act (by simpa [ax] using n.symm), mul_zero]) (by simp), ← sq]
  --> ⊢ c a ^ 2 * ∫ (x : E), vec v (GG 0 i) (ax a) x * vec v (GG 0 i) (ax a) x / om x ≤ c a ^ 2 * (cv v * square i)
  have := I.totalSq
  --> this : ∑ a, ∫ (x : E), vec v (GG 0 i) a x * vec v (GG 0 i) a x / om x ≤ 3 ^ (1 - v) * (c0 * square i)
  rw [sum_congr rfl fun b _ => vec_diag (GG_act 0 i) (GG_act 0 i) om_act b (ax a), Fin.sum_univ_three] at this
  --> this : ((∫ (x : E), vec v (GG 0 i) (ax a) x * vec v (GG 0 i) (ax a) x / om x) + ∫ (x : E), vec v (GG 0 i) (ax a) x * vec v (GG 0 i) (ax a) x / om x) + ∫ (x : E), vec v (GG 0 i) (ax a) x * vec v (GG 0 i) (ax a) x / om x ≤ 3 ^ (1 - v) * (c0 * square i)
  exact mul_le_mul_of_nonneg_left (by rw [cv]; linarith) (sq_nonneg _)
end

/-! ## The two bounds in each sector -/

lemma cv_pos (v) : 0 < cv v := by have := c0_pos; unfold cv; /-> this : 0 < c0  ⊢ 0 < 3 ^ (1 - v) * c0 / 3 -/ positivity

lemma definite {n} {G : ℕ → ℕ → ℝ} (h : psd n fun p q => G p q - if p = q then tiny else 0) (c : Fin n → ℝ) (hc : c ≠ 0) :
    0 < ∑ p : Fin n, ∑ q : Fin n, c p * G p q * c q := by
  have := h fun p => if h : p < n then c ⟨p, h⟩ else 0
  --> this : 0 ≤ ∑ i ∈ range n, ∑ j ∈ range n, (if h : i < n then c ⟨i, h⟩ else 0) * (fun p q => G p q - if p = q then tiny else 0) i j * if h : j < n then c ⟨j, h⟩ else 0
  simp [sum_range, mul_sub, sub_mul, Fin.val_inj] at this
  --> this : ∑ x, c x * tiny * c x ≤ ∑ x, ∑ x_1, c x * G ↑x ↑x_1 * c x_1
  obtain ⟨p, hp⟩ := Function.ne_iff.1 hc
  --> p : Fin n;  hp : c p ≠ 0 p
  have t : 0 < tiny := pow_pos (by norm_num) _
  refine lt_of_lt_of_le ?_ this
  --> ⊢ 0 < ∑ x, c x * tiny * c x
  simp only [mul_right_comm _ tiny, ← sum_mul]
  --> ⊢ 0 < (∑ i, c i * c i) * tiny
  exact mul_pos (sum_pos' (fun _ _ => mul_self_nonneg _) ⟨p, mem_univ _, mul_self_pos.2 hp⟩) t

lemma family (F : Facts) {v side} (hv : v < 2) (hs : side < 2) : ∃ N : Fin (chosen v side) → Fin (chosen v side) → ℝ, ∀ p : Fin (chosen v side),
    St v (choice v side p) ∧ ∀ q : Fin (chosen v side), Total v 0 (choice v side p) (choice v side q) (entry 0 v side p q) ∧
      Total v 1 (choice v side p) (choice v side q) (N p q) ∧ ∀ c : Fin (chosen v side) → ℝ, 0 ≤ c p * c q * Numerics.lift v side p q * (N p q - entry 1 v side p q) := by
  obtain ⟨-, -, -, -, T, ch, -, -, -, -, pr, -⟩ := F
  --> T : (∀ l < layers, 0 < alpha l) ∧ ∀ i < states, degree i + 3 ≤ 2 * half ∧ (∀ k < span i, owner (first i + k) = i) ∧ rank i ≤ span i ∧ source i < states ∧ kind (source i) = kind i ∧ span (source i) = span i ∧ psd (span i) fun k l => (if k = l then 1.008 else 0) - Numerics.along (first (source i) + l) k 4
  --> ch : ∀ v < 2, ∀ side < 2, ∀ n < chosen v side, choice v side n < states ∧ kind (choice v side n) = v ∧ 0 < lift v side n n ∧ ∀ mode < 2, ∀ q < chosen v side, n = q ∨ known mode (choice v side n) (choice v side q) = 1
  --> pr : ∀ i < states, proxy i < states ∧ kind (proxy i) = kind i ∧ known 1 i (proxy i) = 1 ∧ known 1 (proxy i) (proxy i) = 1
  replace ch (p : Fin (chosen v side)) := ch v hv side hs p p.2
  --> ch : ∀ (p : Fin (chosen v side)), choice v side ↑p < states ∧ kind (choice v side ↑p) = v ∧ 0 < lift v side ↑p ↑p ∧ ∀ mode < 2, ∀ q < chosen v side, ↑p = q ∨ known mode (choice v side ↑p) (choice v side q) = 1
  have S p : St v _ := ⟨⟨T.1, T.2⟩, hv, (ch p).1, (ch p).2.1⟩
  --> S : ∀ (p : Fin (chosen v side)), St v (choice v side ↑p)
  have dia {i} (I : St v i) : ∃ N, Total v 1 i i N ∧ least i ≤ N := by
    obtain ⟨a, b, k1, k2⟩ := pr i I.lt
    --> a : proxy i < states;  b : kind (proxy i) = kind i;  k1 : known 1 i (proxy i) = 1
    --> k2 : known 1 (proxy i) (proxy i) = 1
    have K : St v (proxy i) := ⟨I.T, hv, a, b.trans I.kd⟩
    have := c0_pos; have w := cv_pos v
    --> this : 0 < c0;  w : 0 < cv v
    obtain ⟨N, hN⟩ : ∃ N, Total v 1 i i N := ⟨_ / 3 ^ (1 - v) / c0, (HI.sum univ fun a _ => (Cl.div_om ((I.clF a).mul (I.clG 1 a))).int).cast
      (fun _ => rfl) ((congrArg _ (mul_div_cancel₀ _ this.ne')).trans (mul_div_cancel₀ _ (by positivity))).symm⟩
    refine ⟨N, hN, ?_⟩
    --> ⊢ least i ≤ N
    have f (t : ℝ) := HI.zero.le (((hi_ip (I.clF (ax (v := v) 0)) (I.clF (ax (v := v) 0))).sub
      ((hi_ip (I.clF (ax (v := v) 0)) (K.clF (ax (v := v) 0))).smul (2 * t))).add ((hi_ip (K.clF (ax (v := v) 0)) (K.clF (ax (v := v) 0))).smul (t ^ 2)))
      fun x => by linarith only [sq_nonneg (vec v (FF i) (ax (v := v) 0) x - t * vec v (FF (proxy i)) (ax (v := v) 0) x)]
    --> f : ∀ (t : ℝ), 0 ≤ ip (vec v (FF i) (ax 0)) (vec v (FF i) (ax 0)) - 2 * t * ip (vec v (FF i) (ax 0)) (vec v (FF (proxy i)) (ax 0)) + t ^ 2 * ip (vec v (FF (proxy i)) (ax 0)) (vec v (FF (proxy i)) (ax 0))
    simp only [I.gram I hN, I.gram K (I.total K one_lt_two k1), K.gram K (K.total K one_lt_two k2), if_true] at f
    --> f : ∀ (t : ℝ), 0 ≤ cv v * N - 2 * t * (cv v * cross 1 i (proxy i)) + t ^ 2 * (cv v * cross 1 (proxy i) (proxy i))
    rw [least, ← sub_nonneg]
    --> ⊢ 0 ≤ N - cross 1 i (proxy i) ^ 2 / cross 1 (proxy i) (proxy i)
    generalize cross 1 i (proxy i) = x, cross 1 (proxy i) (proxy i) = y at f
    --> x y : ℝ;  f : ∀ (t : ℝ), 0 ≤ cv v * N - 2 * t * (cv v * x) + t ^ 2 * (cv v * y)  ⊢ 0 ≤ N - x ^ 2 / y
    exact nonneg_of_mul_nonneg_right ((f (x / y)).trans_eq (by by_cases z : y = 0; simp [z]; field_simp; ring)) w
  choose N hN le using fun p => dia (S p)
  --> N : Fin (chosen v side) → ℝ
  --> hN : ∀ (p : Fin (chosen v side)), Total v 1 (choice v side ↑p) (choice v side ↑p) (N p)
  --> le : ∀ (p : Fin (chosen v side)), least (choice v side ↑p) ≤ N p
  refine ⟨fun p q => if p = q then N p else entry 1 v side p q, fun p => ⟨S p, fun q => ?_⟩⟩
  --> p q : Fin (chosen v side)
  --> ⊢ … ∧ Total v 1 (choice v side ↑p) (choice v side ↑q) ((fun p q => if p = q then N p else entry 1 v side ↑p ↑q) p q) ∧ ∀ (c : Fin (chosen v side) → ℝ), 0 ≤ c p * c q * lift v side ↑p ↑q * ((fun p q => if p = q then N p else entry 1 v side ↑p ↑q) p q - entry 1 v side ↑p ↑q)
  by_cases e : p = q
  --> e : p = q
  · subst e; simp only [entry, if_true, one_ne_zero, if_false]
    --> ⊢ Total v 0 (choice v side ↑p) (choice v side ↑p) (own (choice v side ↑p)) ∧ Total v 1 (choice v side ↑p) (choice v side ↑p) (N p) ∧ ∀ (c : Fin (chosen v side) → ℝ), 0 ≤ c p * c p * lift v side ↑p ↑p * (N p - least (choice v side ↑p))
    exact ⟨(S p).totalOwn, hN p, fun c => mul_nonneg (mul_nonneg (mul_self_nonneg _) (ch p).2.2.1.le) (sub_nonneg.2 (le p))⟩
  --> e : ¬p = q
  have t m (hm : m < 2) := (S p).total (S q) hm (((ch p).2.2.2 m hm q q.2).resolve_left (Fin.val_ne_of_ne e))
  --> t : ∀ m < 2, Total v m (choice v side ↑p) (choice v side ↑q) (cross m (choice v side ↑p) (choice v side ↑q))
  simp only [entry, Fin.val_inj, e, if_false]
  --> ⊢ Total v 0 (choice v side ↑p) (choice v side ↑q) (cross 0 (choice v side ↑p) (choice v side ↑q)) ∧ Total v 1 (choice v side ↑p) (choice v side ↑q) (cross 1 (choice v side ↑p) (choice v side ↑q)) ∧ ∀ (c : Fin (chosen v side) → ℝ), 0 ≤ c p * c q * lift v side ↑p ↑q * (cross 1 (choice v side ↑p) (choice v side ↑q) - cross 1 (choice v side ↑p) (choice v side ↑q))
  exact ⟨t 0 two_pos, t 1 one_lt_two, by simp⟩

theorem upper_bound (F : Facts) {v} (hv : v < 2) : Below Test v (Fin (2 - v)) (high v) := by
  choose N S t0 t1 le using family F hv two_pos
  --> N : Fin (chosen v 0) → Fin (chosen v 0) → ℝ;  S : ∀ (p : Fin (chosen v 0)), St v (choice v 0 ↑p)
  --> t0 : ∀ (p q : Fin (chosen v 0)), Total v 0 (choice v 0 ↑p) (choice v 0 ↑q) (entry 0 v 0 ↑p ↑q)
  --> t1 : ∀ (p q : Fin (chosen v 0)), Total v 1 (choice v 0 ↑p) (choice v 0 ↑q) (N p q)
  --> le : ∀ (p q : Fin (chosen v 0)) (c : Fin (chosen v 0) → ℝ), 0 ≤ c p * c q * lift v 0 ↑p ↑q * (N p q - entry 1 v 0 ↑p ↑q)
  obtain ⟨-, -, -, -, -, -, up, -⟩ := F
  --> up : ∀ v < 2, chosen v 0 = 2 - v ∧ psd (chosen v 0) fun p q => ritz v p q - if p = q then tiny else 0
  obtain ⟨n, up⟩ := up v hv
  --> n : chosen v 0 = 2 - v;  up : psd (chosen v 0) fun p q => ritz v p q - if p = q then tiny else 0
  rw [← n]
  --> ⊢ Below Test v (Fin (chosen v 0)) (high v)
  refine Below.test ⟨fun p => vec v (FF (choice v 0 p)) (ax (v := v) 0), fun p => (S p).clF _, fun p => vec_sec hv (FF_act _) _, fun c hc => ?_⟩
  --> c : Fin (chosen v 0) → ℝ;  hc : c ≠ 0
  --> ⊢ Q (high v) (comb c fun p => vec v (FF (choice v 0 ↑p)) (ax 0)) (comb c fun p => vec v (FF (choice v 0 ↑p)) (ax 0)) < 0
  rw [Q_comb2 fun p => (S p).clF _]
  --> ⊢ ∑ i, ∑ j, c i * Q (high v) (vec v (FF (choice v 0 ↑i)) (ax 0)) (vec v (FF (choice v 0 ↑j)) (ax 0)) * c j < 0
  refine lt_of_le_of_lt ?_ (mul_neg_of_neg_of_pos (neg_neg_of_pos (cv_pos v)) (definite up c hc))
  --> ⊢ … ≤ -cv v * ∑ p, ∑ q, c p * ritz v ↑p ↑q * c q
  simp only [mul_sum]
  --> ⊢ … ≤ ∑ x, ∑ i, -cv v * (c x * ritz v ↑x ↑i * c i)
  refine sum_le_sum fun p _ => sum_le_sum fun q _ => ?_
  --> p : Fin (chosen v 0);  x✝¹ : p ∈ univ;  q : Fin (chosen v 0);  x✝ : q ∈ univ
  --> ⊢ c p * Q (high v) (vec v (FF (choice v 0 ↑p)) (ax 0)) (vec v (FF (choice v 0 ↑q)) (ax 0)) * c q ≤ -cv v * (c p * ritz v ↑p ↑q * c q)
  rw [Q_shift ((S p).clF _) ((S q).clF _) _ (guess (source (choice v 0 q))), (S p).form (S q) (t0 p q), (S p).gram (S q) (t1 p q)]
  --> ⊢ c p * ((if 0 = 0 then cv v * entry 0 v 0 ↑p ↑q else 0) + (guess (source (choice v 0 ↑q)) - high v) * if 0 = 0 then cv v * N p q else 0) * c q ≤ -cv v * (c p * ritz v ↑p ↑q * c q)
  have := mul_nonneg (cv_pos v).le (le p q c)
  --> this : 0 ≤ cv v * (c p * c q * lift v 0 ↑p ↑q * (N p q - entry 1 v 0 ↑p ↑q))
  simp only [if_true, ritz, Numerics.lift, energyOf] at this ⊢; /-> this : 0 ≤ cv v * (c p * c q * (high v - guess (source (choice v 0 ↑q))) * (N p q - entry 1 v 0 ↑p ↑q))  ⊢ c p * (cv v * entry 0 v 0 ↑p ↑q + … * (cv v * N p q)) * c q ≤ -cv v * (c p * ((high v - guess (source (choice v 0 ↑q))) * entry 1 v 0 ↑p ↑q - entry 0 v 0 ↑p ↑q) * c q) -/ linear_combination this

lemma slack_pos {a b c : ℝ} (h : 0 < slack a b c) (t : ℝ) : 0 ≤ a * t ^ 2 + b * t + c :=
  have ⟨p, q⟩ := lt_min_iff.1 h; nonneg_of_mul_nonneg_right (by linarith [sq_nonneg (2 * a * t + b)]) p

theorem lower_bound (F : Facts) {v} (hv : v < 2) : ¬Below Test v (Fin (2 - v)) (low v) := fun hb => by
  --> ⊢ False
  choose N S m0 m1 le using family F hv one_lt_two
  --> N : Fin (chosen v 1) → Fin (chosen v 1) → ℝ;  S : ∀ (p : Fin (chosen v 1)), St v (choice v 1 ↑p)
  --> m0 : ∀ (p q : Fin (chosen v 1)), Total v 0 (choice v 1 ↑p) (choice v 1 ↑q) (entry 0 v 1 ↑p ↑q)
  --> m1 : ∀ (p q : Fin (chosen v 1)), Total v 1 (choice v 1 ↑p) (choice v 1 ↑q) (N p q)
  --> le : ∀ (p q : Fin (chosen v 1)) (c : Fin (chosen v 1) → ℝ), 0 ≤ c p * c q * lift v 1 ↑p ↑q * (N p q - entry 1 v 1 ↑p ↑q)
  obtain ⟨⟨g1, g2, g3, g4, g5, g6⟩, g7, g8, g9, -, -, -, par, lo, cnt, -, ⟨h1, h2, h3, h4, h5⟩, -⟩ := F
  --> g1 : 0 < cells;  g2 : 0 < fine;  g3 : ga 0 = 0;  g4 : gb 0 = 0
  --> g5 : ∀ i < cells * fine, ga i < ga (i + 1) ∧ gb i < gb (i + 1)
  --> g6 : ∀ j < cells, 0 < hardy j ∧ hardy j < 1
  --> g7 : ∀ v < 2, count v 2 = 0 ∧ rho v + kap ^ 2 / (kA + kB) < min (0.34 * endA - 5 * kap / 2 / endA) (0.17 * endB - 2 * kap / endB - kap ^ 2 / (4 * kA))
  --> g8 : ∀ v < 2, ∀ ch < 3, ∀ i < cells, ∀ j < cells, 0 < mu v ch i j ∧ 0 < leftA v ch i j ∧ 0 < leftB v ch i j ∧ ∀ p < fine, ∀ q < fine, 0 < Numerics.harmonic v ch i j p q
  --> g9 : ∀ v < 2, ∀ ch < 3, psd (cells * cells) fun p q => lattice v ch p q
  --> par : ∀ v < 2, 0 < delta v ∧ (∀ n < chosen v 1, 0 < tau v n) ∧ spent v < 1 ∧ delta v + spent v * (low v + coercive 1 ^ 2 * (4 * kA + kB)) < (rho v - low v) * (1 - spent v)
  --> lo : ∀ v < 2, psd (chosen v 1) fun p q => goerisch v p q - if p = q then tiny else 0
  --> cnt : ∀ v < 2, count v 0 + count v 1 + v ≤ chosen v 1 + 1;  h1 : 0 < 2 * coercive 0 - 1
  --> h2 : 0 < coercive 1;  h3 : 0 < coercive 2
  --> h4 : 0 < slack (coercive 0 ^ 2 * kB) (coercive 0 * (kB - 3 * kA) - coercive 0 ^ 2 * (kA + kB)) (4 * kA * coercive 0 - coercive 2)
  --> h5 : 0 < slack (coercive 1 * (2 * coercive 0 - 1) * kB + 0.75 * kap) (coercive 1 * (kB - 3 * kA - (2 * coercive 0 - 1) * (kA + kB)) - kap) (4 * kA * coercive 1 - kap)
  rw [kA_eq, kB_eq] at h4 h5; rw [kap_eq] at h5
  --> h4 : 0 < slack (coercive 0 ^ 2 * B) (coercive 0 * (B - 3 * A) - coercive 0 ^ 2 * (A + B)) (4 * A * coercive 0 - coercive 2)
  --> h5 : 0 < slack (coercive 1 * (2 * coercive 0 - 1) * B + 0.75 * coulomb) (coercive 1 * (B - 3 * A - (2 * coercive 0 - 1) * (A + B)) - coulomb) (4 * A * coercive 1 - coulomb)
  have G : Grid v := ⟨g1, g2, g3, g4, fun i h => (g5 i h).1, fun i h => (g5 i h).2, fun i h => (g6 i h).1, (g7 v hv).1, (g7 v hv).2, g8 v hv, g9 v hv⟩
  obtain ⟨d0, t0, s1, hr⟩ := par v hv
  --> d0 : 0 < delta v;  t0 : ∀ n < chosen v 1, 0 < tau v n;  s1 : spent v < 1
  --> hr : delta v + spent v * (low v + coercive 1 ^ 2 * (4 * kA + kB)) < (rho v - low v) * (1 - spent v)
  have L := lehmann_goerisch (ι := Fin (2 * v + 1) × Fin (chosen v 1)) (φ := fun p => vec v (FF (choice v 1 p.2)) (ax p.1)) hb
    (fun p => (S p.2).clF _) (fun p => vec_sec hv (FF_act _) _) (fun p => guess (source (choice v 1 p.2)))
    (fun p => cv v * square (choice v 1 p.2) / tau v p.2) (∑ p : Fin (chosen v 1), tau v p) (delta v) (rho v) (spent v) _ _ d0
    (sum_nonneg fun p _ => (t0 _ p.2).le) (show _ = _ * (coercive 2)⁻¹ by rw [spent, sum_range, div_eq_mul_inv]) s1
    (hardy_Q h1.le h2.le h3 (slack_pos h4) (slack_pos h5) _) (by rwa [kA_eq, kB_eq] at hr) (fun c => by
      --> c : Fin (2 * v + 1) × Fin (chosen v 1) → ℝ
      --> ⊢ ∃ F J, HI volume F J ∧ J ≤ ∑ i, c i ^ 2 * (cv v * square (choice v 1 ↑i.2) / tau v ↑i.2) ∧ ∀ x ∈ U, ∀ (t : ℝ), 2 * (t * ∑ i, c i * resid (guess (source (choice v 1 ↑i.2))) (vec v (FF (choice v 1 ↑i.2)) (ax i.1)) x) ≤ (∑ p, tau v ↑p) * (t ^ 2 / om x) + F x
      choose R Rle hR using fun p => (S p).resSq fun a => c (a, p)
      --> R : Fin (chosen v 1) → ℝ
      --> Rle : ∀ (p : Fin (chosen v 1)), R p ≤ ∑ a, c (a, p) ^ 2 * (cv v * square (choice v 1 ↑p))
      --> hR : ∀ (p : Fin (chosen v 1)), HI volume (fun x => (∑ a, c (a, p) * resid (guess (source (choice v 1 ↑p))) (vec v (FF (choice v 1 ↑p)) (ax a)) x) ^ 2 * om x) (R p)
      refine ⟨_, _, HI.sum univ fun p _ => (hR p).smul (tau v p)⁻¹, ?_, fun x hx t => ?_⟩ <;> rw [Fintype.sum_prod_type_right]
      --> ⊢ ∑ i, (tau v ↑i)⁻¹ * R i ≤ ∑ y, ∑ x, c (x, y) ^ 2 * (cv v * square (choice v 1 ↑(x, y).2) / tau v ↑(x, y).2)
      · exact sum_le_sum fun p _ => (mul_le_mul_of_nonneg_left (Rle p) (inv_pos.2 (t0 _ p.2)).le).trans_eq (by
          --> p : Fin (chosen v 1);  x✝ : p ∈ univ
          --> ⊢ (tau v ↑p)⁻¹ * ∑ a, c (a, p) ^ 2 * (cv v * square (choice v 1 ↑p)) = ∑ x, c (x, p) ^ 2 * (cv v * square (choice v 1 ↑(x, p).2) / tau v ↑(x, p).2)
          rw [mul_sum]; /-> ⊢ ∑ i, (tau v ↑p)⁻¹ * (c (i, p) ^ 2 * (cv v * square (choice v 1 ↑p))) = … -/ exact sum_congr rfl fun _ _ => by ring)
      --> x : E;  hx : x ∈ U;  t : ℝ
      --> ⊢ 2 * (t * ∑ y, ∑ x_1, c (x_1, y) * resid (guess (source (choice v 1 ↑(x_1, y).2))) (vec v (FF (choice v 1 ↑(x_1, y).2)) (ax (x_1, y).1)) x) ≤ (∑ p, tau v ↑p) * (t ^ 2 / om x) + ∑ i, (tau v ↑i)⁻¹ * ((∑ a, c (a, i) * resid (guess (source (choice v 1 ↑i))) (vec v (FF (choice v 1 ↑i)) (ax a)) x) ^ 2 * om x)
      rw [mul_sum, mul_sum, sum_mul, ← sum_add_distrib]
      --> ⊢ ∑ i, 2 * (t * ∑ x_1, c (x_1, i) * resid (guess (source (choice v 1 ↑(x_1, i).2))) (vec v (FF (choice v 1 ↑(x_1, i).2)) (ax (x_1, i).1)) x) ≤ ∑ x_1, (tau v ↑x_1 * (t ^ 2 / om x) + (tau v ↑x_1)⁻¹ * ((∑ a, c (a, x_1) * resid (guess (source (choice v 1 ↑x_1))) (vec v (FF (choice v 1 ↑x_1)) (ax a)) x) ^ 2 * om x))
      exact sum_le_sum fun p _ => (am (div_pos (t0 _ p.2) (om_pos hx))).trans_eq (by rw [inv_div]; ring)) fun c hc => by
      --> c : Fin (2 * v + 1) × Fin (chosen v 1) → ℝ;  hc : c ≠ 0
      --> ⊢ 0 < ∑ i, ∑ j, c i * (Q (guess (source (choice v 1 ↑j.2))) (vec v (FF (choice v 1 ↑i.2)) (ax i.1)) (vec v (FF (choice v 1 ↑j.2)) (ax j.1)) + (guess (source (choice v 1 ↑j.2)) - low v) * (1 - (guess (source (choice v 1 ↑i.2)) - low v) / delta v) * ip (vec v (FF (choice v 1 ↑i.2)) (ax i.1)) (vec v (FF (choice v 1 ↑j.2)) (ax j.1)) - if i = j then cv v * square (choice v 1 ↑i.2) / tau v ↑i.2 else 0) * c j
      have P := definite (lo v hv)
      --> P : ∀ (c : Fin (chosen v 1) → ℝ), c ≠ 0 → 0 < ∑ p, ∑ q, c p * goerisch v ↑p ↑q * c q
      obtain ⟨⟨a, p⟩, hp⟩ := Function.ne_iff.1 hc
      --> a : Fin (2 * v + 1);  p : Fin (chosen v 1);  hp : c (a, p) ≠ 0 (a, p)
      refine (mul_pos (cv_pos v) (sum_pos' (s := univ) (f := fun a => ∑ p : Fin (chosen v 1), ∑ q : Fin (chosen v 1), c (a, p) * goerisch v p q * c (a, q))
        (fun a _ => ?_) ⟨a, mem_univ _, P _ (Function.ne_iff.2 ⟨p, hp⟩)⟩)).trans_le ?_
      --> hp : c (a✝, p) ≠ 0 (a✝, p);  x✝ : a ∈ univ  ⊢ 0 ≤ ∑ p, ∑ q, c (a, p) * goerisch v ↑p ↑q * c (a, q)
      · by_cases z : ∀ p, c (a, p) = 0; simp [z]; /-> z : ¬∀ (p : Fin (chosen v 1)), c (a, p) = 0 -/ exact (P _ (mt congrFun z)).le
      --> ⊢ cv v * ∑ i, ∑ p, ∑ q, c (i, p) * goerisch v ↑p ↑q * c (i, q) ≤ …
      simp only [mul_sum]; rw [Fintype.sum_prod_type]
      --> ⊢ ∑ x, ∑ x_1, ∑ i, cv v * (c (x, x_1) * goerisch v ↑x_1 ↑i * c (x, i)) ≤ ∑ x, ∑ y, ∑ j, c (x, y) * (Q (guess (source (choice v 1 ↑j.2))) (vec v (FF (choice v 1 ↑(x, y).2)) (ax (x, y).1)) … + … * (1 - (guess (source (choice v 1 ↑(x, y).2)) - low v) / delta v) * ip (vec v (FF (choice v 1 ↑(x, y).2)) (ax (x, y).1)) … - if (x, y) = j then cv v * square (choice v 1 ↑(x, y).2) / tau v ↑(x, y).2 else 0) * c j
      refine sum_le_sum fun a _ => sum_le_sum fun p _ => ?_
      --> hp : c (a✝, p✝) ≠ 0 (a✝, p✝);  x✝¹ : a ∈ univ;  x✝ : p ∈ univ
      --> ⊢ ∑ i, cv v * (c (a, p) * goerisch v ↑p ↑i * c (a, i)) ≤ ∑ j, c (a, p) * (Q (guess (source (choice v 1 ↑j.2))) (vec v (FF (choice v 1 ↑(a, p).2)) (ax (a, p).1)) … + … * (1 - (guess (source (choice v 1 ↑(a, p).2)) - low v) / delta v) * ip (vec v (FF (choice v 1 ↑(a, p).2)) (ax (a, p).1)) … - if (a, p) = j then cv v * square (choice v 1 ↑(a, p).2) / tau v ↑(a, p).2 else 0) * c j
      rw [Fintype.sum_prod_type_right]; refine sum_le_sum fun q _ => ?_
      --> q : Fin (chosen v 1);  x✝ : q ∈ univ
      --> ⊢ cv v * (c (a, p) * goerisch v ↑p ↑q * c (a, q)) ≤ ∑ x, c (a, p) * (Q (guess (source (choice v 1 ↑(x, q).2))) … (vec v (FF (choice v 1 ↑(x, q).2)) (ax (x, q).1)) + (guess (source (choice v 1 ↑(x, q).2)) - low v) * … * ip … (vec v (FF (choice v 1 ↑(x, q).2)) (ax (x, q).1)) - if (a, p) = (x, q) then … else 0) * c (x, q)
      simp only [(S p).form (S q) (m0 p q), (S p).gram (S q) (m1 p q)]
      --> ⊢ … ≤ ∑ x, c (a, p) * (((if a = x then cv v * entry 0 v 1 ↑p ↑q else 0) + (guess (source (choice v 1 ↑q)) - low v) * (1 - (guess (source (choice v 1 ↑p)) - low v) / delta v) * if a = x then cv v * N p q else 0) - if (a, p) = (x, q) then cv v * square (choice v 1 ↑p) / tau v ↑p else 0) * c (x, q)
      rw [sum_eq_single a (fun b _ n => by simp [n.symm]) (by simp)]
      --> ⊢ … ≤ c (a, p) * (((if a = a then cv v * entry 0 v 1 ↑p ↑q else 0) + … * if a = a then cv v * N p q else 0) - if (a, p) = (a, q) then … else 0) * c (a, q)
      have := mul_nonneg (cv_pos v).le (le p q fun p => c (a, p))
      --> this : 0 ≤ cv v * (c (a, p) * c (a, q) * lift v 1 ↑p ↑q * (N p q - entry 1 v 1 ↑p ↑q))
      simp only [if_true, Prod.mk.injEq, true_and, Fin.val_inj, goerisch, Numerics.lift, energyOf, one_ne_zero, if_false] at this ⊢
      --> this : 0 ≤ cv v * (c (a, p) * c (a, q) * ((guess (source (choice v 1 ↑q)) - low v) * (1 - (guess (source (choice v 1 ↑p)) - low v) / delta v)) * (N p q - entry 1 v 1 ↑p ↑q))
      --> ⊢ cv v * (c (a, p) * (entry 0 v 1 ↑p ↑q + … * entry 1 v 1 ↑p ↑q - if p = q then square (choice v 1 ↑p) / tau v ↑p else 0) * c (a, q)) ≤ c (a, p) * (cv v * entry 0 v 1 ↑p ↑q + (guess (source (choice v 1 ↑q)) - low v) * (1 - (guess (source (choice v 1 ↑p)) - low v) / delta v) * (cv v * N p q) - if p = q then … else 0) * c (a, q)
      split_ifs <;> linear_combination this
  --> L : Below (Cl true 0) v (Fin (2 - v) ⊕ Fin (2 * v + 1) × Fin (chosen v 1)) (rho v)
  have := G.count_le hv L.test
  --> this : Fintype.card (Fin (2 - v) ⊕ Fin (2 * v + 1) × Fin (chosen v 1)) ≤ (count v 0 + count v 1) * (2 * v + 1)
  have c := cnt v hv
  --> c : count v 0 + count v 1 + v ≤ chosen v 1 + 1
  simp only [Fintype.card_sum, Fintype.card_prod, Fintype.card_fin] at this
  --> this : 2 - v + (2 * v + 1) * chosen v 1 ≤ (count v 0 + count v 1) * (2 * v + 1)
  clear * - this c hv
  interval_cases v <;> omega

theorem enclosure (F : Facts) : Claim Numerics.lower ∧ ¬Claim Numerics.upper := by
  refine ⟨⟨oddHigh, fun h => (level_iff odd_iff _ _).1 h (upper_bound F one_lt_two), (level_iff scalar_iff _ _).2 (lower_bound F two_pos)⟩, ?_⟩
  --> ⊢ ¬Claim Numerics.upper
  rintro ⟨e, a, b⟩
  --> e : ℝ;  a : ¬LevelAtLeast HasOddParity 0 e;  b : LevelAtLeast IsScalar 1 (e + Numerics.upper)
  --> ⊢ False
  have : oddLow < e := not_le.1 fun h => a (level_mono ((level_iff odd_iff 0 _).2 (lower_bound F one_lt_two)) h)
  exact (level_iff scalar_iff 1 _).1 (level_mono b (add_le_add this.le le_rfl)) (upper_bound F two_pos)
end

end Bar

theorem main : Facts → Claim (0.261623444762417596617590176879685205448193131384719610466599300549816237495646381279825106129134238449309467416629748406935221300144358880262430744862215065852724843497869556403048485052463808669467) ∧ ¬Claim (0.261623444762417596617590176879685205448193131384719610466599300549816237495646381279825106129134238449309467416629748406935221300144358880262430744862215065852724843497869556403048485052464145335493) :=
  fun F => by
    have h := Bar.enclosure F
    unfold Numerics.lower Numerics.upper at h
    exact h
```
